# Gap of the quantum Ising paramagnet: bounds proved in Lean

## Problem

I want a rigorous lower bound on the spectral gap of the transverse-field Ising model on the square lattice, in its paramagnetic phase. With Pauli matrices, the Hamiltonian is H = −Σ⟨ij⟩ σᵢᶻ σⱼᶻ − h Σᵢ σᵢˣ, in units of the coupling between nearest neighbours. Here h = 6, about twice the critical field. The gap is the difference between the two lowest energies of a periodic L × L lattice, in the limit of large L. Each of them grows as L², and neither is known exactly. The known value, from my own diagonalization of small lattices, extrapolated in their size, is 7.549.

## Result

The exact value is between 7.5493816274 and 7.5493830194. The bounds differ by 1.8e-7 of the upper one. The known value quoted above is only approximate.

## The claim in Lean 4

```lean
import Mathlib

open scoped Matrix

/-- The transverse field. -/
noncomputable def field : ℝ := 6

/-- The dimension of the lattice. -/
abbrev dimension : ℕ := 2

/-- The sites of a periodic hypercubic lattice of side `L`. The next site from `x` along axis `k` is
`x + Pi.single k 1`. -/
abbrev Site (L : ℕ) := Fin dimension → ZMod L

/-- Operators on the spins. A basis state says whether each spin is up. -/
abbrev Operator (L : ℕ) := Matrix (Site L → Bool) (Site L → Bool) ℝ

/-- The Pauli matrix σᶻ at site `x`. -/
noncomputable def pauliZ {L : ℕ} [NeZero L] (x : Site L) : Operator L :=
  Matrix.diagonal fun s => if s x then 1 else -1

/-- The Pauli matrix σˣ at site `x`, which flips that spin. -/
noncomputable def pauliX {L : ℕ} [NeZero L] (x : Site L) : Operator L :=
  .of fun s t => if t = Function.update s x (!s x) then 1 else 0

noncomputable def hamiltonian (L : ℕ) [NeZero L] : Operator L :=
  -∑ x, ((∑ k, pauliZ x * pauliZ (x + Pi.single k 1)) + field • pauliX x)

/-- `ψ` is a normalised state, given by its amplitude on each basis state. The Hamiltonian is real,
so real amplitudes are enough. -/
def IsState {B : Type} [Fintype B] (ψ : B → ℝ) : Prop :=
  ∑ s, ψ s ^ 2 = 1

/-- The mean of the operator `A` in the state `ψ`. -/
noncomputable def mean {B : Type} [Fintype B] (A : Matrix B B ℝ) (ψ : B → ℝ) : ℝ :=
  ψ ⬝ᵥ A *ᵥ ψ

/-- `ψ` is a state of least energy. -/
def IsGroundState {B : Type} [Fintype B] (H : Matrix B B ℝ) (ψ : B → ℝ) : Prop :=
  IsState ψ ∧ ∀ φ, IsState φ → mean H ψ ≤ mean H φ

/-- Every state that is orthogonal to a ground state lies at least `gap` above it. -/
def GapAtLeast {B : Type} [Fintype B] (H : Matrix B B ℝ) (gap : ℝ) : Prop :=
  ∀ ψ φ, IsGroundState H ψ → IsState φ → ψ ⬝ᵥ φ = 0 → mean H ψ + gap ≤ mean H φ

/-- On every large enough lattice, the gap is at least `bound`. -/
def Claim (bound : ℝ) : Prop :=
  ∀ᶠ L : ℕ in Filter.atTop, ∀ [NeZero L], GapAtLeast (hamiltonian L) bound
```

## Numerical facts

These assertions were checked in ball arithmetic. The proof assumes them, as the proposition `Facts` about exact real numbers, with their definitions in the namespace `Numerics`. A body of `...` stands for an array in the certificate.

```python
# Generated by solver/make.py. solver/README.md gives the argument.
# Parts marked "hint" only search. The proof uses nothing about them but the assertions that follow.
bits = 128
dim = 2
hx = real(6)
lower = real(7.5493816274)
upper = real(7.5493830194)
twosided = 1

def par(i: Nat) -> Nat: ...
def rpar(i: Nat) -> Real: ...
ns = par(0)  # sites in the window; site 0 is the origin
ng = par(1)  # point symmetries
nl = par(2)  # levels of magnitude
ne = par(3)  # factors of the flip ratio
nn = par(4)  # nodes in the tree of products
nch = par(5)  # chunks of products
nb = par(6)  # bits of the cubature
no = par(7)  # orbits of cubature points
far = par(8)
xs = par(9)
xmax = par(10)
xdiv = par(11)
th = par(12)
seed = par(13)
lowest = par(16)
omega = rpar(0)  # trial gap, over twice the field
rho = rpar(1)
cap = rpar(2)
def budget(t: Nat) -> Nat: ...
def scale(t: Nat, j: Nat) -> Real: ...

# ---- Geometry ----
def pos(a: Nat) -> Nat: ...
def lookup(x: Nat) -> Nat: ...
def unitsite(k: Nat) -> Nat: ...
def rot(g: Nat, a: Nat) -> Nat: ...
def axis(g: Nat, k: Nat) -> Nat: ...
def mirror(g: Nat, k: Nat) -> Nat: ...
def comp(g: Nat, j: Nat) -> Nat: ...
def clamp(x: Nat, n: Nat) -> Nat:
    return x if x < n else 0
def digit(x: Nat, k: Nat) -> Nat:
    return x // 256**k % 256
assert 0 < ns and 0 < ng and 1 <= cap and all(budget(t) < nl and all(0 < scale(t, j) for j in range(3)) for t in range(2))
assert all(digit(pos(0), k) == 64 for k in range(dim))
assert all(pos(a) == sum(digit(pos(a), k) * 256**k for k in range(dim)) for a in range(ns))
assert all(digit(pos(a) + pos(b), k) == digit(pos(a), k) + digit(pos(b), k) for a in range(ns) for b in range(ns) for k in range(dim))
assert all(unitsite(k) < ns and all(digit(pos(unitsite(k)), j) == (65 if j == k else 64) for j in range(dim)) for k in range(dim))
assert all(axis(g, k) < dim and mirror(g, k) < 2 and all(axis(g, k) != axis(g, j) or k == j for j in range(dim)) for g in range(ng) for k in range(dim))
assert all(rot(g, a) < ns and all(rot(g, a) != rot(g, b) or a == b for b in range(ns)) and all(
    digit(pos(rot(g, a)), k) == digit(pos(a), axis(g, k)) if mirror(g, k) == 0 else digit(pos(rot(g, a)), k) + digit(pos(a), axis(g, k)) == 128
    for k in range(dim)) for g in range(ng) for a in range(ns))
assert all(comp(g, j) < ng and all(comp(g, j) != comp(g, i) or j == i for i in range(ng))
    and all(axis(comp(g, j), k) == axis(j, axis(g, k)) and mirror(comp(g, j), k) == (mirror(g, k) + mirror(j, axis(g, k))) % 2 for k in range(dim))
    and all(rot(comp(g, j), a) == rot(g, rot(j, a)) for a in range(ns)) for g in range(ng) for j in range(ng))

# ---- Clusters: type 0 for the logarithm of the ground state, and type 1 for the excitation ----
def ncl(t: Nat) -> Nat: ...
def klen(t: Nat, c: Nat) -> Nat: ...
def csite(t: Nat, c: Nat, j: Nat) -> Nat: ...
def cval(t: Nat, c: Nat) -> Real: ...
def cshell(t: Nat, c: Nat) -> Nat: ...  # twice the level, plus the sign
def cw(t: Nat, c: Nat) -> Nat: ...
def soff(t: Nat, s: Nat) -> Nat: ...
def scount(t: Nat, s: Nat) -> Nat: ...
def sunit(t: Nat, s: Nat) -> Real: ...
def rs(t: Nat, c: Nat, i: Nat, j: Nat) -> Nat:
    return lookup(pos(csite(t, c, j)) + pos(0) - pos(csite(t, c, i)))
assert all(klen(t, c) <= 9 and all(csite(t, c, i) < ns and all((pos(csite(t, c, i)) != pos(csite(t, c, j)) or i == j) and rs(t, c, i, j) < ns
    and pos(rs(t, c, i, j)) + pos(csite(t, c, i)) == pos(csite(t, c, j)) + pos(0) for j in range(klen(t, c))) for i in range(klen(t, c)))
    for t in range(2) for c in range(ncl(t)))
assert 0 < ncl(1) and klen(1, 0) == 1 and csite(1, 0, 0) == 0 and cval(1, 0) == 1 and all(klen(1, c) % 2 == 1 and (c == 0 or 1 < klen(1, c)) for c in range(ncl(1)))
assert all(cshell(t, c) < 2 * nl and 0 <= (-1)**cshell(t, c) * cval(t, c) and (-1)**cshell(t, c) * cval(t, c) <= sunit(t, cshell(t, c)) * cw(t, c)
    for t in range(2) for c in range(ncl(t)))
assert all(soff(t, s) + scount(t, s) <= ncl(t) and all(cshell(t, c) == s if soff(t, s) <= c and c < soff(t, s) + scount(t, s) else cshell(t, c) != s
    for c in range(ncl(t))) for t in range(2) for s in range(2 * nl))

# ---- The trial flip ratio is c0 times the product of 1 + et(e) Z(e) ----
def ecls(e: Nat) -> Nat: ...
def epick(e: Nat) -> Nat: ...
def eoff(c: Nat) -> Nat: ...
def eidx(c: Nat, i: Nat, g: Nat) -> Nat: ...
def upto(b: Nat) -> Nat: ...
def eof(c: Nat, i: Nat, g: Nat) -> Nat:
    return eoff(c) + eidx(c, i, g)
@table(ne, 10)
def esite(e: Nat, j: Nat) -> Nat:
    return clamp(rot(epick(e) % ng, rs(0, ecls(e), epick(e) // ng, j)) if j < klen(0, ecls(e)) else klen(0, ecls(e)), ns)
def elen(e: Nat) -> Nat:
    return esite(e, 9)
def elev(e: Nat) -> Nat:
    return cshell(0, ecls(e)) // 2
@table(ne)
def ecount(e: Nat) -> Nat:
    return sum(1 if eof(ecls(e), i, g) == e else 0 for i in range(klen(0, ecls(e))) for g in range(ng))
def ev(e: Nat) -> Real:
    return cval(0, ecls(e)) * ecount(e) / ng
@table(ne)
def et(e: Nat) -> Real:
    x = exp(ev(e))
    return (x - 1 / x) / (x + 1 / x)
c0 = prod(1 / sqrt(1 - et(e)**2) for e in range(ne))
assert all(ecls(e) < ncl(0) and elen(e) == klen(0, ecls(e)) and 0 < elev(e) and all(esite(e, j) < ns for j in range(elen(e)))
    and sum(1 if esite(e, j) == 0 else 0 for j in range(elen(e))) == 1 for e in range(ne))
def isimage(e: Nat, c: Nat, i: Nat, g: Nat) -> Nat:
    @table(klen(0, c))
    def image(b: Nat) -> Nat:
        return rot(g, rs(0, c, i, b))
    return 1 if all(sum(1 if esite(e, b) == esite(e, a) else 0 for b in range(klen(0, c)))
        == sum(1 if image(b) == esite(e, a) else 0 for b in range(klen(0, c))) for a in range(klen(0, c))) else 0
assert all(eof(c, i, g) < ne and ecls(eof(c, i, g)) == c and isimage(eof(c, i, g), c, i, g) == 1 for c in range(ncl(0)) for i in range(klen(0, c)) for g in range(ng))
assert all(0 <= (-1)**cshell(0, ecls(e)) * et(e) and (-1)**cshell(0, ecls(e)) * et(e) <= sunit(0, cshell(0, ecls(e))) * cw(0, ecls(e)) * ecount(e) / ng for e in range(ne))
assert all(upto(b) <= ne and all(elev(e) <= b if e < upto(b) else b < elev(e) for e in range(ne)) for b in range(nl))
# Symmetries permute the factors. The first factor of each orbit gets the orbit's size as its weight, and the others get 0.
def inverse(g: Nat) -> Nat: ...
def erot(g: Nat, e: Nat) -> Nat:
    return eof(ecls(e), epick(e) // ng, comp(g, epick(e) % ng))
@table(ne)
def mult(e: Nat) -> Nat:
    return 0 if 0 < sum(e - erot(g, e) for g in range(ng)) else ng // sum(1 if erot(g, e) == e else 0 for g in range(ng))
@table(ne + 1)
def rank(e: Nat) -> Nat:
    return 0 if e == 0 else rank(e - 1) + min(1, mult(e - 1))
def findrep(fuel: Nat, lo: Nat, hi: Nat, r: Nat) -> Nat:
    return lo if fuel == 0 else findrep(fuel - 1, (lo + hi) // 2, hi, r) if rank((lo + hi) // 2) <= r else findrep(fuel - 1, lo, (lo + hi) // 2, r)
@table(rank(ne) + 1)
def rep(r: Nat) -> Nat:
    return findrep(30, 0, ne, r)
def isturned(f: Nat, e: Nat, g: Nat, n: Nat) -> Nat:
    @table(n)
    def image(b: Nat) -> Nat:
        return rot(g, esite(e, b))
    return 1 if all(sum(1 if esite(f, b) == esite(f, a) else 0 for b in range(n)) == sum(1 if image(b) == esite(f, a) else 0 for b in range(n)) for a in range(n)) else 0
assert all(erot(g, e) < ne and erot(inverse(g), erot(g, e)) == e and ecls(erot(g, e)) == ecls(e) and ecount(erot(g, e)) == ecount(e)
    and isturned(erot(g, e), e, g, elen(e)) == 1 for e in range(ne) for g in range(ng))
assert all(sum(mult(erot(g, e)) for g in range(ng)) == ng and ecls(e - 1) <= ecls(e)
    and (rank(e + 1) == rank(e) if mult(e) == 0 else rank(e + 1) == rank(e) + 1 and rep(rank(e)) == e) for e in range(ne))

# ---- An upper bound corr / 2^24 on the two-point function ----
def cbeta(c: Nat) -> Nat: ...
def green(a: Nat) -> Nat: ...
assert all(-ev(e) <= cbeta(ecls(e)) / 1099511627776 for e in range(ne))
@table(ne // 1024 + 1, ns)
def kpart(b: Nat, a: Nat) -> Nat:
    return sum(cbeta(ecls(1024 * b + e)) * sum(1 if esite(1024 * b + e, j) == a else 0 for j in range(elen(1024 * b + e))) for e in range(min(1024, ne - 1024 * b)))
@table(ns)
def kappa(a: Nat) -> Real:
    return 0 if a == 0 else sum(kpart(b, a) for b in range(ne // 1024 + 1)) / 1099511627776
@table(ns, ns)
def plus(a: Nat, b: Nat) -> Nat:
    return lookup(pos(a) + pos(b) - pos(0))
assert all(ns <= plus(a, b) or pos(plus(a, b)) + pos(0) == pos(a) + pos(b) for a in range(ns) for b in range(ns))
assert all(s == 0 or sum(kappa(a) * sum(green(b) if plus(a, b) == s else 0 for b in range(ns)) for a in range(ns)) <= green(s) for s in range(ns))
ksum = show(sum(kappa(a) for a in range(ns)))
leak = sum(kappa(a) * sum(green(b) if ns <= plus(a, b) else 0 for b in range(ns)) for a in range(ns))
@table(ns, ns)
def corr(a: Nat, b: Nat) -> Nat:
    return far + sum(green(s) if pos(s) + pos(b) == pos(a) + pos(0) else 0 for s in range(ns))

# ---- Sums over matchings of k sites and j ghosts, in units of 2^-32 ----
def states(m: Nat, d: Nat) -> Nat: ...
def member(m: Nat, d: Nat, s: Nat, i: Nat) -> Nat: ...
def child(m: Nat, d: Nat, s: Nat, i: Nat) -> Nat: ...
def place(i: Nat) -> Nat: ...
assert all(0 < states(m, 0) and all(member(m, 0, 0, i) == i for i in range(m)) for m in range(17))
assert all(all(member(m, d, s, i) < m and all(member(m, d, s, j) < member(m, d, s, i) for j in range(i)) for i in range(m - 2 * d))
    and all(child(m, d, s, i) < states(m, d + 1) and all(member(m, d + 1, child(m, d, s, i), j) == member(m, d, s, j if j < i else j + 1)
        for j in range(m - 2 * d - 2)) for i in range(m - 2 * d - 1)) for m in range(17) for d in range(8) for s in range(states(m, d)))
def unpack(w0: Nat, w1: Nat, w2: Nat, i: Nat) -> Nat:
    return clamp((w0 if i < 5 else w1 if i < 10 else w2) // place(i) % 4096, ns)
def haf(k: Nat, m: Nat, w0: Nat, w1: Nat, w2: Nat) -> Nat:
    @table(m, m)
    def gm(a: Nat, b: Nat) -> Nat:
        return (corr(unpack(w0, w1, w2, a), unpack(w0, w1, w2, b)) if a < k else 16777216) if b < k and b < a else 0
    def h8(s: Nat) -> Nat:
        return 4294967296
    @table(states(m, 7))
    def h7(s: Nat) -> Nat:
        return 4294967296 if m <= 2 * 7 else (sum(gm(member(m, 7, s, m - 2 * 7 - 1), member(m, 7, s, i)) * h8(child(m, 7, s, i)) for i in range(m - 2 * 7 - 1)) + 16777215) // 16777216
    @table(states(m, 6))
    def h6(s: Nat) -> Nat:
        return 4294967296 if m <= 2 * 6 else (sum(gm(member(m, 6, s, m - 2 * 6 - 1), member(m, 6, s, i)) * h7(child(m, 6, s, i)) for i in range(m - 2 * 6 - 1)) + 16777215) // 16777216
    @table(states(m, 5))
    def h5(s: Nat) -> Nat:
        return 4294967296 if m <= 2 * 5 else (sum(gm(member(m, 5, s, m - 2 * 5 - 1), member(m, 5, s, i)) * h6(child(m, 5, s, i)) for i in range(m - 2 * 5 - 1)) + 16777215) // 16777216
    @table(states(m, 4))
    def h4(s: Nat) -> Nat:
        return 4294967296 if m <= 2 * 4 else (sum(gm(member(m, 4, s, m - 2 * 4 - 1), member(m, 4, s, i)) * h5(child(m, 4, s, i)) for i in range(m - 2 * 4 - 1)) + 16777215) // 16777216
    @table(states(m, 3))
    def h3(s: Nat) -> Nat:
        return 4294967296 if m <= 2 * 3 else (sum(gm(member(m, 3, s, m - 2 * 3 - 1), member(m, 3, s, i)) * h4(child(m, 3, s, i)) for i in range(m - 2 * 3 - 1)) + 16777215) // 16777216
    @table(states(m, 2))
    def h2(s: Nat) -> Nat:
        return 4294967296 if m <= 2 * 2 else (sum(gm(member(m, 2, s, m - 2 * 2 - 1), member(m, 2, s, i)) * h3(child(m, 2, s, i)) for i in range(m - 2 * 2 - 1)) + 16777215) // 16777216
    @table(states(m, 1))
    def h1(s: Nat) -> Nat:
        return 4294967296 if m <= 2 * 1 else (sum(gm(member(m, 1, s, m - 2 * 1 - 1), member(m, 1, s, i)) * h2(child(m, 1, s, i)) for i in range(m - 2 * 1 - 1)) + 16777215) // 16777216
    @table(states(m, 0))
    def h0(s: Nat) -> Nat:
        return 4294967296 if m <= 2 * 0 else (sum(gm(member(m, 0, s, m - 2 * 0 - 1), member(m, 0, s, i)) * h1(child(m, 0, s, i)) for i in range(m - 2 * 0 - 1)) + 16777215) // 16777216
    return h0(0)

# ---- The tree of all products whose levels fit the budget ----
def kids(p: Nat) -> Nat: ...
nr = 1 + dim + ncl(1) * 10
# hint
@table(nn + 1)
def noff(p: Nat) -> Nat:
    return nr if p == 0 else noff(p - 1) + kids(p - 1)
def findparent(fuel: Nat, lo: Nat, hi: Nat, q: Nat) -> Nat:
    return lo if fuel == 0 else findparent(fuel - 1, (lo + hi) // 2, hi, q) if noff((lo + hi) // 2) <= q else findparent(fuel - 1, lo, (lo + hi) // 2, q)
@table(nn)
def parent(q: Nat) -> Nat:
    return findparent(30, 0, nn, q)
def rootc(p: Nat) -> Nat:
    return (p - (1 + dim)) // 10
def rooti(p: Nat) -> Nat:
    return (p - (1 + dim)) % 10
@table(nn)
def nstart(p: Nat) -> Nat:
    return 0 if p == 0 else nstart(min(parent(p), p - 1)) + p + 1 - noff(parent(p)) if nr <= p else 0 if dim < p and rooti(p) < klen(1, rootc(p)) else ne
@table(nn)
def nbud(p: Nat) -> Nat:
    return budget(0) if p == 0 else nbud(min(parent(p), p - 1)) - elev(nstart(p) - 1) if nr <= p else budget(1) - cshell(1, rootc(p)) // 2
@table(nn)
def nlen(p: Nat) -> Nat:
    return 0 if p == 0 else nlen(min(parent(p), p - 1)) + elen(nstart(p) - 1) if nr <= p else klen(1, rootc(p)) if dim < p else 2
@table(nn)
def nfree(p: Nat) -> Nat:
    return 0 if p == 0 else max(nfree(min(parent(p), p - 1)), ecls(nstart(p) - 1) + 1) if nr <= p else 0 if p == 1 + dim else ncl(0)
def nown(p: Nat) -> Nat:
    return mult(nstart(p) - 1) if nr <= p and nfree(parent(p)) <= ecls(nstart(p) - 1) else 1
# A node's leaves are the factors from 0 to 1, and then the orbit representatives up to 2.
@table(nn, 3)
def nspan(p: Nat, j: Nat) -> Nat:
    return max(nstart(p) + kids(p), 0 if j == 0 else min(upto(nbud(p)), eoff(nfree(p))) if j == 1 else upto(nbud(p)))
def ntype(p: Nat) -> Nat:
    return nlen(p) % 2
def rootsite(p: Nat, j: Nat) -> Nat:
    return j * unitsite(p - 1) if p <= dim else rs(1, rootc(p), rooti(p), j) if rooti(p) < klen(1, rootc(p)) else csite(1, rootc(p), j)
nwords = sum(min(1, sum(1 if 5 * i < nlen(p) else 0 for p in range(nn))) for i in range(12))
@table(nn, nwords)
def nword(p: Nat, i: Nat) -> Nat:
    return 0 if p == 0 else nword(min(parent(p), p - 1), i) + sum(
        esite(nstart(p) - 1, 5 * i + j - nlen(parent(p))) * place(j) if nlen(parent(p)) <= 5 * i + j else 0 for j in range(min(5, nlen(p) - 5 * i))
        ) if nr <= p else sum(rootsite(p, 5 * i + j) * place(j) for j in range(min(5, nlen(p) - 5 * i)))
def nsite(p: Nat, i: Nat) -> Nat:
    return clamp(nword(p, i // 5) // place(i) % 4096, ns)
# end of hint
def rootcoef(p: Nat) -> Real:
    return 1 / hx if p <= dim else c0 * cval(1, rootc(p)) if rooti(p) < klen(1, rootc(p)) else -omega * cval(1, rootc(p)) if rooti(p) == 9 else 0
@table(nn)
def ncoef(p: Nat) -> Real:
    return c0 if p == 0 else ncoef(min(parent(p), p - 1)) * et(nstart(p) - 1) if nr <= p else rootcoef(p)
def joined(p: Nat, e: Nat, i: Nat) -> Nat:
    return nsite(p, i) if i < nlen(p) else esite(e, i - nlen(p))
def leaves(p: Nat) -> Nat:
    return nspan(p, 1) - nspan(p, 0) + (rank(nspan(p, 2)) - rank(nspan(p, 1)))
def leaf(p: Nat, j: Nat) -> Nat:
    return nspan(p, 0) + j if j < nspan(p, 1) - nspan(p, 0) else rep(rank(nspan(p, 1)) + (j - (nspan(p, 1) - nspan(p, 0))))
def own(p: Nat, e: Nat) -> Nat:
    return mult(e) if nfree(p) <= ecls(e) else 1
assert noff(0) == nr and noff(nn) == nn and nstart(0) == 0 and nbud(0) == budget(0) and nlen(0) == 0 and ntype(0) == 0
assert all(nstart(1 + k) == ne and ntype(1 + k) == 0 and nlen(1 + k) == 2 and nsite(1 + k, 0) == 0 and nsite(1 + k, 1) == unitsite(k) for k in range(dim))
def root(c: Nat, i: Nat) -> Nat:
    return 1 + dim + (c * 10 + i)
assert all(ntype(root(c, 9)) == 1 and nstart(root(c, 9)) == ne and nlen(root(c, 9)) == klen(1, c) and all(
    nsite(root(c, 9), i) == csite(1, c, i) and ntype(root(c, i)) == 1 and nstart(root(c, i)) == 0 and nbud(root(c, i)) == budget(1) - cshell(1, c) // 2
    and nlen(root(c, i)) == klen(1, c) and all(nsite(root(c, i), j) == rs(1, c, i, j) for j in range(klen(1, c))) for i in range(klen(1, c))) for c in range(ncl(1)))
assert all(nown(p) == 1 for p in range(nr)) and all(c == 0 or nfree(root(c, i)) == ncl(0) for c in range(ncl(1)) for i in range(klen(1, c)))
assert all(noff(p + 1) == noff(p) + kids(p) and nbud(p) < nl and all(
    nr <= noff(p) + j and p < noff(p) + j and parent(noff(p) + j) == p and nstart(p) + j < upto(nbud(p)) and nstart(noff(p) + j) == nstart(p) + j + 1
    and nbud(noff(p) + j) == nbud(p) - elev(nstart(p) + j) and ntype(noff(p) + j) == ntype(p) and nlen(noff(p) + j) == nlen(p) + elen(nstart(p) + j)
    and all(nsite(noff(p) + j, i) == joined(p, nstart(p) + j, i) for i in range(nlen(noff(p) + j)))
    and nfree(noff(p) + j) == max(nfree(p), ecls(nstart(p) + j) + 1) and nown(noff(p) + j) == own(p, nstart(p) + j) for j in range(kids(p))) for p in range(nn))
assert all(nspan(p, 0) == nstart(p) + kids(p) and nspan(p, 0) <= nspan(p, 1) and nspan(p, 1) <= nspan(p, 2) and nspan(p, 2) <= ne
    and nspan(p, 2) == max(nspan(p, 0), upto(nbud(p))) and (nspan(p, 1) == nspan(p, 2) or nfree(p) <= ecls(nspan(p, 1)))
    and all(upto(nbud(p) - elev(nspan(p, 0) + j)) <= nspan(p, 0) + j + 1 for j in range(nspan(p, 2) - nspan(p, 0))) for p in range(nn))

# ---- Collecting the products. Product j of node p is a leaf, or else the node itself ----
@table(ne)
def eweighted(e: Nat) -> Real:
    return et(e) * mult(e)
def ilen(p: Nat, j: Nat) -> Nat:
    return nlen(p) + (elen(leaf(p, j - 1)) if 0 < j else 0)
def lcoef(p: Nat, e: Nat) -> Real:
    return ncoef(p) * eweighted(e) if nfree(p) <= ecls(e) else ncoef(p) * et(e)
def icoef(p: Nat, j: Nat) -> Real:
    return lcoef(p, leaf(p, j - 1)) if 0 < j else ncoef(p) * nown(p)
def leg(w: Nat, j: Nat) -> Nat:
    return (w if j == 0 else w // 65536 if j == 1 else w // 4294967296 if j == 2 else w // 281474976710656) % 65536
# Each site has a prime, and a product of spins has the product of its primes, up to squares, or 0 if that overflows.
def prime(a: Nat) -> Nat: ...
def siteof(f: Nat) -> Nat: ...
assert all(2 <= prime(a) and siteof(prime(a)) == a and all(i < 2 or prime(a) % i != 0 for i in range(prime(a))) for a in range(ns))
def toggle(x: Nat, f: Nat) -> Nat:
    return x // f if x % f == 0 else x * f if x <= 18446744073709551615 // f else 0
def nfold(p: Nat, n: Nat) -> Nat:
    return 1 if n == 0 else toggle(nfold(p, n - 1), prime(nsite(p, n - 1)))
def efold(e: Nat, n: Nat) -> Nat:
    return 1 if n == 0 else toggle(efold(e, n - 1), prime(esite(e, n - 1)))
@table(nn)
def nprod(p: Nat) -> Nat:
    return nfold(p, nlen(p))
@table(ne)
def eprod(e: Nat) -> Nat:
    return efold(e, elen(e))
# hint: a hash of each product's cluster, and a symmetry that takes it to a standard position.
@table(nn + 1)
def ioff(p: Nat) -> Nat:
    return 0 if p == 0 else ioff(p - 1) + leaves(p - 1) + 1
ni = ioff(nn)
def findnode(fuel: Nat, lo: Nat, hi: Nat, q: Nat) -> Nat:
    return lo if fuel == 0 else lo if hi <= lo + 1 else findnode(fuel - 1, (lo + hi) // 2, hi, q) if ioff((lo + hi) // 2) <= q else findnode(fuel - 1, lo, (lo + hi) // 2, q)
@table(ni // 32 + 2)
def nodenear(b: Nat) -> Nat:
    return findnode(32, 0, nn, 32 * b)
def inode(q: Nat) -> Nat:
    return findnode(8, nodenear(q // 32), nodenear(q // 32 + 1) + 1, q)
@table(ng, ns)
def rotpos(g: Nat, a: Nat) -> Nat:
    return pos(rot(g, a))
def mix(x: Nat) -> Nat:
    y = (x + 1234567891) * seed % 4294967296
    z = y * y // 65536 % 4294967296
    return z * y // 256
# A node's sites without repeats, four to a word, and their number.
@table(nn, 5)
def nshort(p: Nat, part: Nat) -> Nat:
    n = nlen(p) if part == 4 or 4 * part < nlen(p) else 0
    @table(n)
    def at(i: Nat) -> Nat:
        return nsite(p, i)
    @table(n)
    def live(i: Nat) -> Nat:
        return 0 if 0 < sum(1 if at(j) == at(i) else 0 for j in range(i)) else sum(1 if at(i + j) == at(i) else 0 for j in range(n - i)) % 2
    def put(i: Nat, before: Nat) -> Nat:
        return at(i) * 65536**(before % 4) if before // 4 == part else 0
    return min(16, sum(live(i) for i in range(n))) if part == 4 else sum(0 if live(i) == 0 else put(i, sum(live(j) for j in range(i))) for i in range(n))
def short(p: Nat, i: Nat) -> Nat:
    return leg(nshort(p, i // 4), i % 4)
# Twice a site's position relative to the cluster's centre is a cell of a cube.
side = par(15)
cells = side**dim
middle = sum(side // 2 * side**k for k in range(dim))
def coord(x: Nat, k: Nat) -> Nat:
    return x // side**k % side
def gap(a: Nat, b: Nat) -> Nat:
    return max(a, b) - min(a, b)
@table(ns + 1)
def flat(a: Nat) -> Nat:
    return 0 if a == ns else sum(2 * digit(pos(a), k) * side**k for k in range(dim))
@table(ns + 1)
def wide(a: Nat) -> Nat:
    return 0 if a == ns else 1 + sum(digit(pos(a), k) * 65536**(k + 1) for k in range(dim))
@table(32, 4096)
def twicemean(k: Nat, total: Nat) -> Nat:
    return total // k + (total + k - 1) // k
@table(ng, cells)
def noise(g: Nat, x: Nat) -> Nat:
    return min(1, x) * (mix(sum(gap(side * mirror(g, k), coord(x, axis(g, k))) * 257**k for k in range(dim))) // 256)
@table(cells)
def arrow(x: Nat) -> Nat:
    shape = sum(mix(gap(coord(x, k), side // 2)) for k in range(dim)) % 1000003
    def part(c: Nat) -> Nat:
        length = mix(shape * 256 + gap(c, side // 2)) % 16384
        return 16384 + length if side // 2 < c else 16384 - length if c < side // 2 else 16384
    return min(1, x) * sum(part(coord(x, k)) * 2097152**k for k in range(dim))
def orient(i: Nat) -> Nat: ...
def survey(q: Nat, whole: Nat) -> Nat:
    p = inode(q)
    j = q - ioff(p)
    e = leaf(p, j - 1) if 0 < j else 0
    n1 = nshort(p, 4)
    n2 = elen(e) if 0 < j else 0
    x = nprod(p)
    y = eprod(e) if 0 < j else 1
    def left(a: Nat) -> Nat:
        return a if 0 < (y % prime(a) if 0 < y else 1 - sum(1 if esite(e, i) == a else 0 for i in range(n2))) else ns
    def right(a: Nat) -> Nat:
        return a if 0 < (x % prime(a) if 0 < x else 1 - sum(1 if short(p, i) == a else 0 for i in range(n1))) else ns
    @table(n1 + n2)
    def at(i: Nat) -> Nat:
        return left(short(p, i)) if i < n1 else right(esite(e, i - n1))
    total = sum(wide(at(i)) for i in range(n1 + n2))
    k = total % 65536
    z0 = twicemean(k, leg(total, 1))
    z1 = twicemean(k, leg(total, 2))
    z2 = twicemean(k, leg(total, 3))
    centre = max(middle, z0 + side * (z1 + side * z2))
    def cell(i: Nat) -> Nat:
        return min(cells - 1, flat(at(i)) + middle - centre)
    heading = sum(arrow(cell(i)) for i in range(n1 + n2))
    v0 = heading % 2097152
    v1 = heading // 2097152 % 2097152
    v2 = heading // 4398046511104
    a0 = gap(v0, 16384 * k)
    a1 = gap(v1, 16384 * k)
    a2 = gap(v2, 16384 * k)
    def view(g: Nat) -> Nat:
        return sum(noise(g, cell(i)) for i in range(n1 + n2)) * 64 + g
    generic = min(min(a0, min(a1, a2)), min(gap(a0, a1), min(gap(a0, a2), gap(a1, a2))))
    best = min(min(min(view(0), view(1)), min(view(2), view(3))), min(min(view(4), view(5)), min(view(6), view(7)))) if generic == 0 else 0 if whole == 0 else view(orient(
        min(1, v0 - 16384 * k) + 2 * min(1, v1 - 16384 * k) + 4 * min(1, v2 - 16384 * k) + 8 * min(1, a0 - a1) + 16 * min(1, a0 - a2) + 32 * min(1, a1 - a2)))
    which = (best // 64 if generic == 0 else a0 + a1 + a2) % 1000003 % nch
    def shift(i: Nat) -> Nat:
        return 0 if dim <= i else 128 - gap(256 * mirror(best % 64, i), leg(z0 + 65536 * (z1 + 65536 * z2), axis(best % 64, i))) // 2
    return which if whole == 0 else ((which * 274877906944 + best // 64 % 274877906944) * 64 + best % 64) * 4096 + (
        0 if k == 0 else lookup(shift(0) + 256 * (shift(1) + 256 * shift(2))))
def key(q: Nat) -> Nat:
    return survey(q, 1)
def standard(p: Nat, j: Nat, hint: Nat, part: Nat) -> Nat:
    e = leaf(p, j - 1)
    most = nshort(p, 4) + (elen(e) if 0 < j else 0)
    n = most if part == 3 or 5 * part < most else 0
    @table(n)
    def at(i: Nat) -> Nat:
        return plus(clamp(hint % 4096, ns), rot(hint // 4096 % 64, short(p, i) if i < nshort(p, 4) else esite(e, i - nshort(p, 4))))
    @table(n)
    def live(i: Nat) -> Nat:
        return sum(1 if at(a) == at(i) else 0 for a in range(n)) % 2
    def put(i: Nat, before: Nat) -> Nat:
        return at(i) * place(before) if before // 5 == part else 0
    return min(14, sum(live(i) for i in range(n))) if part == 3 else sum(0 if live(i) == 0 else put(i, sum(live(a) for a in range(i))) for i in range(n))
# The chunk of each product, eight to a word.
blocks = ni // 4096 + 1
@table(blocks * 512)
def homes(b: Nat) -> Nat:
    return sum((survey(8 * b + i, 0) if 8 * b + i < ni else 255) * 256**i for i in range(8))
def among(c: Nat, w: Nat) -> Nat:
    return (1 if w // 1 % 256 == c else 0) + (1 if w // 256 % 256 == c else 0) + (1 if w // 65536 % 256 == c else 0) + (1 if w // 16777216 % 256 == c else 0) + (1 if w // 4294967296 % 256 == c else 0) + (1 if w // 1099511627776 % 256 == c else 0) + (1 if w // 281474976710656 % 256 == c else 0) + (1 if w // 72057594037927936 % 256 == c else 0)
@table(nch // 8 + 1, 256)
def lane(g: Nat, c: Nat) -> Nat:
    return 256**(c % 8) if c // 8 == g else 0
def lanes(g: Nat, w: Nat) -> Nat:
    return lane(g, w // 1 % 256) + lane(g, w // 256 % 256) + lane(g, w // 65536 % 256) + lane(g, w // 16777216 % 256) + lane(g, w // 4294967296 % 256) + lane(g, w // 1099511627776 % 256) + lane(g, w // 281474976710656 % 256) + lane(g, w // 72057594037927936 % 256)
@table(blocks, nch // 8 + 1, 32)
def census(b: Nat, g: Nat, j: Nat) -> Nat:
    return sum(lanes(g, homes(512 * b + 16 * j + i)) for i in range(16))
def octet(w: Nat, j: Nat) -> Nat:
    return leg(w, j // 2) % 256 if j % 2 == 0 else leg(w, j // 2) // 256
@table(blocks, nch)
def tally(b: Nat, c: Nat) -> Nat:
    return sum(octet(census(b, c // 8, j), c % 8) for j in range(32))
@table(nch, blocks + 1)
def tallied(c: Nat, b: Nat) -> Nat:
    return 0 if b == 0 else tallied(c, b - 1) + tally(b - 1, c)
def csize(c: Nat) -> Nat:
    return tallied(c, blocks)
def findblock(fuel: Nat, lo: Nat, hi: Nat, c: Nat, i: Nat) -> Nat:
    return lo if fuel == 0 else lo if hi <= lo + 1 else findblock(fuel - 1, (lo + hi) // 2, hi, c, i) if tallied(c, (lo + hi) // 2) <= i else findblock(fuel - 1, lo, (lo + hi) // 2, c, i)
def select(c: Nat, w: Nat, left: Nat) -> Nat:
    a = 4 if among(c, w % 4294967296 + 18446744069414584320) <= left else 0
    x = w // 4294967296 if a == 4 else w
    more = left - (among(c, w % 4294967296 + 18446744069414584320) if a == 4 else 0)
    n0 = 1 if x % 256 == c else 0
    n1 = n0 + (1 if x // 256 % 256 == c else 0)
    n2 = n1 + (1 if x // 65536 % 256 == c else 0)
    return a + (1 if n0 <= more else 0) + (1 if n1 <= more else 0) + (1 if n2 <= more else 0)
def scan(fuel: Nat, b: Nat, c: Nat, left: Nat) -> Nat:
    here = among(c, homes(b))
    return 0 if fuel == 0 else 8 * b + select(c, homes(b), left) if left < here else scan(fuel - 1, b + 1, c, left - here)
# end of hint
# This is 1 only if the primes of the k sites, once moved, divide x and y so as to leave equal numbers.
def strip(k: Nat, x: Nat, y: Nat, g: Nat, t: Nat, w0: Nat, w1: Nat, w2: Nat) -> Nat:
    a = plus(t, unpack(w0, w1, w2, k - 1))
    f = prime(rot(g, clamp(a, ns)))
    u = x // f
    v = y // f
    return (1 if x == y and 0 < x else 0) if k == 0 else strip(k - 1, u if x % f == 0 else x, y if x % f == 0 else v, g, t, w0, w1, w2) if a < ns and min(x % f, y % f) == 0 else 0
# This is 0 only if a symmetry takes the product to the cluster that is packed in w0, w1 and w2.
def unpaired(p: Nat, j: Nat, hint: Nat, k: Nat, w0: Nat, w1: Nat, w2: Nat) -> Nat:
    n = ilen(p, j)
    e = leaf(p, j - 1)
    g = clamp(hint // 4096 % 64, ng)
    shift = pos(clamp(hint % 4096, ns))
    @table(n + k)
    def code(i: Nat) -> Nat:
        return rotpos(g, joined(p, e, i)) + shift if i < n else pos(unpack(w0, w1, w2, i - n)) + pos(0)
    def copies(x: Nat) -> Nat:
        return sum(1 if code(b) == x else 0 for b in range(n + k))
    return sum(copies(code(a)) % 2 for a in range(n + k))
def mismatch(p: Nat, j: Nat, hint: Nat, k: Nat, w0: Nat, w1: Nat, w2: Nat, x: Nat, y: Nat) -> Nat:
    g = clamp(inverse(hint // 4096 % 64), ng)
    t = clamp(rot(par(17), clamp(hint % 4096, ns)), ns)
    return 0 if strip(k, x, y, g, t, w0, w1, w2) == 1 else unpaired(p, j, hint, k, w0, w1, w2)
def iprod(p: Nat, j: Nat) -> Nat:
    return eprod(leaf(p, j - 1)) if 0 < j else 1

@table(nch)
def chunk(c: Nat) -> Real:
    # hint: list the chunk's products, sort them by hash, and find the runs.
    n = csize(c)
    @table(blocks * 32)
    def few(b: Nat) -> Nat:
        return octet(census(b // 32, c // 8, b % 32), c % 8)
    @table(blocks * 8)
    def several(b: Nat) -> Nat:
        return few(4 * b) + few(4 * b + 1) + few(4 * b + 2) + few(4 * b + 3)
    @table(blocks * 32)
    def sofar(b: Nat) -> Nat:
        return tallied(c, b // 32) + sum(several(b // 32 * 8 + i) for i in range(b % 32 // 4)) + sum(few(b // 4 * 4 + i) for i in range(b % 4))
    @table(n // 32 + 2)
    def blocknear(i: Nat) -> Nat:
        return findblock(32, 0, blocks, c, 32 * i)
    def skip(i: Nat, b: Nat, s: Nat) -> Nat:
        return b + s if sofar(b + s) <= i else b
    @table(n)
    def listed(i: Nat) -> Nat:
        b = skip(i, skip(i, skip(i, skip(i, skip(i, 32 * findblock(32, blocknear(i // 32), blocknear(i // 32 + 1) + 1, c, i), 16), 8), 4), 2), 1)
        return scan(17, 16 * b, c, i - sofar(b))
    @table(n)
    def lnode(i: Nat) -> Nat:
        return inode(listed(i))
    @table(n)
    def lslot(i: Nat) -> Nat:
        return listed(i) - ioff(lnode(i))
    @table(n)
    def lkey(i: Nat) -> Nat:
        return key(ioff(lnode(i)) + lslot(i))
    @table(n)
    def m0(i: Nat) -> Nat:
        return lkey(i) // 262144 % 274877906944 * 8388608 + i
    def take0(b: Nat, k: Nat, a: Nat, s: Nat) -> Nat:
        return a + s * (0 if min(k, 1) < a + s else 1 if a + s + 1 <= k or n + a + s <= b + 1 + k else 1 if m0(b + a + s - 1) < m0(b + 1 + k - a - s) else 0)
    @table(n // 4 + 1)
    def way0(j: Nat) -> Nat:
        i = 4 * j
        b = i // 2 * 2
        k = i % 2
        return 0
    @table(n)
    def m1(i: Nat) -> Nat:
        b = i // 2 * 2
        j = i % 2
        x = b + way0(i // 4)
        y = i - j + 1 - way0(i // 4)
        xend = min(n, b + 1)
        yend = min(n, b + 2)
        def u(d: Nat) -> Nat:
            return m0(x + d) if x + d < xend else 9223372036854775807
        def v(d: Nat) -> Nat:
            return m0(y + d) if y + d < yend else 9223372036854775807
        ends = min(u(j), v(j))
        return ends if j == 0 else min(min(ends, max(u(1), v(1))) if j == 3 else ends, min(max(u(0), v(j - 1)), max(u(j - 1), v(0))))
    def take1(b: Nat, k: Nat, a: Nat, s: Nat) -> Nat:
        return a + s * (0 if min(k, 2) < a + s else 1 if a + s + 2 <= k or n + a + s <= b + 2 + k else 1 if m1(b + a + s - 1) < m1(b + 2 + k - a - s) else 0)
    @table(n // 4 + 1)
    def way1(j: Nat) -> Nat:
        i = 4 * j
        b = i // 4 * 4
        k = i % 4
        return 0
    @table(n)
    def m2(i: Nat) -> Nat:
        b = i // 4 * 4
        j = i % 4
        x = b + way1(i // 4)
        y = i - j + 2 - way1(i // 4)
        xend = min(n, b + 2)
        yend = min(n, b + 4)
        def u(d: Nat) -> Nat:
            return m1(x + d) if x + d < xend else 9223372036854775807
        def v(d: Nat) -> Nat:
            return m1(y + d) if y + d < yend else 9223372036854775807
        ends = min(u(j), v(j))
        return ends if j == 0 else min(min(ends, max(u(1), v(1))) if j == 3 else ends, min(max(u(0), v(j - 1)), max(u(j - 1), v(0))))
    def take2(b: Nat, k: Nat, a: Nat, s: Nat) -> Nat:
        return a + s * (0 if min(k, 4) < a + s else 1 if a + s + 4 <= k or n + a + s <= b + 4 + k else 1 if m2(b + a + s - 1) < m2(b + 4 + k - a - s) else 0)
    @table(n // 4 + 1)
    def way2(j: Nat) -> Nat:
        i = 4 * j
        b = i // 8 * 8
        k = i % 8
        return take2(b, k, take2(b, k, take2(b, k, 0, 4), 2), 1)
    @table(n)
    def m3(i: Nat) -> Nat:
        b = i // 8 * 8
        j = i % 4
        x = b + way2(i // 4)
        y = i - j + 4 - way2(i // 4)
        xend = min(n, b + 4)
        yend = min(n, b + 8)
        def u(d: Nat) -> Nat:
            return m2(x + d) if x + d < xend else 9223372036854775807
        def v(d: Nat) -> Nat:
            return m2(y + d) if y + d < yend else 9223372036854775807
        ends = min(u(j), v(j))
        return ends if j == 0 else min(min(ends, max(u(1), v(1))) if j == 3 else ends, min(max(u(0), v(j - 1)), max(u(j - 1), v(0))))
    def take3(b: Nat, k: Nat, a: Nat, s: Nat) -> Nat:
        return a + s * (0 if min(k, 8) < a + s else 1 if a + s + 8 <= k or n + a + s <= b + 8 + k else 1 if m3(b + a + s - 1) < m3(b + 8 + k - a - s) else 0)
    @table(n // 4 + 1)
    def way3(j: Nat) -> Nat:
        i = 4 * j
        b = i // 16 * 16
        k = i % 16
        return take3(b, k, take3(b, k, take3(b, k, take3(b, k, 0, 8), 4), 2), 1)
    @table(n)
    def m4(i: Nat) -> Nat:
        b = i // 16 * 16
        … (17 more lines like those above)
        k = i % 32
        return take4(b, k, take4(b, k, take4(b, k, take4(b, k, take4(b, k, 0, 16), 8), 4), 2), 1)
    @table(n)
    def m5(i: Nat) -> Nat:
        b = i // 32 * 32
        … (13 more lines like those above)
    @table(n // 64 + 1)
    def road5(j: Nat) -> Nat:
        i = 64 * j
        b = i // 64 * 64
        k = i % 64
        return take5(b, k, take5(b, k, take5(b, k, take5(b, k, take5(b, k, take5(b, k, 0, 32), 16), 8), 4), 2), 1)
    @table(n // 16 + 1)
    def path5(j: Nat) -> Nat:
        i = 16 * j
        b = i // 64 * 64
        k = i % 64
        return road5(j // 4) if j % 4 == 0 else take5(b, k, take5(b, k, take5(b, k, take5(b, k, take5(b, k, take5(b, k, road5(j // 4), 32), 16), 8), 4), 2), 1)
    @table(n // 4 + 1)
    def way5(j: Nat) -> Nat:
        i = 4 * j
        b = i // 64 * 64
        k = i % 64
        return path5(j // 4) if j % 4 == 0 else take5(b, k, take5(b, k, take5(b, k, take5(b, k, path5(j // 4), 8), 4), 2), 1)
    @table(n)
    def m6(i: Nat) -> Nat:
        b = i // 64 * 64
        … (13 more lines like those above)
    @table(n // 64 + 1)
    def road6(j: Nat) -> Nat:
        i = 64 * j
        b = i // 128 * 128
        k = i % 128
        return take6(b, k, take6(b, k, take6(b, k, take6(b, k, take6(b, k, take6(b, k, take6(b, k, 0, 64), 32), 16), 8), 4), 2), 1)
    @table(n // 16 + 1)
    def path6(j: Nat) -> Nat:
        i = 16 * j
        b = i // 128 * 128
        k = i % 128
        return road6(j // 4) if j % 4 == 0 else take6(b, k, take6(b, k, take6(b, k, take6(b, k, take6(b, k, take6(b, k, road6(j // 4), 32), 16), 8), 4), 2), 1)
    @table(n // 4 + 1)
    def way6(j: Nat) -> Nat:
        i = 4 * j
        b = i // 128 * 128
        k = i % 128
        return path6(j // 4) if j % 4 == 0 else take6(b, k, take6(b, k, take6(b, k, take6(b, k, path6(j // 4), 8), 4), 2), 1)
    @table(n)
    def m7(i: Nat) -> Nat:
        b = i // 128 * 128
        … (13 more lines like those above)
    @table(n // 64 + 1)
    def road7(j: Nat) -> Nat:
        i = 64 * j
        b = i // 256 * 256
        k = i % 256
        return take7(b, k, take7(b, k, take7(b, k, take7(b, k, take7(b, k, take7(b, k, take7(b, k, take7(b, k, 0, 128), 64), 32), 16), 8), 4), 2), 1)
    @table(n // 16 + 1)
    def path7(j: Nat) -> Nat:
        i = 16 * j
        b = i // 256 * 256
        k = i % 256
        return road7(j // 4) if j % 4 == 0 else take7(b, k, take7(b, k, take7(b, k, take7(b, k, take7(b, k, take7(b, k, road7(j // 4), 32), 16), 8), 4), 2), 1)
    @table(n // 4 + 1)
    def way7(j: Nat) -> Nat:
        i = 4 * j
        b = i // 256 * 256
        k = i % 256
        return path7(j // 4) if j % 4 == 0 else take7(b, k, take7(b, k, take7(b, k, take7(b, k, path7(j // 4), 8), 4), 2), 1)
    @table(n)
    def m8(i: Nat) -> Nat:
        b = i // 256 * 256
        … (17 more lines like those above)
        k = i % 512
        return take8(b, k, take8(b, k, take8(b, k, take8(b, k, take8(b, k, take8(b, k, take8(b, k, take8(b, k, take8(b, k, 0, 256), 128), 64), 32), 16), 8), 4), 2), 1)
    @table(n // 16 + 1)
    def path8(j: Nat) -> Nat:
        i = 16 * j
        … (29 more lines like those above)
        k = i % 1024
        return take9(b, k, take9(b, k, take9(b, k, take9(b, k, take9(b, k, take9(b, k, take9(b, k, take9(b, k, take9(b, k, take9(b, k, 0, 512), 256), 128), 64), 32), 16), 8), 4), 2), 1)
    @table(n // 16 + 1)
    def path9(j: Nat) -> Nat:
        i = 16 * j
        … (29 more lines like those above)
        k = i % 2048
        return take10(b, k, take10(b, k, take10(b, k, take10(b, k, take10(b, k, take10(b, k, take10(b, k, take10(b, k, take10(b, k, take10(b, k, take10(b, k, 0, 1024), 512), 256), 128), 64), 32), 16), 8), 4), 2), 1)
    @table(n // 16 + 1)
    def path10(j: Nat) -> Nat:
        i = 16 * j
        … (29 more lines like those above)
        k = i % 4096
        return take11(b, k, take11(b, k, take11(b, k, take11(b, k, take11(b, k, take11(b, k, take11(b, k, take11(b, k, take11(b, k, take11(b, k, take11(b, k, take11(b, k, 0, 2048), 1024), 512), 256), 128), 64), 32), 16), 8), 4), 2), 1)
    @table(n // 16 + 1)
    def path11(j: Nat) -> Nat:
        i = 16 * j
        … (29 more lines like those above)
        k = i % 8192
        return take12(b, k, take12(b, k, take12(b, k, take12(b, k, take12(b, k, take12(b, k, take12(b, k, take12(b, k, take12(b, k, take12(b, k, take12(b, k, take12(b, k, take12(b, k, 0, 4096), 2048), 1024), 512), 256), 128), 64), 32), 16), 8), 4), 2), 1)
    @table(n // 16 + 1)
    def path12(j: Nat) -> Nat:
        i = 16 * j
        … (29 more lines like those above)
        k = i % 16384
        return take13(b, k, take13(b, k, take13(b, k, take13(b, k, take13(b, k, take13(b, k, take13(b, k, take13(b, k, take13(b, k, take13(b, k, take13(b, k, take13(b, k, take13(b, k, take13(b, k, 0, 8192), 4096), 2048), 1024), 512), 256), 128), 64), 32), 16), 8), 4), 2), 1)
    @table(n // 16 + 1)
    def path13(j: Nat) -> Nat:
        i = 16 * j
        … (29 more lines like those above)
        k = i % 32768
        return take14(b, k, take14(b, k, take14(b, k, take14(b, k, take14(b, k, take14(b, k, take14(b, k, take14(b, k, take14(b, k, take14(b, k, take14(b, k, take14(b, k, take14(b, k, take14(b, k, take14(b, k, 0, 16384), 8192), 4096), 2048), 1024), 512), 256), 128), 64), 32), 16), 8), 4), 2), 1)
    @table(n // 16 + 1)
    def path14(j: Nat) -> Nat:
        i = 16 * j
        … (29 more lines like those above)
        k = i % 65536
        return take15(b, k, take15(b, k, take15(b, k, take15(b, k, take15(b, k, take15(b, k, take15(b, k, take15(b, k, take15(b, k, take15(b, k, take15(b, k, take15(b, k, take15(b, k, take15(b, k, take15(b, k, take15(b, k, 0, 32768), 16384), 8192), 4096), 2048), 1024), 512), 256), 128), 64), 32), 16), 8), 4), 2), 1)
    @table(n // 16 + 1)
    def path15(j: Nat) -> Nat:
        i = 16 * j
        … (29 more lines like those above)
        k = i % 131072
        return take16(b, k, take16(b, k, take16(b, k, take16(b, k, take16(b, k, take16(b, k, take16(b, k, take16(b, k, take16(b, k, take16(b, k, take16(b, k, take16(b, k, take16(b, k, take16(b, k, take16(b, k, take16(b, k, take16(b, k, 0, 65536), 32768), 16384), 8192), 4096), 2048), 1024), 512), 256), 128), 64), 32), 16), 8), 4), 2), 1)
    @table(n // 16 + 1)
    def path16(j: Nat) -> Nat:
        i = 16 * j
        … (29 more lines like those above)
        k = i % 262144
        return take17(b, k, take17(b, k, take17(b, k, take17(b, k, take17(b, k, take17(b, k, take17(b, k, take17(b, k, take17(b, k, take17(b, k, take17(b, k, take17(b, k, take17(b, k, take17(b, k, take17(b, k, take17(b, k, take17(b, k, take17(b, k, 0, 131072), 65536), 32768), 16384), 8192), 4096), 2048), 1024), 512), 256), 128), 64), 32), 16), 8), 4), 2), 1)
    @table(n // 16 + 1)
    def path17(j: Nat) -> Nat:
        i = 16 * j
        … (29 more lines like those above)
        k = i % 524288
        return take18(b, k, take18(b, k, take18(b, k, take18(b, k, take18(b, k, take18(b, k, take18(b, k, take18(b, k, take18(b, k, take18(b, k, take18(b, k, take18(b, k, take18(b, k, take18(b, k, take18(b, k, take18(b, k, take18(b, k, take18(b, k, take18(b, k, 0, 262144), 131072), 65536), 32768), 16384), 8192), 4096), 2048), 1024), 512), 256), 128), 64), 32), 16), 8), 4), 2), 1)
    @table(n // 16 + 1)
    def path18(j: Nat) -> Nat:
        i = 16 * j
        … (29 more lines like those above)
        k = i % 1048576
        return take19(b, k, take19(b, k, take19(b, k, take19(b, k, take19(b, k, take19(b, k, take19(b, k, take19(b, k, take19(b, k, take19(b, k, take19(b, k, take19(b, k, take19(b, k, take19(b, k, take19(b, k, take19(b, k, take19(b, k, take19(b, k, take19(b, k, take19(b, k, 0, 524288), 262144), 131072), 65536), 32768), 16384), 8192), 4096), 2048), 1024), 512), 256), 128), 64), 32), 16), 8), 4), 2), 1)
    @table(n // 16 + 1)
    def path19(j: Nat) -> Nat:
        i = 16 * j
        … (29 more lines like those above)
        k = i % 2097152
        return take20(b, k, take20(b, k, take20(b, k, take20(b, k, take20(b, k, take20(b, k, take20(b, k, take20(b, k, take20(b, k, take20(b, k, take20(b, k, take20(b, k, take20(b, k, take20(b, k, take20(b, k, take20(b, k, take20(b, k, take20(b, k, take20(b, k, take20(b, k, take20(b, k, 0, 1048576), 524288), 262144), 131072), 65536), 32768), 16384), 8192), 4096), 2048), 1024), 512), 256), 128), 64), 32), 16), 8), 4), 2), 1)
    @table(n // 16 + 1)
    def path20(j: Nat) -> Nat:
        i = 16 * j
        … (29 more lines like those above)
        k = i % 4194304
        return take21(b, k, take21(b, k, take21(b, k, take21(b, k, take21(b, k, take21(b, k, take21(b, k, take21(b, k, take21(b, k, take21(b, k, take21(b, k, take21(b, k, take21(b, k, take21(b, k, take21(b, k, take21(b, k, take21(b, k, take21(b, k, take21(b, k, take21(b, k, take21(b, k, take21(b, k, 0, 2097152), 1048576), 524288), 262144), 131072), 65536), 32768), 16384), 8192), 4096), 2048), 1024), 512), 256), 128), 64), 32), 16), 8), 4), 2), 1)
    @table(n // 16 + 1)
    def path21(j: Nat) -> Nat:
        i = 16 * j
        … (29 more lines like those above)
        k = i % 8388608
        return take22(b, k, take22(b, k, take22(b, k, take22(b, k, take22(b, k, take22(b, k, take22(b, k, take22(b, k, take22(b, k, take22(b, k, take22(b, k, take22(b, k, take22(b, k, take22(b, k, take22(b, k, take22(b, k, take22(b, k, take22(b, k, take22(b, k, take22(b, k, take22(b, k, take22(b, k, take22(b, k, 0, 4194304), 2097152), 1048576), 524288), 262144), 131072), 65536), 32768), 16384), 8192), 4096), 2048), 1024), 512), 256), 128), 64), 32), 16), 8), 4), 2), 1)
    @table(n // 16 + 1)
    def path22(j: Nat) -> Nat:
        i = 16 * j
        … (22 more lines like those above)
        return ends if j == 0 else min(min(ends, max(u(1), v(1))) if j == 3 else ends, min(max(u(0), v(j - 1)), max(u(j - 1), v(0))))
    @table(262144)
    def changes(b: Nat) -> Nat:
        return sum(1 if 32 * b + i == 0 or m23(32 * b + i) // 8388608 != m23(32 * b + i - 1) // 8388608 else 0 for i in range(min(32, n - 32 * b)))
    @table(n)
    def node(i: Nat) -> Nat:
        return lnode(m23(i) % 8388608)
    @table(n)
    def slot(i: Nat) -> Nat:
        return lslot(m23(i) % 8388608)
    def fresh(i: Nat) -> Nat:
        return 1 if i < n and (i == 0 or m23(i) // 8388608 != m23(i - 1) // 8388608) else 0
    @table(8192)
    def runs(b: Nat) -> Nat:
        return sum(changes(32 * b + i) for i in range(32))
    @table(8193)
    def runsbefore(b: Nat) -> Nat:
        return sum(runs(i) for i in range(b))
    @table(n // 32 + 1)
    def runsnear(b: Nat) -> Nat:
        return runsbefore(b // 32) + sum(changes(b // 32 * 32 + i) for i in range(b % 32))
    ngr = runsbefore(8192)
    def hop(g: Nat, i: Nat, s: Nat) -> Nat:
        return i + s if i + s <= n and runsnear((i + s) // 32) + sum(fresh((i + s) // 32 * 32 + j) for j in range((i + s) % 32)) <= g else i
    @table(ngr + 1)
    def gstart(g: Nat) -> Nat:
        return hop(g, hop(g, hop(g, hop(g, hop(g, hop(g, hop(g, hop(g, hop(g, hop(g, hop(g, hop(g, hop(g, hop(g, hop(g, hop(g, hop(g, hop(g, hop(g, hop(g, hop(g, hop(g, hop(g, 0, 4194304), 2097152), 1048576), 524288), 262144), 131072), 65536), 32768), 16384), 8192), 4096), 2048), 1024), 512), 256), 128), 64), 32), 16), 8), 4), 2), 1)
    @table(ngr, 5)
    def gword(g: Nat, j: Nat) -> Nat:
        return ntype(node(gstart(g))) if j == 4 else standard(node(gstart(g)), slot(gstart(g)), lkey(m23(gstart(g)) % 8388608), j)
    # end of hint
    @table(n)
    def index(i: Nat) -> Nat:
        return ioff(node(i)) + slot(i)
    @table(n)
    def ikey(i: Nat) -> Nat:
        return lkey(m23(i) % 8388608)
    @table(n)
    def value(i: Nat) -> Real:
        return icoef(node(i), slot(i))
    @table(ngr)
    def gsum(g: Nat) -> Real:
        return sum(value(gstart(g) + i) for i in range(gstart(g + 1) - gstart(g)))
    @table(ngr)
    def gweight(g: Nat) -> Nat:
        return haf(gword(g, 3), gword(g, 3) + (2 - gword(g, 4)), gword(g, 0), gword(g, 1), gword(g, 2))
    @table(n)
    def px(i: Nat) -> Nat:
        return nprod(node(i))
    @table(n)
    def py(i: Nat) -> Nat:
        return iprod(node(i), slot(i))
    @table(n)
    def itype(i: Nat) -> Nat:
        return ntype(node(i))
    def stray(g: Nat, i: Nat) -> Real:
        return 0 if itype(i) == gword(g, 4) and mismatch(node(i), slot(i), ikey(i), gword(g, 3), gword(g, 0), gword(g, 1), gword(g, 2), px(i), py(i)) == 0 else abs(value(i))
    strays = sum(stray(g, gstart(g) + i) for g in range(ngr) for i in range(gstart(g + 1) - gstart(g)))
    def cost(t: Nat, j: Nat) -> Real:
        return (sum((abs(gsum(g)) * min(1, gword(g, 3)) if j == 2 else max((-1)**j * gsum(g), 0) * (gweight(g) / 4294967296)) if gword(g, 4) == t else 0
            for g in range(ngr)) + 2 * cap * strays) / scale(t, j)
    def worst(t: Nat) -> Real:
        return max(cost(t, 0), max(cost(t, 1), cost(t, 2)))
    return max(worst(0), worst(1)) if gstart(0) == 0 and gstart(ngr) == n and all(gstart(g) <= gstart(g + 1) and gword(g, 3) <= 14 for g in range(ngr)) and all(
        node(i) < nn and slot(i) <= leaves(node(i)) and ikey(i) // 72057594037927936 == c for i in range(n)) and all(
        ikey(i) // 262144 < ikey(i + 1) // 262144 or ikey(i) // 262144 == ikey(i + 1) // 262144 and index(i) < index(i + 1) for i in range(n - 1)) else -1
assert all(-1 < chunk(c) for c in range(nch)) and sum(csize(c) for c in range(nch)) == sum(leaves(p) + 1 for p in range(nn))
collected = show(sum(chunk(c) for c in range(nch)))

# ---- The products beyond the budget, bounded by a cubature on a binary code ----
def mask(a: Nat, b: Nat) -> Nat: ...
def orbit(x: Nat) -> Nat: ...
def turn(x: Nat) -> Nat: ...
def point(o: Nat) -> Nat: ...
def radius(a: Nat) -> Nat: ...
def moff(t: Nat, s: Nat) -> Nat: ...
def mcount(t: Nat, s: Nat) -> Nat: ...
def reach(t: Nat, s: Nat) -> Nat: ...
def msite(m: Nat, j: Nat) -> Nat: ...
def halfbyte(b: Nat, j: Nat, t: Nat, c: Nat, i: Nat) -> Nat: ...
def half(t: Nat, c: Nat, i: Nat, j: Nat) -> Nat:
    return sum(halfbyte(b, j, t, c, i) * 256**b for b in range(3))
np = 2**nb
@table(ns, ns)
def blend(a: Nat, b: Nat) -> Nat:
    return xs if a == b else 0 if radius(a) < radius(b) else (corr(a, b) * xs * (1 if radius(a) == radius(b) else 2) + 33554431) // 33554432
def ghost(a: Nat) -> Nat:
    return 0 if a == 0 else th
@table(ns)
def blended(a: Nat) -> Nat:
    return sum(blend(a, b) for b in range(ns)) + 2 * ghost(a)
@table(np, nb)
def bit(x: Nat, b: Nat) -> Nat:
    return x // 2**b % 2
def sbit(x: Nat, a: Nat) -> Nat:
    return sum(mask(a, b) * bit(x, b) for b in range(nb)) % 2
@table(no, ns)
def obit(o: Nat, a: Nat) -> Nat:
    return sbit(point(o), a)
@table(no, ns)
def minus(o: Nat, a: Nat) -> Nat:
    return sum(blend(a, b) * obit(o, b) for b in range(ns))
# Twice the magnitude, plus the sign.
@table(no, 3, ns)
def xi(o: Nat, v: Nat, a: Nat) -> Nat:
    down = 2 * (minus(o, a) + v * ghost(a))
    return 2 * (blended(a) - down) if down <= blended(a) else 2 * (down - blended(a)) + 1
assert 0 < xs and 0 < xdiv and 0 < th and all(mask(0, b) == 0 for b in range(nb)) and all(blend(0, b) == (xs if b == 0 else 0) for b in range(ns))
assert all(xs <= blend(a, a) and all(a == b or corr(a, b) * xs <= (blend(a, b) + blend(b, a)) * 16777216 for b in range(ns)) for a in range(ns))
assert all(ghost(rot(g, a)) == ghost(a) and all(blend(rot(g, a), rot(g, b)) == blend(a, b) for b in range(ns)) for g in range(ng) for a in range(ns))
assert all(orbit(x) < no and turn(x) < ng and all(sbit(x, a) == obit(orbit(x), rot(turn(x), a)) for a in range(ns)) for x in range(np))
assert all(xi(o, v, a) // 2 <= xmax for o in range(no) for v in range(3) for a in range(ns))
@table(2, max(ncl(0), ncl(1)), 9)
def halves(t: Nat, c: Nat, i: Nat) -> Nat:
    return half(t, c, i, 0) * 4294967296 + half(t, c, i, 1)
@table(par(14))
def mword(m: Nat) -> Nat:
    return sum(msite(m, j) * 65536**j for j in range(4))
def legs(t: Nat, c: Nat, i: Nat, j: Nat) -> Nat:
    return leg(mword(moff(t, cshell(t, c)) + halves(t, c, i) // 4294967296), j) if j < 4 else leg(mword(moff(t, cshell(t, c)) + halves(t, c, i) % 4294967296), j - 4) if j < 8 else 0
assert all(legs(t, c, i, a) < ns and sum(1 if legs(t, c, i, b) == legs(t, c, i, a) else 0 for b in range(9))
    == sum(1 if (rs(t, c, i, b) if b < klen(t, c) else 0) == legs(t, c, i, a) else 0 for b in range(9))
    for t in range(2) for c in range(ncl(t)) for i in range(klen(t, c)) for a in range(9))
offset = (xmax**4 // xdiv) * (xmax**4 // xdiv) // 536870912
def four(a: Nat, b: Nat, c: Nat, d: Nat) -> Nat:
    return 2 * ((a // 2) * (b // 2) * (c // 2) * (d // 2) // xdiv) + (a + b + c + d) % 2
def two(x: Nat, y: Nat) -> Nat:
    v = (x // 2) * (y // 2) // 536870912
    return offset + v - 2 * v * ((x + y) % 2)
# The same terms in one list, each packed with its weight.
@table(2, max(ncl(0), ncl(1)) + 1)
def toff(t: Nat, c: Nat) -> Nat:
    return t * 9 * ncl(0) if c == 0 else toff(t, c - 1) + klen(t, c - 1)
def findclass(fuel: Nat, lo: Nat, hi: Nat, t: Nat, q: Nat) -> Nat:
    return lo if fuel == 0 else findclass(fuel - 1, (lo + hi) // 2, hi, t, q) if toff(t, (lo + hi) // 2) <= q else findclass(fuel - 1, lo, (lo + hi) // 2, t, q)
@table(9 * (ncl(0) + ncl(1)))
def packed(q: Nat) -> Nat:
    t = 0 if q < 9 * ncl(0) else 1
    c = findclass(24, 0, ncl(t), t, q)
    return (half(t, c, min(8, q - toff(t, c)), 0) * 65536 + cw(t, c)) * 4294967296 + half(t, c, min(8, q - toff(t, c)), 1)
assert all(toff(t, c + 1) == toff(t, c) + klen(t, c) and all(packed(toff(t, c) + i) // 281474976710656 == halves(t, c, i) // 4294967296
    and packed(toff(t, c) + i) % 4294967296 == halves(t, c, i) % 4294967296 and packed(toff(t, c) + i) // 4294967296 % 65536 == cw(t, c)
    for i in range(klen(t, c))) for t in range(2) for c in range(ncl(t)))
def shellsum(o: Nat, t: Nat, s: Nat, v: Nat, g: Nat) -> Nat:
    first = toff(t, soff(t, s))
    start = moff(t, s)
    @table(reach(t, s))
    def x(a: Nat) -> Nat:
        return xi(o, v, rot(g, a))
    @table(mcount(t, s))
    def mon(m: Nat) -> Nat:
        w = mword(start + m)
        return four(x(leg(w, 0)), x(leg(w, 1)), x(leg(w, 2)), x(leg(w, 3)))
    def term(w: Nat) -> Nat:
        return w // 4294967296 % 65536 * two(mon(w // 281474976710656), mon(w % 4294967296))
    return sum(term(packed(first + q)) for q in range(toff(t, soff(t, s) + scount(t, s)) - first))
@table(2, 2 * nl)
def smass(t: Nat, s: Nat) -> Nat:
    return sum(cw(t, soff(t, s) + c) * klen(t, soff(t, s) + c) for c in range(scount(t, s)))
# A shell of many small terms is evaluated only on a subcode, with a larger weight.
def keep(t: Nat, s: Nat) -> Nat: ...
def subcode(x: Nat, m: Nat) -> Nat:
    return prod(2 - 2 * bit(x, b) if m <= b else 1 for b in range(nb))
@table(no, nb + 1)
def thin(o: Nat, m: Nat) -> Nat:
    return subcode(point(o), m)
assert all(thin(orbit(x), keep(t, s)) == subcode(x, keep(t, s)) for x in range(np) for t in range(2) for s in range(2 * nl))
@table(no, 2, 2 * nl, 3, ng)
def stored(o: Nat, t: Nat, s: Nat, v: Nat, g: Nat) -> Nat:
    return 0 if thin(o, keep(t, s)) == 0 else shellsum(o, t, s, v, g)
ulp = xdiv / real(xs)**4
quantum = 536870912 * ulp**2
rounding = 2 * (xmax / xs)**4 * ulp + quantum
def size(t: Nat, s: Nat) -> Real:
    return sunit(t, s) * smass(t, s)
# The cubature's points are w < 8 np: a bit for signs, two for ghosts, and the code. Row 0 is for plain sums of sizes.
def row(w: Nat) -> Nat:
    return 1 if w == 0 else 6 * (orbit(w // 8) + 1) + 2 * (w // 2 % 2 + w // 4 % 2) + w % 2
def sampled(o: Nat, t: Nat, s: Nat, v: Nat, g: Nat) -> Real:
    return 0 if thin(o, keep(t, s)) == 0 else thin(o, keep(t, s)) * (sunit(t, s) * ((real(stored(o, t, s, v, g)) - offset * smass(t, s)) * quantum))
def shell(r: Nat, t: Nat, s: Nat, g: Nat) -> Real:
    return size(t, s) if r == 0 else sampled(orbit(0), t, s, 0, g) + thin(orbit(0), keep(t, s)) * (8 * np * (rounding * size(t, s))) if r == 1 else (
        sampled(r // 6 - 1, t, s, r // 2 % 3, g) if r * s % 2 == 0 else -sampled(r // 6 - 1, t, s, r // 2 % 3, g))
rows = 6 * (no + 1)
@table(rows, nl)
def drift(r: Nat, l: Nat) -> Real:
    return 0 if l <= lowest else l * sum(sum(shell(r, 0, 2 * l + b, g) for g in range(ng)) / ng for b in range(2))
@table(rows, nl)
def series(r: Nat, n: Nat) -> Real:
    return 1 if n == 0 else sum(drift(r, 49 * a + (7 * b + l) + 1) * series(r, n - 1 - (49 * a + (7 * b + l)))  # Short loops stay on one core.
        for a in range(n // 49 + 1) for b in range((min(49, n - 49 * a) + 6) // 7) for l in range(min(7, min(49, n - 49 * a) - 7 * b))) / n
def ratio(r: Nat) -> Real:
    return sum(drift(r, l) for l in range(nl)) / nl
assert all(abs(ratio(r)) < 1 for r in range(rows))
def slab(r: Nat, b: Nat) -> Real:
    return sum(series(r, b + n) for n in range(nl - b))
@table(rows)
def beyond(r: Nat) -> Real:
    return sum(drift(r, l) * slab(r, nl - l) for l in range(nl)) / nl / (1 - ratio(r))
@table(rows, nl + 1)
def rest(r: Nat, b: Nat) -> Real:
    return slab(r, b) + beyond(r)
# The series leaves out the factors of the lowest level, and they're put in one at a time.
nfront = upto(lowest)
assert lowest < nl and all(elev(e) == lowest for e in range(nfront))
@table(rows, 2, ng, nfront + 1)
def shifted(r: Nat, t: Nat, g: Nat, j: Nat) -> Real:
    return rest(r, budget(0) + 1 - j * lowest) if t == 0 else sum(shell(r, 1, s, g) * rest(r, budget(1) - s // 2 + 1 - j * lowest) for s in range(2 * nl))
def xireal(o: Nat, v: Nat, a: Nat) -> Real:
    return (-1)**(xi(o, v, a) % 2) * (xi(o, v, a) // 2) / xs
@table(rows, ng, nfront)
def front(r: Nat, g: Nat, e: Nat) -> Real:
    return (-1)**cshell(0, ecls(e)) * et(e) * (1 if r == 0 else prod(xireal(orbit(0), 0, rot(g, esite(e, j))) for j in range(elen(e))) if r == 1
        else ((-1)**(r % 2))**cshell(0, ecls(e)) * prod(xireal(r // 6 - 1, r // 2 % 3, rot(g, esite(e, j))) for j in range(elen(e))))
def dressed(t: Nat, r: Nat, g: Nat, i: Nat, j: Nat) -> Real:
    return shifted(r, t, g, j) if i == 0 else dressed(t, r, g, i - 1, j) + front(r, g, i - 1) * dressed(t, r, g, i - 1, j + 1)
def tail(t: Nat, r: Nat, g: Nat) -> Real:
    return dressed(t, r, g, nfront, 0)
theta = th / xs
def dropped(t: Nat, j: Nat) -> Real:
    return tail(t, 0, 0) if j == 2 else sum(((-1)**(w % 2))**j * prod(((-1)**(w // 2**(i + 1) % 2) + theta) / theta for i in range(2 - t)) * tail(t, row(w), turn(w // 8))
        for w in range(8 * np)) / (8 * np)
# Bounds on the residual of equation t: its weighted positive and negative parts, and its plain size.
@table(2, 3)
def residual(t: Nat, j: Nat) -> Real:
    return show(scale(t, j) * collected) + show(c0 * dropped(t, j))

# ---- The gap ----
vnorm = sum(abs(cval(0, c)) * klen(0, c) for c in range(ncl(0)))
bnorm = sum(abs(cval(1, c)) * klen(1, c) for c in range(ncl(1)))
anorm = sum(abs(cval(1, c + 1)) for c in range(ncl(1) - 1))
def cword(c: Nat, w: Nat) -> Nat:
    return sum(csite(1, c, 5 * w + j) * place(j) for j in range(5 - w))
overlap = 1 - sum(abs(cval(1, c + 1)) * (haf(klen(1, c + 1), klen(1, c + 1) + 1, cword(c + 1, 0), cword(c + 1, 1), 0) / 4294967296) for c in range(ncl(1) - 1))
assert 0 < overlap and all(csite(1, c, j) == unpack(cword(c, 0), cword(c, 1), 0, j) for c in range(ncl(1)) for j in range(klen(1, c)))
eps = show(residual(0, 2) / (1 - rho))
crude = residual(1, 2) + (1 + rho) * eps * bnorm
wobble = crude / (1 - anorm)
epsf = show(wobble / (1 - rho - (omega + wobble) / 3))
zeta = (1 + anorm + epsf) / (omega - wobble)
second = show((1 + rho) * ((exp(eps) - 1) * eps) * (bnorm + zeta * cap / 2) + (1 + rho) * eps * epsf)
below = show(2 * hx * (omega - max(0, residual(1, 1) + zeta * residual(0, 0) / 2 + second) / overlap))
above = show(2 * hx * (omega + max(0, residual(1, 0) + zeta * residual(0, 1) / 2 + second) / overlap))
assert 0 < hx and rho < 1 and exp(vnorm + eps) - 1 <= rho and ksum < 1 and 16777216 <= green(0) and eps * 16777216 + leak <= (1 - ksum) * far
assert anorm < 1 and anorm + epsf < 1 and wobble < omega and omega + wobble < 3 * (1 - rho) and 2 * (1 + rho) * (bnorm + epsf) <= (1 - rho) * (zeta * cap)
assert lower <= below and lower <= 2 * hx * (2 * (1 - rho)) and (twosided == 0 or 1 < 3 * (1 - rho) and above < upper)
```

The certificate's arrays, by value or by size: prime: 901; siteof: 7002; orient: 64; par = [901, 8, 67, 5638716, 10169234, 176, 16, 8356, 359, 32768, 44129, 882950757, 393, 2654435761, 371022, 128, 4, 3]; rpar = [0.6291151924469706, 0.4877981670699196, 7.883784099435105]; budget = [62, 56]; scale: 2 × 3; pos: 901; lookup: 33280; unitsite = [3, 4]; rot: 8 × 901; axis = [[0, 1], [0, 1], [0, 1], [0, 1], [1, 0], [1, 0], [1, 0], [1, 0]]; mirror = [[0, 0], [1, 0], [0, 1], [1, 1], [0, 0], [1, 0], [0, 1], [1, 1]]; comp: 8 × 8; ncl = [115000, 115000]; klen: 2 × 115000; csite: 2 × 115000 × 9; cval: 2 × 115000; cshell: 2 × 115000; cw: 2 × 115000; soff: 2 × 134; scount: 2 × 134; sunit: 2 × 134; ecls: 5638716; epick: 5638716; eoff: 115001; inverse = [0, 1, 2, 3, 4, 6, 5, 7]; eidx: 115000 × 9 × 8; upto: 67; cbeta: 115000; green: 901; place: 100; kids: 10169234; radius: 901; moff: 2 × 134; mcount: 2 × 134; msite: 371022 × 4; reach: 2 × 134; halfbyte: 3 × 2 × 2 × 115000 × 9; states: 17 × 9; member: 17 × 9 × 495 × 16; child: 17 × 9 × 495 × 16; mask: 901 × 16; point: 8356; orbit: 65536; turn: 65536; keep: 2 × 134.

The calls to `show` printed:

```text
[0.3917541992595943156629801 +/- 2.04e-26]
[1.176455485757414120075137 +/- 7.66e-25]
[1.250942820220382040908522e-8 +/- 4.21e-33]
[6.551965120844891338974578e-9 +/- 2.96e-33]
[1.257441445681732174898261e-8 +/- 3.77e-33]
[6.016360689874398521002935e-9 +/- 2.88e-33]
[5.603720958502939576737415e-7 +/- 4.58e-32]
[2.264518887390096825501232e-6 +/- 1.36e-30]
[3.415581611900331604908275e-8 +/- 1.32e-33]
[6.488857038417259292792425e-9 +/- 2.96e-33]
[3.407843133241981270773618e-8 +/- 1.29e-33]
[3.851832797810002983525000e-9 +/- 1.69e-33]
[1.894195023006407346554966e-5 +/- 3.70e-30]
[5.656951450631907920351129e-5 +/- 2.48e-29]
[5.515191086061596736272155e-6 +/- 2.42e-30]
[0.0002926885007050032116573186 +/- 1.17e-28]
[2.748485169196405213682159e-9 +/- 2.30e-33]
[7.549381627452511586953759 +/- 7.90e-26]
[7.549383019341465118513045 +/- 2.06e-25]
```

## Proof

Comments that start with `-->` or `/->` are Lean's own output: what is new in the first goal and its hypotheses before the next tactic, apart from very long entries. In them, … is a subterm that hasn't changed since that goal or hypothesis was last shown.

```lean
/-! Functions of spins: Walsh coefficients, their sum of sizes, and positivity. -/
noncomputable section
namespace TF
open Finset
open scoped symmDiff
variable {V : Type} [Fintype V] [DecidableEq V]

abbrev Fn (V : Type) := (V → Bool) → ℝ
def Z (x : V) : Fn V := fun σ => if σ x then 1 else -1
def ZS (A : Finset V) : Fn V := ∏ x ∈ A, Z x
def pull {α β : Type} (f : α → β) : (β → ℝ) →ₐ[ℝ] (α → ℝ) where
  toFun F := fun a => F (f a)
  map_one' := rfl
  map_mul' _ _ := rfl
  map_zero' := rfl
  map_add' _ _ := rfl
  commutes' _ := rfl
lemma pull_apply {α β : Type} (f : α → β) (F : β → ℝ) (a : α) : pull f F a = F (f a) := rfl
def flipAt (x : V) (σ : V → Bool) : V → Bool := Function.update σ x (!σ x)
@[simp] lemma flipAt_flipAt (x : V) (σ) : flipAt x (flipAt x σ) = σ := by simp [flipAt]
def fl (x : V) : Fn V →ₐ[ℝ] Fn V := pull (flipAt x)
lemma fl_apply (x : V) (F : Fn V) (σ) : fl x F σ = F (flipAt x σ) := rfl
@[simp] lemma fl_fl (x : V) (F : Fn V) : fl x (fl x F) = F := by ext σ; /-> σ : V → Bool  ⊢ (fl x) ((fl x) F) σ = F σ -/ simp [fl_apply]
def Ex : Fn V →ₗ[ℝ] ℝ where
  toFun F := (∑ σ, F σ) / Fintype.card (V → Bool)
  map_add' F G := by simp only [Pi.add_apply, sum_add_distrib, add_div]
  map_smul' c F := by simp only [Pi.smul_apply, smul_eq_mul, ← mul_sum, mul_div_assoc, RingHom.id_apply]
lemma Ex_apply (F : Fn V) : Ex F = (∑ σ, F σ) / Fintype.card (V → Bool) := rfl
lemma card_conf_pos : (0:ℝ) < Fintype.card (V → Bool) := by exact_mod_cast Fintype.card_pos
@[simp] lemma Ex_one : Ex (1 : Fn V) = 1 := by simp [Ex_apply]
lemma Ex_nonneg {F : Fn V} (h : ∀ σ, 0 ≤ F σ) : 0 ≤ Ex F :=
  div_nonneg (sum_nonneg fun σ _ => h σ) card_conf_pos.le
lemma Ex_sq_pos {F : Fn V} (h : F ≠ 0) : 0 < Ex (F * F) := by
  obtain ⟨σ, hσ⟩ := Function.ne_iff.1 h
  --> σ : V → Bool;  hσ : F σ ≠ 0 σ
  exact div_pos (sum_pos' (fun σ _ => mul_self_nonneg (F σ)) ⟨σ, mem_univ _, mul_self_pos.2 hσ⟩) card_conf_pos
lemma Ex_pull {f : (V → Bool) → V → Bool} (hf : f.Bijective) (F : Fn V) : Ex (pull f F) = Ex F := by
  simp only [Ex_apply, pull_apply, hf.sum_comp F]
lemma Ex_fl (x : V) (F : Fn V) : Ex (fl x F) = Ex F :=
  Ex_pull (Function.Involutive.bijective (flipAt_flipAt x)) F
lemma Ex_odd {x : V} {F : Fn V} (h : fl x F = -F) : Ex F = 0 := by
  have := Ex_fl x F; rw [h, map_neg] at this; /-> this : -Ex F = Ex F -/ linarith
@[simp] lemma Z_mul_self (x : V) : Z x * Z x = 1 := by
  ext σ; simp only [Z, Pi.mul_apply]; /-> σ : V → Bool  ⊢ ((if σ x = true then 1 else -1) * if σ x = true then 1 else -1) = 1 σ -/ split_ifs <;> simp
@[simp] lemma ZS_mul_self (A : Finset V) : ZS A * ZS A = 1 := by simp [ZS, ← prod_mul_distrib]
@[simp] lemma ZS_empty : ZS (∅ : Finset V) = 1 := rfl
@[simp] lemma ZS_single (x : V) : ZS {x} = Z x := by simp [ZS]
lemma ZS_mul (A B : Finset V) : ZS A * ZS B = ZS (A ∆ B) := by
  have h (A : Finset V) : ZS A = ∏ x, if x ∈ A then Z x else 1 := by simp [ZS]
  rw [h, h, h, ← prod_mul_distrib]
  --> ⊢ (∏ x, (if x ∈ A then Z x else 1) * if x ∈ B then Z x else 1) = ∏ x, if x ∈ A ∆ B then Z x else 1
  refine prod_congr rfl fun x _ => ?_
  --> x : V;  x✝ : x ∈ univ
  --> ⊢ ((if x ∈ A then Z x else 1) * if x ∈ B then Z x else 1) = if x ∈ A ∆ B then Z x else 1
  by_cases a : x ∈ A <;> by_cases b : x ∈ B <;> simp [a, b, mem_symmDiff]
lemma Z_flip (x y : V) (σ) : Z y (flipAt x σ) = if y = x then -Z y σ else Z y σ := by
  by_cases h : y = x
  --> h : y = x
  · subst h; /-> ⊢ Z y (flipAt y σ) = if y = y then -Z y σ else Z y σ -/ cases h : σ y <;> simp [Z, flipAt, h]
  --> h : ¬y = x
  · simp [Z, flipAt, h]
lemma fl_Z (x y : V) : fl x (Z y) = (if y = x then -1 else 1) * Z y := by
  ext σ; rw [fl_apply, Z_flip]; /-> σ : V → Bool  ⊢ (if y = x then -Z y σ else Z y σ) = ((if y = x then -1 else 1) * Z y) σ -/ split_ifs <;> simp
lemma fl_ZS (x : V) (A : Finset V) : fl x (ZS A) = if x ∈ A then -ZS A else ZS A := by
  simp only [ZS, map_prod, fl_Z, prod_mul_distrib, prod_ite_eq']; /-> ⊢ (if x ∈ A then -1 else 1) * ∏ x ∈ A, Z x = if x ∈ A then -∏ x ∈ A, Z x else ∏ x ∈ A, Z x -/ split_ifs <;> simp
lemma Ex_ZS (A : Finset V) : Ex (ZS A) = if A = ∅ then 1 else 0 := by
  split_ifs with h
  --> h : A = ∅  ⊢ Ex (ZS A) = 1
  · simp [h]
  --> h : ¬A = ∅  ⊢ Ex (ZS A) = 0
  · obtain ⟨x, hx⟩ := nonempty_iff_ne_empty.2 h
    --> x : V;  hx : x ∈ A
    exact Ex_odd (x := x) (by simp [fl_ZS, hx])
lemma abs_ZS (A : Finset V) (σ) : |ZS A σ| = 1 := by
  rcases mul_self_eq_one_iff.1 (congrFun (ZS_mul_self A) σ) with h | h <;> simp [h]
def co (A : Finset V) : Fn V →ₗ[ℝ] ℝ := Ex ∘ₗ LinearMap.mulRight ℝ (ZS A)
lemma co_apply (A : Finset V) (F : Fn V) : co A F = Ex (F * ZS A) := rfl
lemma co_ZS (A B : Finset V) : co A (ZS B) = if B = A then 1 else 0 := by
  simp [co_apply, ZS_mul, Ex_ZS]
lemma expand (F : Fn V) : F = ∑ A, co A F • ZS A := by
  ext σ
  --> σ : V → Bool  ⊢ F σ = (∑ A, (co A) F • ZS A) σ
  have h (τ) : ∑ A : Finset V, ZS A τ * ZS A σ = if τ = σ then (Fintype.card (V → Bool) : ℝ) else 0 := by
    simp only [ZS, Finset.prod_apply, ← prod_mul_distrib]
    --> ⊢ ∑ x, ∏ x ∈ x, Z x τ * Z x σ = if τ = σ then ↑(Fintype.card (V → Bool)) else 0
    rw [← powerset_univ, ← prod_one_add]
    --> ⊢ ∏ i, (1 + Z i τ * Z i σ) = if τ = σ then ↑(Fintype.card (V → Bool)) else 0
    split_ifs with h
    --> h : τ = σ  ⊢ ∏ i, (1 + Z i τ * Z i σ) = ↑(Fintype.card (V → Bool))
    · have this (x) : Z x σ * Z x σ = 1 := congrFun (Z_mul_self x) σ
      simp [h, this]; /-> ⊢ (1 + 1) ^ Fintype.card V = 2 ^ Fintype.card V -/ norm_num
    --> h : ¬τ = σ  ⊢ ∏ i, (1 + Z i τ * Z i σ) = 0
    · obtain ⟨x, hx⟩ := Function.ne_iff.1 h
      --> x : V;  hx : τ x ≠ σ x
      refine prod_eq_zero (mem_univ x) ?_
      --> ⊢ 1 + Z x τ * Z x σ = 0
      revert hx; unfold Z; /-> ⊢ τ x ≠ σ x → (1 + (if τ x = true then 1 else -1) * if σ x = true then 1 else -1) = 0 -/ cases τ x <;> cases σ x <;> simp
  simp only [Finset.sum_apply, Pi.smul_apply, smul_eq_mul, co_apply, Ex_apply, Pi.mul_apply,
    div_mul_eq_mul_div, ← sum_div, sum_mul]
  --> ⊢ F σ = (∑ i, ∑ i_1, F i_1 * ZS i i_1 * ZS i σ) / ↑(Fintype.card (V → Bool))
  rw [sum_comm]
  --> ⊢ F σ = (∑ y, ∑ x, F y * ZS x y * ZS x σ) / ↑(Fintype.card (V → Bool))
  simp [mul_assoc, ← mul_sum, h]
lemma lin_expand {M : Type} [AddCommGroup M] [Module ℝ M] (μ : Fn V →ₗ[ℝ] M) (F : Fn V) :
    μ F = ∑ A, co A F • μ (ZS A) := by
  conv_lhs => rw [expand F]
  --> ⊢ μ (∑ A, (co A) F • ZS A) = ∑ A, (co A) F • μ (ZS A)
  simp
def nrm (F : Fn V) : ℝ := ∑ A, |co A F|
lemma nrm_nonneg (F : Fn V) : 0 ≤ nrm F := sum_nonneg fun _ _ => abs_nonneg _
@[simp] lemma nrm_ZS (A : Finset V) : nrm (ZS A) = 1 := by simp [nrm, co_ZS, apply_ite]
@[simp] lemma nrm_one : nrm (1 : Fn V) = 1 := nrm_ZS ∅
@[simp] lemma nrm_zero : nrm (0 : Fn V) = 0 := by simp [nrm]
lemma nrm_smul (c : ℝ) (F : Fn V) : nrm (c • F) = |c| * nrm F := by simp [nrm, mul_sum, abs_mul]
@[simp] lemma nrm_neg (F : Fn V) : nrm (-F) = nrm F := by simp [nrm]
lemma nrm_add (F G : Fn V) : nrm (F + G) ≤ nrm F + nrm G := by
  simp only [nrm, ← sum_add_distrib, map_add]; /-> ⊢ ∑ x, |(co x) F + (co x) G| ≤ ∑ x, (|(co x) F| + |(co x) G|) -/ exact sum_le_sum fun _ _ => abs_add_le _ _
lemma nrm_sub (F G : Fn V) : nrm (F - G) ≤ nrm F + nrm G := by
  simpa [sub_eq_add_neg] using nrm_add F (-G)
lemma nrm_sum {ι : Type} (s : Finset ι) (F : ι → Fn V) : nrm (∑ i ∈ s, F i) ≤ ∑ i ∈ s, nrm (F i) :=
  le_sum_of_subadditive nrm nrm_zero.le nrm_add s F
def Bdd (μ : Fn V →ₗ[ℝ] ℝ) (M : ℝ) : Prop := ∀ A, |μ (ZS A)| ≤ M
lemma Bdd.nonneg {μ : Fn V →ₗ[ℝ] ℝ} {M} (h : Bdd μ M) : 0 ≤ M := (abs_nonneg _).trans (h ∅)
lemma Bdd.le {μ : Fn V →ₗ[ℝ] ℝ} {M} (h : Bdd μ M) (F : Fn V) : |μ F| ≤ M * nrm F := by
  rw [lin_expand, nrm, mul_sum]
  --> ⊢ |∑ A, (co A) F • μ (ZS A)| ≤ ∑ i, M * |(co i) F|
  refine (abs_sum_le_sum_abs _ _).trans (sum_le_sum fun A _ => ?_)
  --> A : Finset V;  x✝ : A ∈ univ  ⊢ |(co A) F • μ (ZS A)| ≤ M * |(co A) F|
  rw [smul_eq_mul, abs_mul, mul_comm]; gcongr; /-> ⊢ |μ (ZS A)| ≤ M -/ exact h A
lemma Bdd.le' {μ : Fn V →ₗ[ℝ] ℝ} {M b} (h : Bdd μ M) {F : Fn V} (hF : nrm F ≤ b) : |μ F| ≤ M * b :=
  (h.le F).trans (mul_le_mul_of_nonneg_left hF h.nonneg)
lemma abs_le_nrm (F : Fn V) (σ) : |F σ| ≤ nrm F := by
  simpa using Bdd.le (μ := LinearMap.proj σ) (M := 1) (fun A => (abs_ZS A σ).le) F
lemma eq_zero_of_nrm {F : Fn V} (h : nrm F ≤ 0) : F = 0 := by
  ext σ; /-> σ : V → Bool  ⊢ F σ = 0 σ -/ exact abs_nonpos_iff.1 ((abs_le_nrm F σ).trans h)
lemma nrm_map (T : Fn V →ₗ[ℝ] Fn V) {M} (h : ∀ A, nrm (T (ZS A)) ≤ M) (F : Fn V) : nrm (T F) ≤ nrm F * M := by
  rw [lin_expand]; refine (nrm_sum _ _).trans ?_
  --> ⊢ ∑ i, nrm ((co i) F • T (ZS i)) ≤ nrm F * M
  conv_rhs => rw [nrm, sum_mul]
  --> ⊢ ∑ i, nrm ((co i) F • T (ZS i)) ≤ ∑ i, |(co i) F| * M
  refine sum_le_sum fun A _ => ?_
  --> A : Finset V;  x✝ : A ∈ univ  ⊢ nrm ((co A) F • T (ZS A)) ≤ |(co A) F| * M
  rw [nrm_smul]; gcongr; /-> ⊢ nrm (T (ZS A)) ≤ M -/ exact h A
lemma nrm_mul {F G : Fn V} {a b} (hF : nrm F ≤ a) (hG : nrm G ≤ b) : nrm (F * G) ≤ a * b := by
  refine le_trans ?_ (mul_le_mul hF hG (nrm_nonneg _) ((nrm_nonneg _).trans hF))
  --> ⊢ nrm (F * G) ≤ nrm F * nrm G
  refine nrm_map (LinearMap.mulRight ℝ G) (fun A => ?_) F
  --> A : Finset V  ⊢ nrm ((LinearMap.mulRight ℝ G) (ZS A)) ≤ nrm G
  simpa using nrm_map (LinearMap.mulLeft ℝ (ZS A)) (M := 1) (fun B => by simp [ZS_mul]) G
lemma nrm_pow {F : Fn V} {t} (h : nrm F ≤ t) (n : ℕ) : nrm (F ^ n) ≤ t ^ n := by
  induction n with
  --> ⊢ nrm (F ^ 0) ≤ t ^ 0
  | zero => simp
  --> ih : nrm (F ^ n) ≤ t ^ n  ⊢ nrm (F ^ (n + 1)) ≤ t ^ (n + 1)
  | succ n ih => rw [pow_succ, pow_succ]; /-> ⊢ nrm (F ^ n * F) ≤ t ^ n * t -/ exact nrm_mul ih h
lemma nrm_cont : Continuous (nrm : Fn V → ℝ) :=
  continuous_finsetSum _ fun A _ => (co A).continuous_of_finiteDimensional.abs
lemma nrm_hasSum {F : ℕ → Fn V} {G b B} (h : HasSum F G) (hb : HasSum b B) (hl : ∀ n, nrm (F n) ≤ b n) :
    nrm G ≤ B :=
  le_of_tendsto_of_tendsto' ((nrm_cont.tendsto _).comp h.tendsto_sum_nat) hb.tendsto_sum_nat
    fun n => (nrm_sum _ _).trans (sum_le_sum fun n _ => hl n)
def fexp (F : Fn V) : Fn V := fun σ => Real.exp (F σ)
lemma fexp_add (F G : Fn V) : fexp (F + G) = fexp F * fexp G := by ext σ; /-> σ : V → Bool  ⊢ fexp (F + G) σ = (fexp F * fexp G) σ -/ simp [fexp, Real.exp_add]
@[simp] lemma fexp_zero : fexp (0 : Fn V) = 1 := by ext σ; /-> σ : V → Bool  ⊢ fexp 0 σ = 1 σ -/ simp [fexp]
lemma hasSum_exp (t : ℝ) : HasSum (fun n : ℕ => (n.factorial : ℝ)⁻¹ * t ^ n) (Real.exp t) := by
  rw [Real.exp_eq_exp_ℝ]; /-> ⊢ HasSum (fun n => (↑n.factorial)⁻¹ * t ^ n) (NormedSpace.exp t) -/ exact NormedSpace.exp_series_hasSum_exp' (𝕂 := ℝ) t
lemma hasSum_fexp (F : Fn V) : HasSum (fun n : ℕ => (n.factorial : ℝ)⁻¹ • F ^ n) (fexp F) :=
  Pi.hasSum.2 fun σ => hasSum_exp (F σ)
lemma nrm_fexp_sub_one {F : Fn V} {t} (h : nrm F ≤ t) : nrm (fexp F - 1) ≤ Real.exp t - 1 := by
  simpa using nrm_hasSum ((hasSum_nat_add_iff' 1).2 (hasSum_fexp F)) ((hasSum_nat_add_iff' 1).2 (hasSum_exp t))
    fun n => by rw [nrm_smul, abs_of_nonneg (by positivity)]; gcongr; /-> n : ℕ  ⊢ nrm (F ^ (n + 1)) ≤ t ^ (n + 1) -/ exact nrm_pow h _
lemma nrm_fexp_lip {F G : Fn V} {t} (hF : nrm F ≤ t) (hG : nrm G ≤ t) :
    nrm (fexp F - fexp G - (F - G)) ≤ (Real.exp t - 1) * nrm (F - G) := by
  have h (n : ℕ) : nrm (F ^ (n + 1) - G ^ (n + 1)) ≤ (n + 1) * t ^ n * nrm (F - G) := by
    induction n with
    --> ⊢ nrm (F ^ (0 + 1) - G ^ (0 + 1)) ≤ (↑0 + 1) * t ^ 0 * nrm (F - G)
    | zero => simp
    | succ n ih =>
      --> ih : nrm (F ^ (n + 1) - G ^ (n + 1)) ≤ (↑n + 1) * t ^ n * nrm (F - G)
      --> ⊢ nrm (F ^ (n + 1 + 1) - G ^ (n + 1 + 1)) ≤ (↑(n + 1) + 1) * t ^ (n + 1) * nrm (F - G)
      rw [show F ^ (n + 1 + 1) - G ^ (n + 1 + 1) = F * (F ^ (n + 1) - G ^ (n + 1)) + G ^ (n + 1) * (F - G) by ring]
      --> ⊢ nrm (F * (F ^ (n + 1) - G ^ (n + 1)) + G ^ (n + 1) * (F - G)) ≤ (↑(n + 1) + 1) * t ^ (n + 1) * nrm (F - G)
      refine (nrm_add _ _).trans ((add_le_add (nrm_mul hF ih) (nrm_mul (nrm_pow hG _) le_rfl)).trans (le_of_eq ?_))
      --> ⊢ t * ((↑n + 1) * t ^ n * nrm (F - G)) + t ^ (n + 1) * nrm (F - G) = (↑(n + 1) + 1) * t ^ (n + 1) * nrm (F - G)
      push_cast; /-> ⊢ t * ((↑n + 1) * t ^ n * nrm (F - G)) + t ^ (n + 1) * nrm (F - G) = (↑n + 1 + 1) * t ^ (n + 1) * nrm (F - G) -/ ring
  simpa [sum_range_succ] using nrm_hasSum ((hasSum_nat_add_iff' 2).2 ((hasSum_fexp F).sub (hasSum_fexp G)))
    (((hasSum_nat_add_iff' 1).2 (hasSum_exp t)).mul_right (nrm (F - G))) fun n => by
      --> n : ℕ
      --> ⊢ nrm ((↑(n + 2).factorial)⁻¹ • F ^ (n + 2) - (↑(n + 2).factorial)⁻¹ • G ^ (n + 2)) ≤ (↑(n + 1).factorial)⁻¹ * t ^ (n + 1) * nrm (F - G)
      rw [← smul_sub, nrm_smul, abs_of_nonneg (by positivity)]
      --> ⊢ (↑(n + 2).factorial)⁻¹ * nrm (F ^ (n + 2) - G ^ (n + 2)) ≤ (↑(n + 1).factorial)⁻¹ * t ^ (n + 1) * nrm (F - G)
      refine (mul_le_mul_of_nonneg_left (h (n + 1)) (by positivity)).trans (le_of_eq ?_)
      --> ⊢ (↑(n + 2).factorial)⁻¹ * ((↑(n + 1) + 1) * t ^ (n + 1) * nrm (F - G)) = …
      rw [Nat.factorial_succ (n + 1)]; push_cast; /-> ⊢ ((↑n + 1 + 1) * ↑(n + 1).factorial)⁻¹ * ((↑n + 1 + 1) * t ^ (n + 1) * nrm (F - G)) = … -/ field_simp
lemma fixed_point (Φ : Fn V → Fn V) (hc : Continuous Φ) {ε ρ : ℝ} (hε : 0 ≤ ε) (hρ : ρ < 1)
    (h1 : ∀ F, nrm F ≤ ε → nrm (Φ F) ≤ ε)
    (h2 : ∀ F G, nrm F ≤ ε → nrm G ≤ ε → nrm (Φ F - Φ G) ≤ ρ * nrm (F - G)) : ∃ F, nrm F ≤ ε ∧ Φ F = F := by
  have hK : IsCompact {F : Fn V | nrm F ≤ ε} :=
    (isCompact_closedBall 0 ε).of_isClosed_subset (isClosed_le nrm_cont continuous_const) fun F hF => by
      --> F : Fn V;  hF : F ∈ {F | nrm F ≤ ε}  ⊢ F ∈ Metric.closedBall 0 ε
      rw [mem_closedBall_zero_iff, pi_norm_le_iff_of_nonneg hε]; /-> ⊢ ∀ (i : V → Bool), ‖F i‖ ≤ ε -/ exact fun σ => (abs_le_nrm F σ).trans hF
  obtain ⟨F, hF, hm⟩ := hK.exists_isMinOn ⟨0, by simpa⟩ (nrm_cont.comp (hc.sub continuous_id)).continuousOn
  --> F : Fn V;  hF : F ∈ {F | nrm F ≤ ε};  hm : IsMinOn (nrm ∘ (Φ - id)) {F | nrm F ≤ ε} F
  have a : nrm (Φ F - F) ≤ nrm (Φ (Φ F) - Φ F) := hm (h1 F hF)
  have b := h2 _ _ (h1 F hF) hF
  --> b : nrm (Φ (Φ F) - Φ F) ≤ ρ * nrm (Φ F - F)
  exact ⟨F, hF, sub_eq_zero.1 (eq_zero_of_nrm (by nlinarith))⟩

/-- A closed cone of functions that is also closed under products. -/
structure IsCone {Ω : Type} (P : (Ω → ℝ) → Prop) : Prop where
  add : ∀ {F G}, P F → P G → P (F + G)
  mul : ∀ {F G}, P F → P G → P (F * G)
  const : ∀ {c : ℝ}, 0 ≤ c → P fun _ => c
  closed : IsClosed {F | P F}
namespace IsCone
variable {Ω ι : Type} {P : (Ω → ℝ) → Prop} (h : IsCone P)
include h
lemma zero : P 0 := h.const le_rfl
lemma one : P 1 := h.const zero_le_one
lemma smul {c : ℝ} {F} (hc : 0 ≤ c) (hF : P F) : P (c • F) := h.mul (h.const hc) hF
lemma sum {s : Finset ι} {F : ι → Ω → ℝ} (hF : ∀ i ∈ s, P (F i)) : P (∑ i ∈ s, F i) :=
  sum_induction _ P (fun _ _ => h.add) h.zero hF
lemma prod {s : Finset ι} {F : ι → Ω → ℝ} (hF : ∀ i ∈ s, P (F i)) : P (∏ i ∈ s, F i) :=
  prod_induction _ P (fun _ _ => h.mul) h.one hF
lemma pow {F} (hF : P F) (n : ℕ) : P (F ^ n) := by simpa using h.prod (s := range n) fun _ _ => hF
end IsCone
def PD (F : Fn V) : Prop := ∀ A, 0 ≤ co A F
lemma PD_ZS (A : Finset V) : PD (ZS A) := fun B => by rw [co_ZS]; /-> ⊢ 0 ≤ if A = B then 1 else 0 -/ split_ifs <;> simp
lemma PD_Z (x : V) : PD (Z x) := by simpa using PD_ZS {x}
lemma PD_cone : IsCone (PD (V := V)) where
  add hF hG A := by rw [map_add]; /-> ⊢ 0 ≤ (co A) F✝ + (co A) G✝ -/ exact add_nonneg (hF A) (hG A)
  mul {F G} hF hG A := by
    --> ⊢ 0 ≤ (co A) (F * G)
    refine (sum_nonneg fun B _ => ?_).trans (lin_expand (co A ∘ₗ LinearMap.mulLeft ℝ F) G).ge
    --> B : Finset V;  x✝ : B ∈ univ  ⊢ 0 ≤ (co B) G • (co A ∘ₗ LinearMap.mulLeft ℝ F) (ZS B)
    refine mul_nonneg (hG B) ?_
    --> ⊢ 0 ≤ (co A ∘ₗ LinearMap.mulLeft ℝ F) (ZS B)
    simpa [co_apply, mul_assoc, ZS_mul] using hF (B ∆ A)
  const {c} hc A := by
    --> ⊢ 0 ≤ (co A) fun x => c
    rw [show (fun _ => c : Fn V) = c • ZS ∅ by ext; simp, map_smul]; /-> ⊢ 0 ≤ c • (co A) (ZS ∅) -/ exact mul_nonneg hc (PD_ZS _ _)
  closed := by
    --> ⊢ IsClosed {F | PD F}
    simp only [PD, Set.ofPred_forall]
    --> ⊢ IsClosed (⋂ i, {x | 0 ≤ (co i) x})
    exact isClosed_iInter fun A => isClosed_le continuous_const (co A).continuous_of_finiteDimensional
lemma co_fl (x : V) (A : Finset V) (F : Fn V) : co A (fl x F) = if x ∈ A then -co A F else co A F := by
  rw [co_apply, ← Ex_fl x, map_mul, fl_fl, fl_ZS]; /-> ⊢ Ex (F * if x ∈ A then -ZS A else ZS A) = if x ∈ A then -(co A) F else (co A) F -/ split_ifs <;> simp [co_apply]

/-! The component of least energy. -/
section Lead
variable {M N : Type} [AddCommGroup M] [Module ℝ M] [AddCommGroup N] [Module ℝ N]
def Up (H : M →ₗ[ℝ] M) (E : ℝ) : Submodule ℝ M := Submodule.span ℝ {v | ∃ e, E < e ∧ H v = e • v}
def Lead (H : M →ₗ[ℝ] M) (E : ℝ) (v w : M) : Prop := H w = E • w ∧ v - w ∈ Up H E
variable {H : M →ₗ[ℝ] M} {H' : N →ₗ[ℝ] N} {E E' : ℝ} {v w v' w' : M}
lemma Up_map (S : M →ₗ[ℝ] N) (c : ℝ) (hS : ∀ u, H' (S u) = S (H u) + c • S u) (hE : E' ≤ E + c)
    (h : v ∈ Up H E) : S v ∈ Up H' E' := by
  refine (Submodule.span_le (p := (Up H' E').comap S)).2 ?_ h
  --> ⊢ {v | ∃ e, E < e ∧ H v = e • v} ⊆ ↑(Submodule.comap S (Up H' E'))
  rintro u ⟨e, he, hu⟩
  --> u : M;  e : ℝ;  he : E < e;  hu : H u = e • u  ⊢ u ∈ ↑(Submodule.comap S (Up H' E'))
  exact Submodule.subset_span ⟨e + c, by linarith, by rw [hS, hu, map_smul, add_smul]⟩
lemma Lead.map (h : Lead H E v w) (S : M →ₗ[ℝ] N) (hS : ∀ u, H' (S u) = S (H u)) : Lead H' E (S v) (S w) :=
  ⟨by rw [hS, h.1, map_smul], by rw [← map_sub]; /-> ⊢ S (v - w) ∈ Up H' E -/ exact Up_map S 0 (by simpa) (by simp) h.2⟩
lemma Lead.smul (h : Lead H E v w) (c : ℝ) : Lead H E (c • v) (c • w) :=
  h.map (c • LinearMap.id) (by simp)
lemma Lead.bilin (h : Lead H E v w) (h' : Lead H E' v' w') (B : M →ₗ[ℝ] M →ₗ[ℝ] N)
    (hB : ∀ a b, H' (B a b) = B (H a) b + B a (H b)) : Lead H' (E + E') (B v v') (B w w') := by
  refine ⟨by simp [hB, h.1, h'.1, add_smul], ?_⟩
  --> ⊢ (B v) v' - (B w) w' ∈ Up H' (E + E')
  have key (u e) (hu : H u = e • u) (he : E ≤ e) : B u (v' - w') ∈ Up H' (E + E') :=
    Up_map (B u) e (by simp [hB, hu, add_comm]) (by linarith) h'.2
  rw [show B v v' - B w w' = B w (v' - w') + B.flip w' (v - w) + B.flip (v' - w') (v - w) by simp]
  --> ⊢ (B w) (v' - w') + (B.flip w') (v - w) + (B.flip (v' - w')) (v - w) ∈ Up H' (E + E')
  refine add_mem (add_mem (key w E h.1 le_rfl) (Up_map _ E' (by simp [hB, h'.1]) le_rfl h.2)) ?_
  --> ⊢ (B.flip (v' - w')) (v - w) ∈ Up H' (E + E')
  refine (Submodule.span_le (p := (Up H' (E + E')).comap (B.flip (v' - w')))).2 ?_ h.2
  --> ⊢ {v | ∃ e, E < e ∧ H v = e • v} ⊆ ↑(Submodule.comap (B.flip (v' - w')) (Up H' (E + E')))
  rintro u ⟨e, he, hu⟩; /-> u : M;  e : ℝ;  he : E < e;  hu : H u = e • u  ⊢ u ∈ ↑(Submodule.comap (B.flip (v' - w')) (Up H' (E + E'))) -/ exact key u e hu he.le
open Filter Topology in
lemma Lead.pos (h : Lead H E v w) (K : M → Prop) (hv : K v) (c0 : ℝ)
    (hK : ∀ c, c0 ≤ c → ∀ u, K u → K (c • u - H u)) (Λ : M →ₗ[ℝ] ℝ) (hΛ : ∀ u, K u → 0 ≤ Λ u) : 0 ≤ Λ w := by
  let T (c : ℝ) : Module.End ℝ M := c • 1 - H
  have hT (c e u) (hu : H u = e • u) (n : ℕ) : (T c ^ n) u = (c - e) ^ n • u := by
    induction n with
    --> ⊢ (T c ^ 0) u = (c - e) ^ 0 • u
    | zero => simp
    --> ih : (T c ^ n) u = (c - e) ^ n • u  ⊢ (T c ^ (n + 1)) u = (c - e) ^ (n + 1) • u
    | succ n ih => rw [pow_succ', Module.End.mul_apply, ih, map_smul, pow_succ, mul_smul]; /-> ⊢ (c - e) ^ n • (T c) u = (c - e) ^ n • (c - e) • u -/ simp [T, hu, sub_smul]
  have lim (u) (hu : u ∈ Up H E) : ∀ᶠ c in atTop, Tendsto (fun n : ℕ => Λ ((T c ^ n) u) / (c - E) ^ n) atTop (𝓝 0) := by
    induction hu using Submodule.span_induction with
    | mem u hu =>
      --> hu : u ∈ {v | ∃ e, E < e ∧ H v = e • v}
      obtain ⟨e, he, hu⟩ := hu
      --> e : ℝ;  he : E < e;  hu : H u = e • u
      filter_upwards [eventually_gt_atTop e] with c hc
      --> c : ℝ;  hc : e < c
      have := (tendsto_pow_atTop_nhds_zero_of_lt_one (r := (c - e) / (c - E)) (div_nonneg (by linarith) (by linarith))
        ((div_lt_one (by linarith)).2 (by linarith))).mul_const (Λ u)
      --> this : Tendsto (fun x => ((c - e) / (c - E)) ^ x * Λ u) atTop (𝓝 (0 * Λ u))
      simpa [hT c e u hu, div_pow, div_mul_eq_mul_div] using this
    --> ⊢ ∀ᶠ (c : ℝ) in atTop, Tendsto (fun n => Λ ((T c ^ n) 0) / (c - E) ^ n) atTop (𝓝 0)
    | zero => simp
    --> a b : M;  hx✝ : a ∈ Submodule.span ℝ {v | ∃ e, E < e ∧ H v = e • v}
    --> hy✝ : b ∈ Submodule.span ℝ {v | ∃ e, E < e ∧ H v = e • v}
    --> ha : ∀ᶠ (c : ℝ) in atTop, Tendsto (fun n => Λ ((T c ^ n) a) / (c - E) ^ n) atTop (𝓝 0)
    --> hb : ∀ᶠ (c : ℝ) in atTop, Tendsto (fun n => Λ ((T c ^ n) b) / (c - E) ^ n) atTop (𝓝 0)
    --> ⊢ ∀ᶠ (c : ℝ) in atTop, Tendsto (fun n => Λ ((T c ^ n) (a + b)) / (c - E) ^ n) atTop (𝓝 0)
    | add a b _ _ ha hb => filter_upwards [ha, hb] with c ha hb; /-> c : ℝ;  ha : Tendsto (fun n => Λ ((T c ^ n) a) / (c - E) ^ n) atTop (𝓝 0);  hb : Tendsto (fun n => Λ ((T c ^ n) b) / (c - E) ^ n) atTop (𝓝 0) -/ simpa [add_div] using ha.add hb
    --> t : ℝ;  a : M;  hx✝ : a ∈ Submodule.span ℝ {v | ∃ e, E < e ∧ H v = e • v}
    --> ha : ∀ᶠ (c : ℝ) in atTop, Tendsto (fun n => Λ ((T c ^ n) a) / (c - E) ^ n) atTop (𝓝 0)
    --> ⊢ ∀ᶠ (c : ℝ) in atTop, Tendsto (fun n => Λ ((T c ^ n) (t • a)) / (c - E) ^ n) atTop (𝓝 0)
    | smul t a _ ha => filter_upwards [ha] with c ha; /-> c : ℝ;  ha : Tendsto (fun n => Λ ((T c ^ n) a) / (c - E) ^ n) atTop (𝓝 0) -/ simpa [mul_div_assoc] using ha.const_mul t
  obtain ⟨c, hl, h1, h2⟩ := ((lim _ h.2).and ((eventually_gt_atTop E).and (eventually_ge_atTop c0))).exists
  --> c : ℝ;  hl : Tendsto (fun n => Λ ((T c ^ n) (v - w)) / (c - E) ^ n) atTop (𝓝 0);  h1 : E < c
  --> h2 : c0 ≤ c
  have hn (n : ℕ) : K ((T c ^ n) v) := by
    induction n with
    --> ⊢ K ((T c ^ 0) v)
    | zero => simpa
    --> ih : K ((T c ^ n) v)  ⊢ K ((T c ^ (n + 1)) v)
    | succ n ih => rw [pow_succ']; /-> ⊢ K ((T c * T c ^ n) v) -/ exact hK c h2 _ ih
  suffices -Λ w ≤ 0 by linarith
  refine ge_of_tendsto' hl fun n => ?_
  --> n : ℕ  ⊢ -Λ w ≤ Λ ((T c ^ n) (v - w)) / (c - E) ^ n
  rw [le_div_iff₀ (pow_pos (by linarith) _), map_sub, map_sub, hT c E w h.1, map_smul, smul_eq_mul]
  --> ⊢ -Λ w * (c - E) ^ n ≤ Λ ((T c ^ n) v) - (c - E) ^ n * Λ w
  linarith [hΛ _ (hn n)]
lemma Lead.unique (h : Lead H E v w) (h' : Lead H E v w') : w = w' := by
  have a : Lead H E 0 (w - w') := ⟨by rw [map_sub, h.1, h'.1, smul_sub], by simpa using sub_mem h.2 h'.2⟩
  have b (Λ : M →ₗ[ℝ] ℝ) := a.pos (· = 0) rfl 0 (by simp) Λ (by simp)
  --> b : ∀ (Λ : M →ₗ[ℝ] ℝ), 0 ≤ Λ (w - w')
  rw [← sub_eq_zero, ← Module.forall_dual_apply_eq_zero_iff ℝ]
  --> ⊢ ∀ (φ : Module.Dual ℝ M), φ (w - w') = 0
  exact fun Λ => le_antisymm (neg_nonneg.1 (b (-Λ))) (b Λ)
end Lead

lemma exists_lead (H : Fn V →ₗ[ℝ] Fn V) (hH : ∀ a b, Ex (H a * b) = Ex (a * H b)) {ι : Type} (v : ι → Fn V)
    (hv : ∃ i, v i ≠ 0) : ∃ (E : ℝ) (w : ι → Fn V), (∀ i, Lead H E (v i) (w i)) ∧ ∃ i, w i ≠ 0 := by
  classical
  let e := WithLp.linearEquiv 2 ℝ (Fn V)
  have hs : (e.symm.toLinearMap ∘ₗ H ∘ₗ e.toLinearMap).IsSymmetric := fun a b => by
    --> a b : WithLp 2 (Fn V)  ⊢ inner ℝ ((↑e.symm ∘ₗ H ∘ₗ ↑e) a) b = inner ℝ a ((↑e.symm ∘ₗ H ∘ₗ ↑e) b)
    have := hH (e a) (e b)
    --> this : Ex (H (e a) * e b) = Ex (e a * H (e b))
    rw [Ex_apply, Ex_apply, div_left_inj' card_conf_pos.ne'] at this
    --> this : ∑ σ, (H (e a) * e b) σ = ∑ σ, (e a * H (e b)) σ
    simpa [PiLp.inner_apply, e, mul_comm] using this
  obtain ⟨n, b, l, hb⟩ : ∃ (n : ℕ) (b : Module.Basis (Fin n) ℝ (Fn V)) (l : Fin n → ℝ), ∀ k, H (b k) = l k • b k :=
    ⟨_, (hs.eigenvectorBasis rfl).toBasis.map e, hs.eigenvalues rfl, fun k => by
      --> k : Fin (Module.finrank ℝ (WithLp 2 (Fn V)))
      --> ⊢ H (((hs.eigenvectorBasis ⋯).toBasis.map e) k) = hs.eigenvalues ⋯ k • ((hs.eigenvectorBasis ⋯).toBasis.map e) k
      have := congrArg e (hs.apply_eigenvectorBasis rfl k)
      --> this : e ((↑e.symm ∘ₗ H ∘ₗ ↑e) ((hs.eigenvectorBasis ⋯) k)) = e (↑(hs.eigenvalues ⋯ k) • (hs.eigenvectorBasis ⋯) k)
      simp only [Module.Basis.map_apply, OrthonormalBasis.coe_toBasis]
      --> ⊢ H (e ((hs.eigenvectorBasis ⋯) k)) = hs.eigenvalues ⋯ k • e ((hs.eigenvectorBasis ⋯) k)
      exact this⟩
  obtain ⟨k, hk, hmin⟩ := exists_min_image (univ.filter fun k => ∃ i, b.repr (v i) k ≠ 0) l (by
    --> ⊢ {k | ∃ i, (b.repr (v i)) k ≠ 0}.Nonempty
    obtain ⟨i, hi⟩ := hv
    --> i : ι;  hi : v i ≠ 0
    contrapose! hi
    --> hi : {k | ∃ i, (b.repr (v i)) k ≠ 0} = ∅  ⊢ v i = 0
    rw [filter_eq_empty_iff] at hi
    --> hi : ∀ ⦃x : Fin n⦄, x ∈ univ → ¬∃ i, (b.repr (v i)) x ≠ 0
    exact b.ext_elem fun k => by by_contra h; /-> k : Fin n;  h : ¬(b.repr (v i)) k = (b.repr 0) k  ⊢ False -/ exact hi (mem_univ k) ⟨i, by simpa using h⟩)
  --> k : Fin n;  hk : k ∈ {k | ∃ i, (b.repr (v i)) k ≠ 0}
  --> hmin : ∀ x' ∈ {k | ∃ i, (b.repr (v i)) k ≠ 0}, l k ≤ l x'
  refine ⟨l k, fun i => ∑ j, (if l j = l k then b.repr (v i) j else 0) • b j, fun i => ⟨?_, ?_⟩, ?_⟩
  --> i : ι
  --> ⊢ H ((fun i => ∑ j, (if l j = l k then (b.repr (v i)) j else 0) • b j) i) = l k • (fun i => ∑ j, (if l j = l k then (b.repr (v i)) j else 0) • b j) i
  · simp only [map_sum, map_smul, smul_sum, hb]
    --> ⊢ ∑ x, (if l x = l k then (b.repr (v i)) x else 0) • l x • b x = ∑ x, l k • (if l x = l k then (b.repr (v i)) x else 0) • b x
    refine sum_congr rfl fun j _ => ?_
    --> j : Fin n;  x✝ : j ∈ univ
    --> ⊢ (if l j = l k then (b.repr (v i)) j else 0) • l j • b j = l k • (if l j = l k then (b.repr (v i)) j else 0) • b j
    split_ifs with h
    --> h : l j = l k  ⊢ (b.repr (v i)) j • l j • b j = l k • (b.repr (v i)) j • b j
    · rw [h, smul_comm]
    --> h : ¬l j = l k  ⊢ 0 • l j • b j = l k • 0 • b j
    · simp
  --> i : ι  ⊢ v i - (fun i => ∑ j, (if l j = l k then (b.repr (v i)) j else 0) • b j) i ∈ Up H (l k)
  · nth_rewrite 1 [← b.sum_repr (v i)]
    --> ⊢ ∑ i_1, (b.repr (v i)) i_1 • b i_1 - … ∈ Up H (l k)
    rw [← sum_sub_distrib]
    --> ⊢ ∑ x, ((b.repr (v i)) x • b x - (if l x = l k then (b.repr (v i)) x else 0) • b x) ∈ Up H (l k)
    refine Submodule.sum_mem _ fun j _ => ?_
    --> j : Fin n;  x✝ : j ∈ univ
    --> ⊢ (b.repr (v i)) j • b j - (if l j = l k then (b.repr (v i)) j else 0) • b j ∈ Up H (l k)
    by_cases h0 : b.repr (v i) j = 0
    --> h0 : (b.repr (v i)) j = 0
    · simp [h0]
    --> h0 : ¬(b.repr (v i)) j = 0
    split_ifs with h
    --> h : l j = l k  ⊢ (b.repr (v i)) j • b j - (b.repr (v i)) j • b j ∈ Up H (l k)
    · simp
    --> h : ¬l j = l k  ⊢ (b.repr (v i)) j • b j - 0 • b j ∈ Up H (l k)
    rw [← sub_smul]
    --> ⊢ ((b.repr (v i)) j - 0) • b j ∈ Up H (l k)
    exact Submodule.smul_mem _ _ (Submodule.subset_span ⟨l j, (hmin j (mem_filter.2 ⟨mem_univ _, i, h0⟩)).lt_of_ne' h, hb j⟩)
  --> ⊢ ∃ i, (fun i => ∑ j, (if l j = l k then (b.repr (v i)) j else 0) • b j) i ≠ 0
  · obtain ⟨i, hi⟩ := (mem_filter.1 hk).2
    --> i : ι;  hi : (b.repr (v i)) k ≠ 0
    exact ⟨i, fun h => hi (by simpa using Fintype.linearIndependent_iff.1 b.linearIndependent _ h k)⟩
lemma Up_orth {H : Fn V →ₗ[ℝ] Fn V} (hH : ∀ a b, Ex (H a * b) = Ex (a * H b)) {χ u : Fn V} {e E : ℝ}
    (hχ : H χ = e • χ) (he : e ≤ E) (hu : u ∈ Up H E) : Ex (χ * u) = 0 := by
  refine (Submodule.span_le (p := LinearMap.ker (Ex ∘ₗ LinearMap.mulLeft ℝ χ))).2 ?_ hu
  --> ⊢ {v | ∃ e, E < e ∧ H v = e • v} ⊆ ↑(Ex ∘ₗ LinearMap.mulLeft ℝ χ).ker
  rintro u ⟨e', he', hu⟩
  --> hu✝ : u✝ ∈ Up H E;  e' : ℝ;  he' : E < e';  hu : H u = e' • u
  --> ⊢ u ∈ ↑(Ex ∘ₗ LinearMap.mulLeft ℝ χ).ker
  have := hH χ u
  --> this : Ex (H χ * u) = Ex (χ * H u)
  simp only [hχ, hu, smul_mul_assoc, mul_smul_comm, map_smul, smul_eq_mul, mul_eq_mul_right_iff] at this
  --> this : e = e' ∨ Ex (χ * u) = 0
  exact this.resolve_left (by linarith)
end TF
end
/-! Gaussian (Wick) inequalities, from a cone of functions of two replicas. -/
noncomputable section
namespace TF
open Finset
section Replicas
variable {W : Type} [Fintype W] [DecidableEq W]
abbrev R2 (W : Type) := (W → Bool) × (W → Bool) → ℝ
def ww (i j : W) : R2 W := fun p => Z i p.1 * Z j p.1 + Z i p.2 * Z j p.2
inductive Gen : R2 W → Prop
  | one : Gen 1
  | mul (i j : W) {M} : Gen M → Gen (ww i j * M)
def KK (Φ : R2 W) : Prop := ∀ Λ : R2 W →ₗ[ℝ] ℝ, (∀ M, Gen M → 0 ≤ Λ M) → 0 ≤ Λ Φ
lemma Gen.kk {M : R2 W} (h : Gen M) : KK M := fun _ hΛ => hΛ M h
lemma KK.map {Φ : R2 W} (h : KK Φ) (T : R2 W →ₗ[ℝ] R2 W) (hT : ∀ M, Gen M → KK (T M)) : KK (T Φ) :=
  fun Λ hΛ => h (Λ ∘ₗ T) fun M hM => hT M hM Λ hΛ
lemma KK_ww (i j : W) : KK (ww i j) := by simpa using (Gen.one.mul i j).kk
lemma KK_cone : IsCone (KK (W := W)) where
  add hF hG Λ h := by rw [map_add]; /-> ⊢ 0 ≤ Λ F✝ + Λ G✝ -/ exact add_nonneg (hF Λ h) (hG Λ h)
  mul {F G} hF hG := hF.map (LinearMap.mulRight ℝ G) fun M hM => hG.map (LinearMap.mulLeft ℝ M) fun N hN => by
    --> ⊢ KK ((LinearMap.mulLeft ℝ M) N)
    refine Gen.kk (show Gen (M * N) from ?_)
    --> ⊢ Gen (M * N)
    induction hM with
    --> ⊢ Gen (1 * N)
    | one => simpa
    --> i j : W;  a✝ : Gen M✝;  ih : Gen (M✝ * N)  ⊢ Gen (ww i j * M✝ * N)
    | mul i j _ ih => rw [mul_assoc]; /-> ⊢ Gen (ww i j * (M✝ * N)) -/ exact ih.mul i j
  const {c} hc Λ h := by
    --> ⊢ 0 ≤ Λ fun x => c
    rw [show (fun _ => c : R2 W) = c • 1 by ext; simp, map_smul]; /-> ⊢ 0 ≤ c • Λ 1 -/ exact mul_nonneg hc (h _ Gen.one)
  closed := by
    --> ⊢ IsClosed {F | KK F}
    simp only [KK, Set.ofPred_forall]
    --> ⊢ IsClosed (⋂ i, ⋂ (_ : ∀ (M : R2 W), Gen M → 0 ≤ i M), {x | 0 ≤ i x})
    exact isClosed_iInter fun Λ => isClosed_iInter fun _ => isClosed_le continuous_const Λ.continuous_of_finiteDimensional
def TT (x : W) : R2 W →ₗ[ℝ] R2 W where
  toFun Φ p := Φ (flipAt x p.1, p.2) + Φ (p.1, flipAt x p.2) + 2 * Φ p
  map_add' _ _ := by ext; simp; /-> x✝ : (W → Bool) × (W → Bool)  ⊢ x✝² (flipAt x x✝.1, x✝.2) + x✝¹ (flipAt x x✝.1, x✝.2) + (x✝² (x✝.1, flipAt x x✝.2) + x✝¹ (x✝.1, flipAt x x✝.2)) + 2 * (x✝² x✝ + x✝¹ x✝) = x✝² (flipAt x x✝.1, x✝.2) + x✝² (x✝.1, flipAt x x✝.2) + 2 * x✝² x✝ + (x✝¹ (flipAt x x✝.1, x✝.2) + x✝¹ (x✝.1, flipAt x x✝.2) + 2 * x✝¹ x✝) -/ ring
  map_smul' _ _ := by ext; simp; /-> x✝ : (W → Bool) × (W → Bool)  ⊢ x✝² * x✝¹ (flipAt x x✝.1, x✝.2) + x✝² * x✝¹ (x✝.1, flipAt x x✝.2) + 2 * (x✝² * x✝¹ x✝) = x✝² * (x✝¹ (flipAt x x✝.1, x✝.2) + x✝¹ (x✝.1, flipAt x x✝.2) + 2 * x✝¹ x✝) -/ ring
lemma TT_apply (x : W) (Φ : R2 W) (p) : TT x Φ p = Φ (flipAt x p.1, p.2) + Φ (p.1, flipAt x p.2) + 2 * Φ p := rfl
lemma ww_three (x a b c : W) : ww x a * ww x b * ww x c = (1 / 2 : ℝ) • (ww b c * (ww a b * (ww a b * ww x a))) := by
  ext ⟨σ, τ⟩
  --> σ τ : W → Bool
  --> ⊢ (ww x a * ww x b * ww x c) (σ, τ) = ((1 / 2) • (ww b c * (ww a b * (ww a b * ww x a)))) (σ, τ)
  have h : ∀ p q r s t u v w : Bool, let z (b : Bool) : ℤ := if b then 1 else -1
      2 * ((z p * z q + z t * z u) * (z p * z r + z t * z v) * (z p * z s + z t * z w)) =
      (z r * z s + z v * z w) * ((z q * z r + z u * z v) * ((z q * z r + z u * z v) * (z p * z q + z t * z u))) := by decide
  have := congrArg (Int.cast : ℤ → ℝ) (h (σ x) (σ a) (σ b) (σ c) (τ x) (τ a) (τ b) (τ c))
  push_cast at this
  simp only [Pi.mul_apply, Pi.smul_apply, ww, Z, smul_eq_mul]
  linarith
lemma KK.TT {Φ : R2 W} (h : KK Φ) (x : W) : KK (TT x Φ) := by
  have out {i j : W} (hi : i ≠ x) (hj : j ≠ x) {M} (h : KK (TF.TT x M)) : KK (TF.TT x (ww i j * M)) := by
    convert KK_cone.mul (KK_ww i j) h using 1
    --> ⊢ (TF.TT x) (ww i j * M) = ww i j * (TF.TT x) M
    ext p; simp [TT_apply, ww, Z_flip, hi, hj]; /-> p : (W → Bool) × (W → Bool)  ⊢ (Z i p.1 * Z j p.1 + Z i p.2 * Z j p.2) * M (flipAt x p.1, p.2) + (Z i p.1 * Z j p.1 + Z i p.2 * Z j p.2) * M (p.1, flipAt x p.2) + 2 * ((Z i p.1 * Z j p.1 + Z i p.2 * Z j p.2) * M p) = (Z i p.1 * Z j p.1 + Z i p.2 * Z j p.2) * (M (flipAt x p.1, p.2) + M (p.1, flipAt x p.2) + 2 * M p) -/ ring
  let Q (M : R2 W) := KK (TF.TT x M) ∧ (∀ a ≠ x, KK (TF.TT x (ww x a * M))) ∧ ∀ a ≠ x, ∀ b ≠ x, KK (TF.TT x (ww x a * ww x b * M))
  have step {M} (h : Q M) {c} (hc : c ≠ x) : Q (ww x c * M) := by
    refine ⟨h.2.1 c hc, fun a ha => by rw [← mul_assoc]; exact h.2.2 a ha c hc, fun a ha b hb => ?_⟩
    --> a : W;  ha : a ≠ x;  b : W;  hb : b ≠ x  ⊢ KK ((TF.TT x) (ww x a * ww x b * (ww x c * M)))
    rw [← mul_assoc, ww_three, smul_mul_assoc, map_smul]
    --> ⊢ KK ((1 / 2) • (TF.TT x) (ww b c * (ww a b * (ww a b * ww x a)) * M))
    simp only [mul_assoc]
    --> ⊢ KK ((1 / 2) • (TF.TT x) (ww b c * (ww a b * (ww a b * (ww x a * M)))))
    exact KK_cone.smul (by norm_num) (out hb hc (out ha hb (out ha hb (h.2.1 a ha))))
  refine h.map _ fun M hM => (?_ : Q M).1
  --> M : R2 W;  hM : Gen M  ⊢ Q M
  induction hM with
  | one =>
    --> ⊢ Q 1
    refine ⟨?_, fun a ha => ?_, fun a ha b hb => ?_⟩
    --> ⊢ KK ((TF.TT x) 1)
    · convert KK_cone.const (Ω := (W → Bool) × (W → Bool)) (c := 4) (by norm_num) using 1; ext p; simp [TT_apply]; /-> p : (W → Bool) × (W → Bool)  ⊢ 1 + 1 + 2 = 4 -/ norm_num
    --> a : W;  ha : a ≠ x  ⊢ KK ((TF.TT x) (ww x a * 1))
    · convert KK_cone.smul (c := 2) (by norm_num) (KK_ww x a) using 1; ext p; simp [TT_apply, ww, Z_flip, ha]; /-> p : (W → Bool) × (W → Bool)  ⊢ -(Z x p.1 * Z a p.1) + Z x p.2 * Z a p.2 + (Z x p.1 * Z a p.1 + -(Z x p.2 * Z a p.2)) = 0 -/ ring
    --> a : W;  ha : a ≠ x;  b : W;  hb : b ≠ x  ⊢ KK ((TF.TT x) (ww x a * ww x b * 1))
    · convert KK_cone.smul (c := 4) (by norm_num) (KK_ww a b) using 1; ext p
      --> p : (W → Bool) × (W → Bool)  ⊢ (TF.TT x) (ww x a * ww x b * 1) p = (4 • ww a b) p
      have this (σ) : Z x σ * Z x σ = 1 := congrFun (Z_mul_self x) σ
      simp [TT_apply, ww, Z_flip, ha, hb]
      --> ⊢ (-(Z x p.1 * Z a p.1) + Z x p.2 * Z a p.2) * (-(Z x p.1 * Z b p.1) + Z x p.2 * Z b p.2) + (Z x p.1 * Z a p.1 + -(Z x p.2 * Z a p.2)) * (Z x p.1 * Z b p.1 + -(Z x p.2 * Z b p.2)) + 2 * ((Z x p.1 * Z a p.1 + Z x p.2 * Z a p.2) * (Z x p.1 * Z b p.1 + Z x p.2 * Z b p.2)) = 4 * (Z a p.1 * Z b p.1 + Z a p.2 * Z b p.2)
      linear_combination 4 * Z a p.1 * Z b p.1 * this p.1 + 4 * Z a p.2 * Z b p.2 * this p.2
  | @mul i j M _ ih =>
    --> i j : W;  ih : Q M  ⊢ Q (ww i j * M)
    by_cases hi : i = x <;> by_cases hj : j = x
    --> hi : i = x;  hj : j = x
    · have : ww i j * M = (2 : ℝ) • M := by
        have this (σ) : Z x σ * Z x σ = 1 := congrFun (Z_mul_self x) σ
        ext p; simp [ww, hi, hj, this]; /-> p : (W → Bool) × (W → Bool)  ⊢ 1 + 1 = 2 ∨ M p = 0 -/ norm_num
      simp only [Q, this, mul_smul_comm, map_smul]
      --> ⊢ KK (2 • (TF.TT x) M) ∧ (∀ (a : W), a ≠ x → KK (2 • (TF.TT x) (ww x a * M))) ∧ ∀ (a : W), a ≠ x → ∀ (b : W), b ≠ x → KK (2 • (TF.TT x) (ww x a * ww x b * M))
      exact ⟨KK_cone.smul zero_le_two ih.1, fun a ha => KK_cone.smul zero_le_two (ih.2.1 a ha),
        fun a ha b hb => KK_cone.smul zero_le_two (ih.2.2 a ha b hb)⟩
    --> hi : i = x;  hj : ¬j = x
    · rw [hi]; /-> ⊢ Q (ww x j * M) -/ exact step ih hj
    --> hi : ¬i = x;  hj : j = x
    · rw [hj, show ww i x = ww x i by ext p; simp [ww, mul_comm]]; /-> ⊢ Q (ww x i * M) -/ exact step ih hi
    --> hi : ¬i = x;  hj : ¬j = x
    · exact ⟨out hi hj ih.1, fun a ha => by rw [mul_left_comm]; /-> a : W;  ha : a ≠ x  ⊢ KK ((TF.TT x) (ww i j * (ww x a * M))) -/ exact out hi hj (ih.2.1 a ha),
        fun a ha b hb => by rw [mul_left_comm]; /-> a : W;  ha : a ≠ x;  b : W;  hb : b ≠ x  ⊢ KK ((TF.TT x) (ww i j * (ww x a * ww x b * M))) -/ exact out hi hj (ih.2.2 a ha b hb)⟩

def tw (σ τ : W → Bool) : W → Bool := fun i => σ i == τ i
lemma tw_tw (σ : W → Bool) : (tw σ).Involutive := fun τ => by ext i; /-> i : W  ⊢ tw σ (tw σ τ) i = τ i -/ simp [tw]
lemma Z_tw (i : W) (σ τ) : Z i (tw σ τ) = Z i σ * Z i τ := by
  unfold Z tw; /-> ⊢ (if (σ i == τ i) = true then 1 else -1) = (if σ i = true then 1 else -1) * if τ i = true then 1 else -1 -/ cases σ i <;> cases τ i <;> simp
lemma ZS_tw (A : Finset W) (σ τ) : ZS A (tw σ τ) = ZS A σ * ZS A τ := by
  simp [ZS, Z_tw, prod_mul_distrib]
def JJ (F u : Fn W) : R2 W →ₗ[ℝ] ℝ where
  toFun Φ := (∑ σ, ∑ τ, Φ (σ, tw σ τ) * F σ * u τ) / Fintype.card (W → Bool) / Fintype.card (W → Bool)
  map_add' _ _ := by simp only [Pi.add_apply, add_mul, sum_add_distrib, add_div]
  map_smul' _ _ := by simp only [Pi.smul_apply, smul_eq_mul, mul_assoc, ← mul_sum, mul_div_assoc, RingHom.id_apply]
lemma JJ_apply (F u : Fn W) (Φ) : JJ F u Φ =
    (∑ σ, ∑ τ, Φ (σ, tw σ τ) * F σ * u τ) / Fintype.card (W → Bool) / Fintype.card (W → Bool) := rfl
def Adm (R : List (W × W)) (τ : W → Bool) : Prop := ∀ e ∈ R, τ e.1 = τ e.2
open Classical in
lemma Gen.form {M : R2 W} (h : Gen M) (D : Finset W) : (∀ u, JJ (ZS D) u M = 0) ∨ ∃ (R : List (W × W)) (c : ℝ), 0 ≤ c ∧
    (∀ τ, Adm R τ → ZS D τ = 1) ∧ ∀ u, JJ (ZS D) u M = c * ∑ τ, if Adm R τ then u τ else 0 := by
  obtain ⟨R, B, c, hc, h1, h2⟩ : ∃ (R : List (W × W)) (B : Finset W) (c : ℝ), 0 ≤ c ∧ (∀ τ, Adm R τ → ZS B τ = 1) ∧
      ∀ σ τ, M (σ, tw σ τ) = if Adm R τ then c * ZS B σ else 0 := by
    induction h with
    --> ⊢ ∃ R B c, 0 ≤ c ∧ … ∧ ∀ (σ τ : W → Bool), 1 (σ, tw σ τ) = if Adm R τ then c * ZS B σ else 0
    | one => exact ⟨[], ∅, 1, by simp [Adm]⟩
    | mul i j _ ih =>
      --> i j : W;  a✝ : Gen M✝
      --> ih : ∃ R B c, 0 ≤ c ∧ (∀ (τ : W → Bool), Adm R τ → ZS B τ = 1) ∧ ∀ (σ τ : W → Bool), M✝ (σ, tw σ τ) = if Adm R τ then c * ZS B σ else 0
      --> ⊢ ∃ R B c, 0 ≤ c ∧ … ∧ ∀ (σ τ : W → Bool), (ww i j * M✝) (σ, tw σ τ) = if Adm R τ then c * ZS B σ else 0
      obtain ⟨R, B, c, hc, h1, h2⟩ := ih
      --> R : List (W × W);  B : Finset W;  c : ℝ;  hc : 0 ≤ c;  h1 : ∀ (τ : W → Bool), Adm R τ → ZS B τ = 1
      --> h2 : ∀ (σ τ : W → Bool), M✝ (σ, tw σ τ) = if Adm R τ then c * ZS B σ else 0
      obtain ⟨B', hB⟩ : ∃ B', ZS B' = Z i * Z j * ZS B := ⟨_, by rw [← ZS_single, ← ZS_single, ZS_mul, ZS_mul]⟩
      have ad (τ) : Adm ((i, j) :: R) τ ↔ τ i = τ j ∧ Adm R τ := List.forall_mem_cons
      have zz (τ) : Z i τ * Z j τ = if τ i = τ j then 1 else -1 := by unfold Z; /-> ⊢ ((if τ i = true then 1 else -1) * if τ j = true then 1 else -1) = if τ i = τ j then 1 else -1 -/ cases τ i <;> cases τ j <;> simp
      refine ⟨(i, j) :: R, B', 2 * c, by positivity, fun τ h => ?_, fun σ τ => ?_⟩
      --> τ : W → Bool;  h : Adm ((i, j) :: R) τ  ⊢ ZS B' τ = 1
      · rw [ad] at h; /-> h : τ i = τ j ∧ Adm R τ -/ simp [hB, zz, h.1, h1 τ h.2]
      --> σ τ : W → Bool  ⊢ (ww i j * M✝) (σ, tw σ τ) = if Adm ((i, j) :: R) τ then 2 * c * ZS B' σ else 0
      · have : ww i j (σ, tw σ τ) = Z i σ * Z j σ * (1 + Z i τ * Z j τ) := by simp only [ww, Z_tw]; /-> ⊢ Z i σ * Z j σ + Z i σ * Z i τ * (Z j σ * Z j τ) = Z i σ * Z j σ * (1 + Z i τ * Z j τ) -/ ring
        rw [zz τ] at this
        --> this : ww i j (σ, tw σ τ) = Z i σ * Z j σ * (1 + if τ i = τ j then 1 else -1)
        by_cases a : τ i = τ j <;> by_cases b : Adm R τ <;> simp [this, h2, ad, a, b, hB]; /-> a : τ i = τ j;  b : Adm R τ  ⊢ Z i σ * Z j σ * (1 + 1) * (c * ZS B σ) = 2 * c * (Z i σ * Z j σ * ZS B σ) -/ ring
  have this (u) : JJ (ZS D) u M = co D (ZS B) * (c / Fintype.card (W → Bool)) * ∑ τ, if Adm R τ then u τ else 0 := by
    rw [JJ_apply, co_apply, Ex_apply, sum_div, sum_div, sum_div, sum_mul, sum_mul]
    --> ⊢ ∑ i, (∑ τ, M (i, tw i τ) * ZS D i * u τ) / ↑(Fintype.card (W → Bool)) / ↑(Fintype.card (W → Bool)) = ∑ i, (ZS B * ZS D) i / ↑(Fintype.card (W → Bool)) * (c / ↑(Fintype.card (W → Bool))) * ∑ τ, if Adm R τ then u τ else 0
    refine sum_congr rfl fun σ _ => ?_
    --> σ : W → Bool;  x✝ : σ ∈ univ
    --> ⊢ (∑ τ, M (σ, tw σ τ) * ZS D σ * u τ) / ↑(Fintype.card (W → Bool)) / ↑(Fintype.card (W → Bool)) = (ZS B * ZS D) σ / ↑(Fintype.card (W → Bool)) * (c / ↑(Fintype.card (W → Bool))) * ∑ τ, if Adm R τ then u τ else 0
    rw [sum_div, sum_div, mul_sum]
    --> ⊢ ∑ i, M (σ, tw σ i) * ZS D σ * u i / ↑(Fintype.card (W → Bool)) / ↑(Fintype.card (W → Bool)) = ∑ i, … * if Adm R i then u i else 0
    refine sum_congr rfl fun τ _ => ?_
    --> τ : W → Bool;  x✝ : τ ∈ univ
    --> ⊢ M (σ, tw σ τ) * ZS D σ * u τ / ↑(Fintype.card (W → Bool)) / ↑(Fintype.card (W → Bool)) = … * if Adm R τ then u τ else 0
    rw [h2, Pi.mul_apply]; /-> ⊢ (if Adm R τ then c * ZS B σ else 0) * ZS D σ * u τ / ↑(Fintype.card (W → Bool)) / ↑(Fintype.card (W → Bool)) = ZS B σ * ZS D σ / ↑(Fintype.card (W → Bool)) * (c / ↑(Fintype.card (W → Bool))) * if Adm R τ then u τ else 0 -/ split_ifs <;> ring
  by_cases e : B = D
  --> e : B = D
  · exact .inr ⟨R, _, mul_nonneg (PD_ZS _ _) (by positivity), e ▸ h1, this⟩
  --> e : ¬B = D
  · exact .inl fun u => by simp [this, co_ZS, e]
lemma KK.griffiths {Φ : R2 W} (h : KK Φ) (D A : Finset W) : JJ (ZS D) (ZS A) Φ ≤ JJ (ZS D) 1 Φ := by
  refine sub_nonneg.1 (h (JJ (ZS D) 1 - JJ (ZS D) (ZS A)) fun M hM => ?_)
  --> M : R2 W;  hM : Gen M  ⊢ 0 ≤ (JJ (ZS D) 1 - JJ (ZS D) (ZS A)) M
  rw [LinearMap.sub_apply, sub_nonneg]
  --> ⊢ (JJ (ZS D) (ZS A)) M ≤ (JJ (ZS D) 1) M
  rcases hM.form D with h | ⟨R, c, hc, -, h⟩ <;> rw [h, h]
  --> R : List (W × W);  c : ℝ;  hc : 0 ≤ c
  --> h : ∀ (u : Fn W), (JJ (ZS D) u) M = c * ∑ τ, if Adm R τ then u τ else 0
  --> ⊢ (c * ∑ τ, if Adm R τ then ZS A τ else 0) ≤ c * ∑ τ, if Adm R τ then 1 τ else 0
  gcongr with τ; split_ifs
  --> τ : W → Bool;  a✝ : τ ∈ univ;  h✝ : Adm R τ  ⊢ ZS A τ ≤ 1 τ
  exacts [(le_abs_self _).trans (abs_ZS A τ).le, le_rfl]
lemma KK.wick {Φ : R2 W} (h : KK Φ) {D : Finset W} {x : W} (hx : x ∉ D) :
    JJ (Z x * ZS D) 1 Φ ≤ ∑ y ∈ D, JJ (Z x * ZS D) (Z x * Z y) Φ := by
  classical
  have e : Z x * ZS D = ZS (insert x D) := (prod_insert hx).symm
  rw [e, ← LinearMap.sum_apply, ← sub_nonneg, ← LinearMap.sub_apply]
  --> ⊢ 0 ≤ (∑ d ∈ D, JJ (ZS (insert x D)) (Z x * Z d) - JJ (ZS (insert x D)) 1) Φ
  refine h _ fun M hM => ?_
  --> M : R2 W;  hM : Gen M  ⊢ 0 ≤ (∑ d ∈ D, JJ (ZS (insert x D)) (Z x * Z d) - JJ (ZS (insert x D)) 1) M
  rw [LinearMap.sub_apply, sub_nonneg, LinearMap.sum_apply]
  --> ⊢ (JJ (ZS (insert x D)) 1) M ≤ ∑ d ∈ D, (JJ (ZS (insert x D)) (Z x * Z d)) M
  rcases hM.form (insert x D) with h | ⟨R, c, hc, h1, h⟩
  --> h : ∀ (u : Fn W), (JJ (ZS (insert x D)) u) M = 0
  · simp [h]
  --> R : List (W × W);  c : ℝ;  hc : 0 ≤ c;  h1 : ∀ (τ : W → Bool), Adm R τ → ZS (insert x D) τ = 1
  --> h : ∀ (u : Fn W), (JJ (ZS (insert x D)) u) M = c * ∑ τ, if Adm R τ then u τ else 0
  simp only [h, ← mul_sum]; gcongr
  --> ⊢ (∑ τ, if Adm R τ then 1 τ else 0) ≤ ∑ i ∈ D, ∑ τ, if Adm R τ then (Z x * Z i) τ else 0
  have zz (y τ) : Z x τ * Z y τ = if τ x = τ y then 1 else -1 := by unfold Z; /-> ⊢ ((if τ x = true then 1 else -1) * if τ y = true then 1 else -1) = if τ x = τ y then 1 else -1 -/ cases τ x <;> cases τ y <;> simp
  let C (y : W) := ∀ τ, Adm R τ → τ x = τ y
  have hC (y) (hy : C y) : (∑ τ, if Adm R τ then (Z x * Z y) τ else 0) = ∑ τ, if Adm R τ then (1 : Fn W) τ else 0 :=
    sum_congr rfl fun τ _ => by split_ifs with a; simp [zz, hy τ a]; /-> y : W;  hy : C y;  τ : W → Bool;  x✝ : τ ∈ univ;  a : ¬Adm R τ  ⊢ 0 = 0 -/ rfl
  obtain ⟨y, hy, hCy⟩ : ∃ y ∈ D, C y := by
    by_contra! no
    --> no : ∀ y ∈ D, ¬C y  ⊢ False
    have := h1 (fun y => decide (¬C y)) fun p hp => by
      --> p : W × W;  hp : p ∈ R  ⊢ (fun y => decide ¬C y) p.1 = (fun y => decide ¬C y) p.2
      simp only [decide_eq_decide, not_iff_not]; /-> ⊢ C p.1 ↔ C p.2 -/ exact forall₂_congr fun τ a => by rw [a p hp]
    --> this : (ZS (insert x D) fun y => decide ¬C y) = 1
    rw [← e, Pi.mul_apply, ZS, Finset.prod_apply, prod_eq_one fun y hy => by simp [Z, no y hy]] at this
    --> this : (Z x fun y => decide ¬C y) * 1 = 1
    have cx : C x := fun _ _ => rfl
    simp [Z, cx] at this; /-> this : -1 = 1 -/ norm_num at this
  rw [← hC y hCy]
  --> ⊢ (∑ τ, if Adm R τ then (Z x * Z y) τ else 0) ≤ ∑ i ∈ D, ∑ τ, if Adm R τ then (Z x * Z i) τ else 0
  refine single_le_sum (f := fun y => ∑ τ, if Adm R τ then (Z x * Z y) τ else 0) (fun y _ => ?_) hy
  --> hy : y✝ ∈ D;  hCy : C y✝  ⊢ 0 ≤ ∑ τ, if Adm R τ then (Z x * Z y) τ else 0
  by_cases hy : C y
  --> hy : C y
  · rw [hC y hy]; /-> ⊢ 0 ≤ ∑ τ, if Adm R τ then 1 τ else 0 -/ exact sum_nonneg fun τ _ => by split_ifs <;> simp
  --> hy : ¬C y
  obtain ⟨σ, a, b⟩ : ∃ σ, Adm R σ ∧ σ x ≠ σ y := by simpa [C] using hy
  have ad (τ) : Adm R (tw σ τ) ↔ Adm R τ := forall₂_congr fun p hp => by
    --> τ : W → Bool;  p : W × W;  hp : p ∈ R  ⊢ tw σ τ p.1 = tw σ τ p.2 ↔ τ p.1 = τ p.2
    simp only [tw, a p hp]; /-> ⊢ (σ p.2 == τ p.1) = (σ p.2 == τ p.2) ↔ τ p.1 = τ p.2 -/ cases σ p.2 <;> simp
  have := (tw_tw σ).bijective.sum_comp fun τ => if Adm R τ then (Z x * Z y) τ else 0
  --> this : (∑ i, if Adm R (tw σ i) then (Z x * Z y) (tw σ i) else 0) = ∑ i, if Adm R i then (Z x * Z y) i else 0
  rw [sum_congr rfl (g := fun τ => -if Adm R τ then (Z x * Z y) τ else 0), sum_neg_distrib] at this
  --> this : (-∑ x_1, if Adm R x_1 then (Z x * Z y) x_1 else 0) = ∑ i, if Adm R i then (Z x * Z y) i else 0
  · linarith
  --> ⊢ ∀ x_1 ∈ univ, (if Adm R (tw σ x_1) then (Z x * Z y) (tw σ x_1) else 0) = -if Adm R x_1 then (Z x * Z y) x_1 else 0
  intro τ _
  --> τ : W → Bool;  a✝ : τ ∈ univ
  --> ⊢ (if Adm R (tw σ τ) then (Z x * Z y) (tw σ τ) else 0) = -if Adm R τ then (Z x * Z y) τ else 0
  simp only [ad, Pi.mul_apply, Z_tw]; rw [mul_mul_mul_comm, zz y σ, if_neg b]; /-> ⊢ (if Adm R τ then -1 * (Z x τ * Z y τ) else 0) = -if Adm R τ then Z x τ * Z y τ else 0 -/ split_ifs <;> simp
def tens (a b : Fn W) : R2 W := fun p => a p.1 * b p.2
lemma tens_mul (a b c d : Fn W) : tens a b * tens c d = tens (a * c) (b * d) := by ext p; simp [tens]; /-> p : (W → Bool) × (W → Bool)  ⊢ a p.1 * b p.2 * (c p.1 * d p.2) = a p.1 * c p.1 * (b p.2 * d p.2) -/ ring
lemma JJ_tens (F a b : Fn W) (A : Finset W) : JJ F (ZS A) (tens a b) = Ex (a * (F * ZS A)) * Ex (b * ZS A) := by
  rw [JJ_apply, Ex_apply, Ex_apply, div_mul_div_comm, div_div, sum_mul_sum]
  --> ⊢ (∑ σ, ∑ τ, tens a b (σ, tw σ τ) * F σ * ZS A τ) / (↑(Fintype.card (W → Bool)) * ↑(Fintype.card (W → Bool))) = (∑ i, ∑ j, (a * (F * ZS A)) i * (b * ZS A) j) / (↑(Fintype.card (W → Bool)) * ↑(Fintype.card (W → Bool)))
  congr 1; refine sum_congr rfl fun σ _ => Fintype.sum_bijective _ (tw_tw σ).bijective _ _ fun τ => ?_
  --> σ : W → Bool;  x✝ : σ ∈ univ;  τ : W → Bool
  --> ⊢ tens a b (σ, tw σ τ) * F σ * ZS A τ = (a * (F * ZS A)) σ * (b * ZS A) (tw σ τ)
  have : ZS A σ * ZS A σ = 1 := congrFun (ZS_mul_self A) σ
  simp only [tens, Pi.mul_apply, ZS_tw]; /-> ⊢ a σ * b (tw σ τ) * F σ * ZS A τ = a σ * (F σ * ZS A σ) * (b (tw σ τ) * (ZS A σ * ZS A τ)) -/ linear_combination -(a σ * b (tw σ τ) * F σ * ZS A τ) * this
lemma JJ_tens1 (F a b : Fn W) : JJ F 1 (tens a b) = Ex (a * F) * Ex b := by simpa using JJ_tens F a b ∅
lemma JJ_tens2 (F a b : Fn W) (x y) : JJ F (Z x * Z y) (tens a b) = Ex (a * (F * (Z x * Z y))) * Ex (b * (Z x * Z y)) := by
  simpa [← ZS_mul] using JJ_tens F a b (symmDiff {x} {y})
end Replicas

variable {V : Type} [Fintype V] [DecidableEq V]
def up : Fn V →ₐ[ℝ] Fn (V ⊕ Bool) := pull (· ∘ Sum.inl)
/-- A function of the spins, times powers of two ghost spins. -/
def gh (i j : ℕ) (a : Fn V) : Fn (V ⊕ Bool) := Z (.inr true) ^ i * Z (.inr false) ^ j * up a
lemma gh_mul (i j k l) (a b : Fn V) : gh i j a * gh k l b = gh (i + k) (j + l) (a * b) := by
  simp only [gh, map_mul]; /-> ⊢ Z (Sum.inr true) ^ i * Z (Sum.inr false) ^ j * up a * (Z (Sum.inr true) ^ k * Z (Sum.inr false) ^ l * up b) = Z (Sum.inr true) ^ (i + k) * Z (Sum.inr false) ^ (j + l) * (up a * up b) -/ ring
lemma Ex_gh (i j) (a : Fn V) : Ex (gh i j a) = (1 + (-1) ^ i) * (1 + (-1) ^ j) / 4 * Ex a := by
  rw [Ex_apply, Ex_apply, ← (Equiv.sumArrowEquivProdArrow V Bool Bool).symm.sum_comp, Fintype.sum_prod_type]
  --> ⊢ (∑ x, ∑ y, gh i j a ((Equiv.sumArrowEquivProdArrow V Bool Bool).symm (x, y))) / ↑(Fintype.card (V ⊕ Bool → Bool)) = (1 + (-1) ^ i) * (1 + (-1) ^ j) / 4 * ((∑ σ, a σ) / ↑(Fintype.card (V → Bool)))
  rw [sum_congr rfl (g := fun σ => (1 + (-1) ^ i) * (1 + (-1) ^ j) * a σ), ← mul_sum]
  --> ⊢ ((1 + (-1) ^ i) * (1 + (-1) ^ j) * ∑ i, a i) / ↑(Fintype.card (V ⊕ Bool → Bool)) = …
  · simp [pow_add]; /-> ⊢ … / (2 ^ Fintype.card V * 4) = (1 + (-1) ^ i) * (1 + (-1) ^ j) / 4 * ((∑ i, a i) / 2 ^ Fintype.card V) -/ ring
  --> ⊢ ∀ x ∈ univ, … = (1 + (-1) ^ i) * (1 + (-1) ^ j) * a x
  intro σ _
  --> σ : V → Bool;  a✝ : σ ∈ univ
  --> ⊢ ∑ y, gh i j a ((Equiv.sumArrowEquivProdArrow V Bool Bool).symm (σ, y)) = (1 + (-1) ^ i) * (1 + (-1) ^ j) * a σ
  rw [← (Equiv.boolArrowEquivProd Bool).symm.sum_comp, Fintype.sum_prod_type]
  --> ⊢ ∑ x, ∑ y, gh i j a (… (σ, (Equiv.boolArrowEquivProd Bool).symm (x, y))) = …
  simp [gh, up, pull_apply, Z, Equiv.sumArrowEquivProdArrow]; /-> ⊢ a σ + (-1) ^ i * a σ + ((-1) ^ j * a σ + (-1) ^ i * (-1) ^ j * a σ) = (1 + (-1) ^ i) * (1 + (-1) ^ j) * a σ -/ ring
lemma gh_flip (i j) (a : Fn V) (x : V) (σ) : gh i j a (flipAt (.inl x) σ) = gh i j (fl x a) σ := by
  simp only [gh, Pi.mul_apply, Pi.pow_apply, Z_flip, reduceCtorEq, if_false, up, pull_apply, fl_apply]
  --> ⊢ Z (Sum.inr true) σ ^ i * Z (Sum.inr false) σ ^ j * a (flipAt (Sum.inl x) σ ∘ Sum.inl) = Z (Sum.inr true) σ ^ i * Z (Sum.inr false) σ ^ j * a (flipAt x (σ ∘ Sum.inl))
  simp [flipAt]
lemma Z_inl (x : V) : Z (.inl x : V ⊕ Bool) = gh 0 0 (Z x) := by simp [gh]; /-> ⊢ Z (Sum.inl x) = up (Z x) -/ rfl
lemma Z_g1 : Z (.inr true : V ⊕ Bool) = gh 1 0 1 := by simp [gh]
lemma Z_g2 : Z (.inr false : V ⊕ Bool) = gh 0 1 1 := by simp [gh]
lemma ZS_inl (A : Finset V) : ZS (A.map (Function.Embedding.inl (β := Bool))) = gh 0 0 (ZS A) := by
  simp [gh, ZS, map_prod]; /-> ⊢ ∏ x ∈ A, Z (Sum.inl x) = ∏ x ∈ A, up (Z x) -/ rfl

variable {d : ℕ} (nb : V → Fin d → V) (h : ℝ)
def Pot : Fn V := ∑ x, ∑ k, Z x * Z (nb x k)
def Hm : Fn V →ₗ[ℝ] Fn V := -LinearMap.mulLeft ℝ (Pot nb) - h • ∑ x, (fl x).toLinearMap
lemma Hm_apply (F : Fn V) : Hm nb h F = -(Pot nb * F) - h • ∑ x, fl x F := by simp [Hm]
lemma Hm_symm (a b : Fn V) : Ex (Hm nb h a * b) = Ex (a * Hm nb h b) := by
  have this (x) : Ex (fl x a * b) = Ex (a * fl x b) := by rw [← Ex_fl x, map_mul, fl_fl]
  simp only [Hm_apply, sub_mul, mul_sub, map_sub, smul_mul_assoc, mul_smul_comm, map_smul, sum_mul, mul_sum, map_sum, this]
  --> ⊢ Ex (-(Pot nb * a) * b) - h • ∑ x, Ex (a * (fl x) b) = Ex (a * -(Pot nb * b)) - h • ∑ x, Ex (a * (fl x) b)
  congr 2; /-> ⊢ -(Pot nb * a) * b = a * -(Pot nb * b) -/ ring
variable {nb h}
lemma Lead.pd (hh : 0 ≤ h) {E v w} (l : Lead (Hm nb h) E v w) (hv : PD v) : PD w := fun A =>
  l.pos PD hv (h * Fintype.card V) (fun c hc u hu => by
    --> ⊢ PD (c • u - (Hm nb h) u)
    have : c • u - Hm nb h u = (c - h * Fintype.card V) • u + Pot nb * u + h • ∑ x, (fl x u + u) := by
      ext σ; simp [Hm_apply, sum_add_distrib]; /-> σ : V → Bool  ⊢ c * u σ - (-(Pot nb σ * u σ) - h * ∑ c, (fl c) u σ) = (c - h * ↑(Fintype.card V)) * u σ + Pot nb σ * u σ + (h * ∑ c, (fl c) u σ + h * (↑(Fintype.card V) * u σ)) -/ ring
    rw [this]
    --> ⊢ PD ((c - h * ↑(Fintype.card V)) • u + Pot nb * u + h • ∑ x, ((fl x) u + u))
    refine PD_cone.add (PD_cone.add (PD_cone.smul (by linarith) hu) (PD_cone.mul (PD_cone.sum fun _ _ => PD_cone.sum fun _ _ =>
      PD_cone.mul (PD_Z _) (PD_Z _)) hu)) (PD_cone.smul hh (PD_cone.sum fun x _ B => ?_))
    --> x : V;  x✝ : x ∈ univ;  B : Finset V  ⊢ 0 ≤ (co B) ((fl x) u + u)
    rw [map_add, co_fl]; split_ifs <;> linarith [hu B]) (co A) fun u hu => hu A
def BB (i j : ℕ) : Fn V →ₗ[ℝ] Fn V →ₗ[ℝ] R2 (V ⊕ Bool) :=
  LinearMap.mk₂ ℝ (fun a b => tens (gh i j a) (gh 0 0 b) + tens (gh 0 0 b) (gh i j a))
    (by intros; ext; simp [tens, gh]; ring) (by intros; ext; simp [tens, gh]; /-> m✝ n✝ : Fn V;  x✝ : (V ⊕ Bool → Bool) × (V ⊕ Bool → Bool)  ⊢ c✝ * (Z (Sum.inr true) x✝.1 ^ i * Z (Sum.inr false) x✝.1 ^ j * up m✝ x✝.1) * up n✝ x✝.2 + up n✝ x✝.1 * (c✝ * (Z (Sum.inr true) x✝.2 ^ i * Z (Sum.inr false) x✝.2 ^ j * up m✝ x✝.2)) = c✝ * (Z (Sum.inr true) x✝.1 ^ i * Z (Sum.inr false) x✝.1 ^ j * up m✝ x✝.1 * up n✝ x✝.2 + up n✝ x✝.1 * (Z (Sum.inr true) x✝.2 ^ i * Z (Sum.inr false) x✝.2 ^ j * up m✝ x✝.2)) -/ ring)
    (by intros; ext; simp [tens, gh]; ring) (by intros; ext; simp [tens, gh]; /-> m✝ n✝ : Fn V;  x✝ : (V ⊕ Bool → Bool) × (V ⊕ Bool → Bool)  ⊢ Z (Sum.inr true) x✝.1 ^ i * Z (Sum.inr false) x✝.1 ^ j * up m✝ x✝.1 * (c✝ * up n✝ x✝.2) + c✝ * up n✝ x✝.1 * (Z (Sum.inr true) x✝.2 ^ i * Z (Sum.inr false) x✝.2 ^ j * up m✝ x✝.2) = c✝ * (Z (Sum.inr true) x✝.1 ^ i * Z (Sum.inr false) x✝.1 ^ j * up m✝ x✝.1 * up n✝ x✝.2 + up n✝ x✝.1 * (Z (Sum.inr true) x✝.2 ^ i * Z (Sum.inr false) x✝.2 ^ j * up m✝ x✝.2)) -/ ring)
lemma BB_apply (i j) (a b : Fn V) : BB i j a b = tens (gh i j a) (gh 0 0 b) + tens (gh 0 0 b) (gh i j a) := rfl
lemma Lead.kk (hh : 0 ≤ h) {E E' v w v' w' i j} (l : Lead (Hm nb h) E v w) (l' : Lead (Hm nb h) E' v' w')
    (hv : KK (BB i j v v')) : KK (BB i j w w') := by
  let P : R2 (V ⊕ Bool) := ∑ x, ∑ k, ww (.inl x) (.inl (nb x k))
  have hP (p) : P p = Pot nb (p.1 ∘ .inl) + Pot nb (p.2 ∘ .inl) := by
    simp only [P, Pot, Finset.sum_apply, ← sum_add_distrib]; /-> ⊢ ∑ x, ∑ c, ww (Sum.inl x) (Sum.inl (nb x c)) p = ∑ x, ∑ x_1, ((Z x * Z (nb x x_1)) (p.1 ∘ Sum.inl) + (Z x * Z (nb x x_1)) (p.2 ∘ Sum.inl)) -/ rfl
  let H2 : R2 (V ⊕ Bool) →ₗ[ℝ] R2 (V ⊕ Bool) :=
    (2 * h * Fintype.card V) • LinearMap.id - LinearMap.mulLeft ℝ P - h • ∑ x : V, TT (.inl x)
  have H2a (u) : H2 u = (2 * h * Fintype.card V) • u - P * u - h • ∑ x : V, TT (.inl x) u := by simp [H2]
  have := l.bilin (H' := H2) l' (BB i j) fun a b => by
    --> a b : Fn V  ⊢ H2 (((BB i j) a) b) = ((BB i j) ((Hm nb h) a)) b + ((BB i j) a) ((Hm nb h) b)
    ext p
    --> p : (V ⊕ Bool → Bool) × (V ⊕ Bool → Bool)
    --> ⊢ H2 (((BB i j) a) b) p = (((BB i j) ((Hm nb h) a)) b + ((BB i j) a) ((Hm nb h) b)) p
    simp only [H2a, BB_apply, Pi.sub_apply, Pi.add_apply, Pi.smul_apply, Pi.mul_apply, Finset.sum_apply, TT_apply, tens, gh_flip, hP]
    simp only [gh, up, pull_apply, Hm_apply, Pi.sub_apply, Pi.neg_apply, Pi.smul_apply, Pi.mul_apply, Finset.sum_apply,
      sum_add_distrib, ← sum_mul, ← mul_sum, smul_eq_mul, sum_const, card_univ, nsmul_eq_mul]
    ring
  --> this : Lead H2 (E + E') (((BB i j) v) v') (((BB i j) w) w')
  refine fun Λ hΛ => this.pos KK hv (2 * h * Fintype.card V) (fun c hc u hu => ?_) Λ fun u hu => hu Λ hΛ
  --> Λ : R2 (V ⊕ Bool) →ₗ[ℝ] ℝ;  hΛ : ∀ (M : R2 (V ⊕ Bool)), Gen M → 0 ≤ Λ M;  c : ℝ
  --> hc : 2 * h * ↑(Fintype.card V) ≤ c;  u : R2 (V ⊕ Bool);  hu : KK u  ⊢ KK (c • u - H2 u)
  rw [show c • u - H2 u = (c - 2 * h * Fintype.card V) • u + P * u + h • ∑ x : V, TT (.inl x) u by rw [H2a, sub_smul]; /-> ⊢ c • u - ((2 * h * ↑(Fintype.card V)) • u - P * u - h • ∑ x, (TT (Sum.inl x)) u) = c • u - (2 * h * ↑(Fintype.card V)) • u + P * u + h • ∑ x, (TT (Sum.inl x)) u -/ abel]
  --> ⊢ KK ((c - 2 * h * ↑(Fintype.card V)) • u + P * u + h • ∑ x, (TT (Sum.inl x)) u)
  exact KK_cone.add (KK_cone.add (KK_cone.smul (by linarith) hu) (KK_cone.mul (KK_cone.sum fun _ _ => KK_cone.sum fun _ _ =>
    KK_ww _ _) hu)) (KK_cone.smul hh (KK_cone.sum fun x _ => hu.TT _))

structure Gauss (ψ φ : Fn V) : Prop where
  w0 : ∀ A x, x ∉ A → Ex (ψ * ψ * (Z x * ZS A)) ≤ ∑ y ∈ A, Ex (ψ * ψ * (Z x * Z y)) * Ex (ψ * ψ * (ZS A * Z y))
  w1 : ∀ A, Ex (φ * ψ * ZS A) ≤ ∑ y ∈ A, Ex (φ * ψ * Z y) * Ex (ψ * ψ * (ZS A * Z y))
  w2 : ∀ A, Ex (φ * φ * ZS A) ≤ Ex (ψ * ψ * ZS A) + ∑ y ∈ A, Ex (φ * ψ * Z y) * Ex (φ * ψ * (ZS A * Z y))
  gks : ∀ A, Ex (ψ * ψ * ZS A) ≤ Ex (φ * φ * ZS A)
theorem gauss (hh : 0 ≤ h) {E E' a b : ℝ} {ψ φ : Fn V} (ha : 0 ≤ a) (hb : 0 ≤ b) (l : Lead (Hm nb h) E (a • 1) ψ)
    (l' : Lead (Hm nb h) E' (b • ∑ x, Z x * ψ) φ) (n : Ex (ψ * ψ) = 1) (n' : Ex (φ * φ) = 1) : Gauss ψ φ := by
  have k0 : KK (tens (gh 0 0 ψ) (gh 0 0 ψ)) := by
    convert KK_cone.smul (c := 1 / 2) (by norm_num) (l.kk (i := 0) (j := 0) hh l ?_) using 1
    --> ⊢ tens (gh 0 0 ψ) (gh 0 0 ψ) = (1 / 2) • ((BB 0 0) ψ) ψ
    · rw [BB_apply]; /-> ⊢ tens (gh 0 0 ψ) (gh 0 0 ψ) = (1 / 2) • (tens (gh 0 0 ψ) (gh 0 0 ψ) + tens (gh 0 0 ψ) (gh 0 0 ψ)) -/ module
    --> ⊢ KK (((BB 0 0) (a • 1)) (a • 1))
    · convert KK_cone.smul (c := 2 * a * a) (by positivity) (KK_cone (W := V ⊕ Bool)).one using 1
      --> ⊢ ((BB 0 0) (a • 1)) (a • 1) = (2 * a * a) • 1
      ext; simp [BB_apply, tens, gh]; /-> x✝ : (V ⊕ Bool → Bool) × (V ⊕ Bool → Bool)  ⊢ a * (a + a) = 2 * a * a -/ ring
  have k1 (i j g) (e : Z (.inr g : V ⊕ Bool) = gh i j 1) : KK (BB i j φ ψ) := by
    refine l'.kk hh (v' := ψ) ⟨l.1, by simp⟩ ?_
    --> ⊢ KK (((BB i j) (b • ∑ x, Z x * ψ)) ψ)
    simp only [map_smul, map_sum, LinearMap.smul_apply, LinearMap.sum_apply]
    --> ⊢ KK (b • ∑ d, ((BB i j) (Z d * ψ)) ψ)
    refine KK_cone.smul hb (KK_cone.sum fun x _ => ?_)
    --> x : V;  x✝ : x ∈ univ  ⊢ KK (((BB i j) (Z x * ψ)) ψ)
    convert KK_cone.mul (KK_ww (.inr g) (.inl x)) k0 using 1
    --> ⊢ ((BB i j) (Z x * ψ)) ψ = ww (Sum.inr g) (Sum.inl x) * tens (gh 0 0 ψ) (gh 0 0 ψ)
    ext p; simp only [BB_apply, ww, Pi.mul_apply, Z_inl]; rw [e]; simp [tens, gh]; /-> p : (V ⊕ Bool → Bool) × (V ⊕ Bool → Bool)  ⊢ Z (Sum.inr true) p.1 ^ i * Z (Sum.inr false) p.1 ^ j * (up (Z x) p.1 * up ψ p.1) * up ψ p.2 + up ψ p.1 * (Z (Sum.inr true) p.2 ^ i * Z (Sum.inr false) p.2 ^ j * (up (Z x) p.2 * up ψ p.2)) = (Z (Sum.inr true) p.1 ^ i * Z (Sum.inr false) p.1 ^ j * up (Z x) p.1 + Z (Sum.inr true) p.2 ^ i * Z (Sum.inr false) p.2 ^ j * up (Z x) p.2) * (up ψ p.1 * up ψ p.2) -/ ring
  have k2 := KK_cone.mul (k1 _ _ _ Z_g1) (k1 _ _ _ Z_g2)
  --> k2 : KK (((BB 1 0) φ) ψ * ((BB 0 1) φ) ψ)
  have ins (A : Finset V) : ZS (insert (.inr false) (A.map (Function.Embedding.inl (β := Bool)))) = gh 0 1 (ZS A) := by
    rw [ZS, prod_insert (by simp), ← ZS, ZS_inl, Z_g2, gh_mul, one_mul]
  refine ⟨fun A x hx => ?_, fun A => ?_, fun A => ?_, fun A => ?_⟩
  --> A : Finset V;  x : V;  hx : x ∉ A
  --> ⊢ Ex (ψ * ψ * (Z x * ZS A)) ≤ ∑ y ∈ A, Ex (ψ * ψ * (Z x * Z y)) * Ex (ψ * ψ * (ZS A * Z y))
  · have := (KK_cone.mul k0 k0).wick (D := A.map .inl) (x := .inl x) (by simpa)
    --> this : (JJ (Z (Sum.inl x) * ZS (map Function.Embedding.inl A)) 1) (tens (gh 0 0 ψ) (gh 0 0 ψ) * tens (gh 0 0 ψ) (gh 0 0 ψ)) ≤ ∑ y ∈ map Function.Embedding.inl A, (JJ (Z (Sum.inl x) * ZS (map Function.Embedding.inl A)) (Z (Sum.inl x) * Z y)) (tens (gh 0 0 ψ) (gh 0 0 ψ) * tens (gh 0 0 ψ) (gh 0 0 ψ))
    simp only [tens_mul, JJ_tens1, JJ_tens2, sum_map, Function.Embedding.inl_apply] at this
    --> this : Ex (gh 0 0 ψ * gh 0 0 ψ * …) * Ex (gh 0 0 ψ * gh 0 0 ψ) ≤ ∑ x_1 ∈ A, Ex (gh 0 0 ψ * gh 0 0 ψ * (Z (Sum.inl x) * ZS (map Function.Embedding.inl A) * (Z (Sum.inl x) * Z (Sum.inl x_1)))) * Ex (gh 0 0 ψ * gh 0 0 ψ * (Z (Sum.inl x) * Z (Sum.inl x_1)))
    have e (y) : Z x * ZS A * (Z x * Z y) = ZS A * Z y := by rw [mul_mul_mul_comm]; /-> ⊢ Z x * Z x * (ZS A * Z y) = ZS A * Z y -/ simp
    simp only [ZS_inl, Z_inl, gh_mul, Ex_gh, e] at this
    --> this : (1 + (-1) ^ (0 + 0 + (0 + 0))) * (1 + (-1) ^ (0 + 0 + (0 + 0))) / 4 * Ex (ψ * ψ * (Z x * ZS A)) * ((1 + (-1) ^ (0 + 0)) * (1 + (-1) ^ (0 + 0)) / 4 * Ex (ψ * ψ)) ≤ ∑ x_1 ∈ A, (1 + (-1) ^ (0 + 0 + (0 + 0 + (0 + 0)))) * (1 + (-1) ^ (0 + 0 + (0 + 0 + (0 + 0)))) / 4 * Ex (ψ * ψ * (ZS A * Z x_1)) * ((1 + (-1) ^ (0 + 0 + (0 + 0))) * (1 + (-1) ^ (0 + 0 + (0 + 0))) / 4 * Ex (ψ * ψ * (Z x * Z x_1)))
    norm_num [n] at this
    --> this : Ex (ψ * ψ * (Z x * ZS A)) ≤ ∑ x_1 ∈ A, Ex (ψ * ψ * (ZS A * Z x_1)) * Ex (ψ * ψ * (Z x * Z x_1))
    exact this.trans (sum_congr rfl fun _ _ => mul_comm _ _).le
  --> A : Finset V  ⊢ Ex (φ * ψ * ZS A) ≤ ∑ y ∈ A, Ex (φ * ψ * Z y) * Ex (ψ * ψ * (ZS A * Z y))
  · have := (KK_cone.mul (k1 _ _ _ Z_g1) k0).wick (D := A.map .inl) (x := .inr true) (by simp)
    --> this : (JJ (Z (Sum.inr true) * ZS (map Function.Embedding.inl A)) 1) (((BB 1 0) φ) ψ * tens (gh 0 0 ψ) (gh 0 0 ψ)) ≤ ∑ y ∈ map Function.Embedding.inl A, (JJ (Z (Sum.inr true) * ZS (map Function.Embedding.inl A)) (Z (Sum.inr true) * Z y)) (((BB 1 0) φ) ψ * tens (gh 0 0 ψ) (gh 0 0 ψ))
    simp only [BB_apply, add_mul, map_add, tens_mul, JJ_tens1, JJ_tens2, sum_map, Function.Embedding.inl_apply] at this
    simp only [ZS_inl, Z_inl, Z_g1, gh_mul, Ex_gh] at this
    norm_num [n] at this
    --> this : Ex (φ * ψ * ZS A) ≤ ∑ x ∈ A, Ex (ψ * ψ * (ZS A * Z x)) * Ex (φ * ψ * Z x)
    exact this.trans (sum_congr rfl fun _ _ => mul_comm _ _).le
  --> A : Finset V
  --> ⊢ Ex (φ * φ * ZS A) ≤ Ex (ψ * ψ * ZS A) + ∑ y ∈ A, Ex (φ * ψ * Z y) * Ex (φ * ψ * (ZS A * Z y))
  · have := k2.wick (D := insert (.inr false) (A.map .inl)) (x := .inr true) (by simp)
    --> this : (JJ (Z (Sum.inr true) * ZS (insert (Sum.inr false) (map Function.Embedding.inl A))) 1) (((BB 1 0) φ) ψ * ((BB 0 1) φ) ψ) ≤ ∑ y ∈ insert (Sum.inr false) (map Function.Embedding.inl A), (JJ (Z (Sum.inr true) * ZS (insert (Sum.inr false) (map Function.Embedding.inl A))) (Z (Sum.inr true) * Z y)) (((BB 1 0) φ) ψ * ((BB 0 1) φ) ψ)
    rw [sum_insert (by simp)] at this
    --> this : … ≤ (JJ … (Z (Sum.inr true) * Z (Sum.inr false))) (((BB 1 0) φ) ψ * ((BB 0 1) φ) ψ) + ∑ x ∈ map Function.Embedding.inl A, (JJ (Z (Sum.inr true) * ZS (insert (Sum.inr false) (map Function.Embedding.inl A))) (Z (Sum.inr true) * Z x)) (((BB 1 0) φ) ψ * ((BB 0 1) φ) ψ)
    simp only [BB_apply, add_mul, mul_add, map_add, tens_mul, JJ_tens1, JJ_tens2, sum_map, Function.Embedding.inl_apply] at this
    simp only [ins, Z_inl, Z_g1, Z_g2, gh_mul, Ex_gh] at this
    norm_num [n, n', mul_comm ψ φ] at this
    --> this : Ex (φ * φ * ZS A) ≤ Ex (ψ * ψ * ZS A) + ∑ x ∈ A, Ex (φ * ψ * (ZS A * Z x)) * Ex (φ * ψ * Z x)
    exact this.trans (add_le_add le_rfl (sum_congr rfl fun _ _ => mul_comm _ _).le)
  --> A : Finset V  ⊢ Ex (ψ * ψ * ZS A) ≤ Ex (φ * φ * ZS A)
  · have := k2.griffiths (symmDiff {.inr true} (insert (.inr false) (A.map .inl))) (symmDiff {.inr true} {.inr false})
    --> this : (JJ (ZS (symmDiff {Sum.inr true} (insert (Sum.inr false) (map Function.Embedding.inl A)))) (ZS (symmDiff {Sum.inr true} {Sum.inr false}))) (((BB 1 0) φ) ψ * ((BB 0 1) φ) ψ) ≤ (JJ (ZS (symmDiff {Sum.inr true} (insert (Sum.inr false) (map Function.Embedding.inl A)))) 1) (((BB 1 0) φ) ψ * ((BB 0 1) φ) ψ)
    simp only [← ZS_mul, ZS_single, BB_apply, add_mul, mul_add, map_add, tens_mul, JJ_tens1, JJ_tens2] at this
    simp only [ins, Z_inl, Z_g1, Z_g2, gh_mul, Ex_gh] at this
    norm_num [n, n'] at this
    --> this : Ex (ψ * ψ * ZS A) ≤ Ex (φ * φ * ZS A)
    exact this
end TF
end
/-! Lattice symmetries, the ground state, and the first excited state. -/
noncomputable section
namespace TF
open Finset
variable {V : Type} [Fintype V] [DecidableEq V]
def mv (f : V → V) : Fn V →ₐ[ℝ] Fn V := pull (· ∘ f)
@[simp] lemma mv_Z (f : V → V) (x : V) : mv f (Z x) = Z (f x) := rfl
lemma mv_mv (f g : V → V) (F : Fn V) : mv f (mv g F) = mv (fun y => f (g y)) F := rfl
lemma mv_ZS {f : V → V} (hf : f.Injective) (A : Finset V) : mv f (ZS A) = ZS (A.image f) := by
  rw [ZS, ZS, prod_image hf.injOn, map_prod]; /-> ⊢ ∏ x ∈ A, (mv f) (Z x) = ∏ x ∈ A, Z (f x) -/ rfl
lemma Ex_mv {f : V → V} (hf : f.Injective) (F : Fn V) : Ex (mv f F) = Ex F :=
  Ex_pull (Finite.injective_iff_bijective.1 hf).comp_right F
lemma mv_fl {f : V → V} (hf : f.Injective) (x : V) (F : Fn V) : mv f (fl x F) = fl (f x) (mv f F) := by
  ext σ; simp only [mv, pull_apply, fl_apply, flipAt, Function.update_comp_eq_of_injective _ hf]; /-> σ : V → Bool  ⊢ F (Function.update (σ ∘ f) x !(σ ∘ f) x) = F (Function.update (σ ∘ f) x !σ (f x)) -/ rfl
lemma sum_perm {M : Type} [AddCommMonoid M] {n : ℕ} {c : ℕ → ℕ} (h1 : ∀ j < n, c j < n)
    (h2 : ∀ i < n, ∀ j < n, c i = c j → i = j) (f : ℕ → M) : ∑ j ∈ range n, f (c j) = ∑ j ∈ range n, f j := by
  have inj : Set.InjOn c (range n) := fun i hi j hj => h2 i (by simpa using hi) j (by simpa using hj)
  rw [← sum_image inj, eq_of_subset_of_card_le (s := (range n).image c) (t := range n) (by simpa [image_subset_iff]) (card_image_of_injOn inj).ge]
def gf : Fn V →ₐ[ℝ] Fn V := pull fun σ y => !σ y
@[simp] lemma gf_Z (x : V) : gf (Z x) = -Z x := by ext σ; /-> σ : V → Bool  ⊢ gf (Z x) σ = (-Z x) σ -/ cases h : σ x <;> simp [gf, pull_apply, Z, h]
lemma co_even {F : Fn V} (hF : gf F = -F) {A : Finset V} (hA : A.card % 2 = 0) : co A F = 0 := by
  have : Ex (gf (F * ZS A)) = Ex (F * ZS A) := Ex_pull (Function.Involutive.bijective fun σ => by simp) _
  have e : gf (ZS A) = ZS A := by simp [ZS, prod_neg, (Nat.even_iff.2 hA).neg_one_pow]
  rw [map_mul, hF, e, neg_mul, map_neg] at this; rw [co_apply]; /-> this : -Ex (F * ZS A) = Ex (F * ZS A)  ⊢ Ex (F * ZS A) = 0 -/ linarith
def ip (a : Fn V) : Fn V →ₗ[ℝ] ℝ := Ex ∘ₗ LinearMap.mulLeft ℝ a
lemma ip_apply (a F : Fn V) : ip a F = Ex (a * F) := rfl
lemma exists_max (μ : Fn V →ₗ[ℝ] ℝ) : ∃ A, Bdd μ |μ (ZS A)| := Finite.exists_max fun A => |μ (ZS A)|
lemma variational {H : Fn V →ₗ[ℝ] Fn V} (hH : ∀ a b, Ex (H a * b) = Ex (a * H b)) {v : Fn V} {E : ℝ}
    (hv : ∀ χ e, H χ = e • χ → e < E → Ex (χ * v) = 0) : E * Ex (v * v) ≤ Ex (v * H v) := by
  let e := WithLp.linearEquiv 2 ℝ (Fn V)
  have hi (a b : EuclideanSpace ℝ (V → Bool)) : inner ℝ a b = Ex (e a * e b) * Fintype.card (V → Bool) := by
    rw [Ex_apply, div_mul_cancel₀ _ card_conf_pos.ne']; /-> ⊢ inner ℝ a b = ∑ σ, (e a * e b) σ -/ simp [PiLp.inner_apply, e, mul_comm]
  have hs : (e.symm.toLinearMap ∘ₗ H ∘ₗ e.toLinearMap).IsSymmetric := fun a b => by
    --> a b : WithLp 2 (Fn V)  ⊢ inner ℝ ((↑e.symm ∘ₗ H ∘ₗ ↑e) a) b = inner ℝ a ((↑e.symm ∘ₗ H ∘ₗ ↑e) b)
    rw [hi, hi]; congr 1; /-> ⊢ Ex (e ((↑e.symm ∘ₗ H ∘ₗ ↑e) a) * e b) = Ex (e a * e ((↑e.symm ∘ₗ H ∘ₗ ↑e) b)) -/ exact hH _ _
  let b := hs.eigenvectorBasis rfl
  have hb (k) : H (e (b k)) = hs.eigenvalues rfl k • e (b k) := congrArg e (hs.apply_eigenvectorBasis rfl k)
  have p (w) := b.sum_inner_mul_inner (e.symm v) (e.symm w)
  --> p : ∀ (w : Fn V), ∑ i, inner ℝ (e.symm v) (b i) * inner ℝ (b i) (e.symm w) = inner ℝ (e.symm v) (e.symm w)
  simp only [hi, e.apply_symm_apply] at p
  --> p : ∀ (w : Fn V), ∑ x, Ex (v * e (b x)) * ↑(Fintype.card (V → Bool)) * (Ex (e (b x) * w) * ↑(Fintype.card (V → Bool))) = Ex (v * w) * ↑(Fintype.card (V → Bool))
  refine le_of_mul_le_mul_right ?_ (card_conf_pos (V := V))
  --> ⊢ E * Ex (v * v) * ↑(Fintype.card (V → Bool)) ≤ Ex (v * H v) * ↑(Fintype.card (V → Bool))
  rw [mul_assoc, ← p, ← p, mul_sum]
  --> ⊢ ∑ i, E * (Ex (v * e (b i)) * ↑(Fintype.card (V → Bool)) * (Ex (e (b i) * v) * ↑(Fintype.card (V → Bool)))) ≤ ∑ x, Ex (v * e (b x)) * ↑(Fintype.card (V → Bool)) * (Ex (e (b x) * H v) * ↑(Fintype.card (V → Bool)))
  refine sum_le_sum fun k _ => ?_
  --> k : Fin (Module.finrank ℝ (WithLp 2 (Fn V)));  x✝ : k ∈ univ
  --> ⊢ E * (Ex (v * e (b k)) * ↑(Fintype.card (V → Bool)) * (Ex (e (b k) * v) * ↑(Fintype.card (V → Bool)))) ≤ Ex (v * e (b k)) * ↑(Fintype.card (V → Bool)) * (Ex (e (b k) * H v) * ↑(Fintype.card (V → Bool)))
  rw [← hH, hb, smul_mul_assoc, map_smul, smul_eq_mul, mul_comm v]
  --> ⊢ E * (Ex (e (b k) * v) * ↑(Fintype.card (V → Bool)) * …) ≤ Ex (e (b k) * v) * ↑(Fintype.card (V → Bool)) * (hs.eigenvalues ⋯ k * Ex (e (b k) * v) * ↑(Fintype.card (V → Bool)))
  by_cases h : hs.eigenvalues rfl k < E
  --> h : hs.eigenvalues ⋯ k < E
  · rw [hv _ _ (hb k) h]; /-> ⊢ E * (0 * ↑(Fintype.card (V → Bool)) * (0 * ↑(Fintype.card (V → Bool)))) ≤ 0 * ↑(Fintype.card (V → Bool)) * (hs.eigenvalues ⋯ k * 0 * ↑(Fintype.card (V → Bool))) -/ simp
  --> h : ¬hs.eigenvalues ⋯ k < E
  · nlinarith [mul_self_nonneg (Ex (e (b k) * v) * Fintype.card (V → Bool))]

variable [AddCommGroup V]
structure Lat (V : Type) [Fintype V] [DecidableEq V] [AddCommGroup V] where
  d : ℕ
  u : Fin d → V
  ng : ℕ
  pos : 0 < ng
  π : ℕ → V →+ V
  inj : ∀ g < ng, Function.Injective (π g)
  comp : ∀ g < ng, ∃ c : ℕ → ℕ, (∀ j < ng, c j < ng) ∧ (∀ i < ng, ∀ j < ng, c i = c j → i = j) ∧ ∀ j < ng, ∀ x, π (c j) x = π g (π j x)
  pot : ∀ g < ng, mv (π g) (Pot fun x k => x + u k) = Pot fun x k => x + u k
def D : Fn V →ₗ[ℝ] Fn V := (1 / 2 : ℝ) • (LinearMap.id - (fl (0 : V)).toLinearMap)
lemma D_apply (F : Fn V) : D F = (1 / 2 : ℝ) • (F - fl 0 F) := rfl
lemma fl_D (F : Fn V) : fl 0 (D F) = -D F := by rw [D_apply, map_smul, map_sub, fl_fl]; /-> ⊢ (1 / 2) • ((fl 0) F - F) = -((1 / 2) • (F - (fl 0) F)) -/ module
lemma D_ZS (A : Finset V) : D (ZS A) = if 0 ∈ A then ZS A else 0 := by rw [D_apply, fl_ZS]; /-> ⊢ (1 / 2) • (ZS A - if 0 ∈ A then -ZS A else ZS A) = if 0 ∈ A then ZS A else 0 -/ split_ifs <;> module
lemma card_pos' : (0 : ℝ) < Fintype.card V := by exact_mod_cast Fintype.card_pos
namespace Lat
variable (Λ : Lat V)
def act (x : V) (g : ℕ) : Fn V →ₐ[ℝ] Fn V := mv fun y => Λ.π g y + x
def Sym : Fn V →ₗ[ℝ] Fn V := (Λ.ng : ℝ)⁻¹ • ∑ g ∈ range Λ.ng, ∑ x, (Λ.act x g).toLinearMap
def Inv (F : Fn V) : Prop := ∀ x, ∀ g < Λ.ng, Λ.act x g F = F
def InvL (μ : Fn V →ₗ[ℝ] ℝ) : Prop := ∀ x, ∀ g < Λ.ng, ∀ F, μ (Λ.act x g F) = μ F
def nb (x : V) (k : Fin Λ.d) : V := x + Λ.u k
def Vloc : Fn V := ∑ k, Z 0 * Z (Λ.u k)
lemma Sym_apply (F : Fn V) : Λ.Sym F = (Λ.ng : ℝ)⁻¹ • ∑ g ∈ range Λ.ng, ∑ x, Λ.act x g F := by simp [Sym]
lemma act_inj (x : V) {g} (hg : g < Λ.ng) : Function.Injective fun y => Λ.π g y + x :=
  (add_left_injective x).comp (Λ.inj g hg)
@[simp] lemma act_Z (x g y) : Λ.act x g (Z y) = Z (Λ.π g y + x) := rfl
lemma act_fl (x : V) {g} (hg : g < Λ.ng) (y F) : Λ.act x g (fl y F) = fl (Λ.π g y + x) (Λ.act x g F) := mv_fl (Λ.act_inj x hg) _ _
lemma act_ZS (x : V) {g} (hg : g < Λ.ng) (A) : Λ.act x g (ZS A) = ZS (A.image fun y => Λ.π g y + x) := mv_ZS (Λ.act_inj x hg) _
lemma avg {M : Type} [AddCommGroup M] [Module ℝ M] {f : ℕ → M} {a : M} (h : ∀ g < Λ.ng, f g = a) :
    (Λ.ng : ℝ)⁻¹ • ∑ g ∈ range Λ.ng, f g = a := by
  rw [sum_congr rfl fun g hg => h g (mem_range.1 hg), sum_const, card_range, ← Nat.cast_smul_eq_nsmul ℝ,
    inv_smul_smul₀ (Nat.cast_ne_zero.2 Λ.pos.ne')]
lemma inv_Sym (F : Fn V) : Λ.Inv (Λ.Sym F) := fun x g hg => by
  --> ⊢ (Λ.act x g) (Λ.Sym F) = Λ.Sym F
  obtain ⟨c, h1, h2, h3⟩ := Λ.comp g hg
  --> c : ℕ → ℕ;  h1 : ∀ j < Λ.ng, c j < Λ.ng;  h2 : ∀ i < Λ.ng, ∀ j < Λ.ng, c i = c j → i = j
  --> h3 : ∀ j < Λ.ng, ∀ (x : V), (Λ.π (c j)) x = (Λ.π g) ((Λ.π j) x)
  rw [Sym_apply, map_smul, map_sum, ← sum_perm h1 h2 fun g => ∑ x, Λ.act x g F]
  --> ⊢ (↑Λ.ng)⁻¹ • ∑ x_1 ∈ range Λ.ng, (Λ.act x g) (∑ x, (Λ.act x x_1) F) = (↑Λ.ng)⁻¹ • ∑ j ∈ range Λ.ng, ∑ x, (Λ.act x (c j)) F
  congr 1; refine sum_congr rfl fun j hj => ?_
  --> j : ℕ;  hj : j ∈ range Λ.ng  ⊢ (Λ.act x g) (∑ x, (Λ.act x j) F) = ∑ x, (Λ.act x (c j)) F
  rw [map_sum]
  --> ⊢ ∑ x_1, (Λ.act x g) ((Λ.act x_1 j) F) = ∑ x, (Λ.act x (c j)) F
  refine Fintype.sum_bijective _ (Finite.injective_iff_bijective.1 (Λ.act_inj x hg)) _ _ fun y => ?_
  --> y : V  ⊢ (Λ.act x g) ((Λ.act y j) F) = (Λ.act ((Λ.π g) y + x) (c j)) F
  simp only [act, mv_mv, h3 j (mem_range.1 hj), map_add, add_assoc]
lemma inv_Pot : Λ.Inv (Pot Λ.nb) := fun x g hg => by
  --> ⊢ (Λ.act x g) (Pot Λ.nb) = Pot Λ.nb
  rw [show Λ.act x g (Pot Λ.nb) = mv (· + x) (mv (Λ.π g) (Pot fun x k => x + Λ.u k)) from rfl, Λ.pot g hg, Pot, map_sum]
  --> ⊢ ∑ x_1, (mv fun x_2 => x_2 + x) (∑ k, Z x_1 * Z (x_1 + Λ.u k)) = Pot Λ.nb
  exact Fintype.sum_equiv (Equiv.addRight x) _ _ fun y => by simp [nb, add_right_comm]
variable {Λ}
lemma InvL.shift {μ} (h : Λ.InvL μ) (x : V) (F : Fn V) : μ (mv (· + x) F) = μ F := by
  have := h (Λ.π 0 x) 0 Λ.pos F
  --> this : μ ((Λ.act ((Λ.π 0) x) 0) F) = μ F
  rw [← h 0 0 Λ.pos, ← this]; /-> ⊢ μ ((Λ.act 0 0) ((mv fun x_1 => x_1 + x) F)) = μ ((Λ.act ((Λ.π 0) x) 0) F) -/ simp [act, mv_mv]
lemma Inv.mul {F G} (h : Λ.Inv F) (h' : Λ.Inv G) : Λ.Inv (F * G) := fun x g hg => by rw [map_mul, h x g hg, h' x g hg]
lemma Inv.sub {F G} (h : Λ.Inv F) (h' : Λ.Inv G) : Λ.Inv (F - G) := fun x g hg => by rw [map_sub, h x g hg, h' x g hg]
lemma Inv.smul {F} (h : Λ.Inv F) (c : ℝ) : Λ.Inv (c • F) := fun x g hg => by rw [map_smul, h x g hg]
lemma inv_one : Λ.Inv 1 := fun _ _ _ => map_one _
lemma Inv.ip {F} (h : Λ.Inv F) : Λ.InvL (ip F) := fun x g hg G => by
  --> ⊢ (TF.ip F) ((Λ.act x g) G) = (TF.ip F) G
  rw [ip_apply, ip_apply, ← Ex_mv (Λ.act_inj x hg) (F * G), ← act, map_mul (Λ.act x g), h x g hg]
lemma Inv.sym {F} (h : Λ.Inv F) : Λ.Sym F = (Fintype.card V : ℝ) • F := by
  rw [Sym_apply]; /-> ⊢ (↑Λ.ng)⁻¹ • ∑ g ∈ range Λ.ng, ∑ x, (Λ.act x g) F = ↑(Fintype.card V) • F -/ exact Λ.avg fun g hg => by simp only [h _ g hg, sum_const, card_univ, Nat.cast_smul_eq_nsmul]
lemma InvL.sym {μ} (h : Λ.InvL μ) (F) : μ (Λ.Sym F) = Fintype.card V * μ F := by
  rw [Sym_apply, map_smul, map_sum]; /-> ⊢ (↑Λ.ng)⁻¹ • ∑ x ∈ range Λ.ng, μ (∑ x_1, (Λ.act x_1 x) F) = ↑(Fintype.card V) * μ F -/ exact Λ.avg fun g hg => by simp [h _ g hg]
lemma Inv.sym_mul {F} (h : Λ.Inv F) (G) : Λ.Sym (G * F) = Λ.Sym G * F := by
  simp only [Sym_apply, smul_mul_assoc, sum_mul]
  --> ⊢ (↑Λ.ng)⁻¹ • ∑ g ∈ range Λ.ng, ∑ x, (Λ.act x g) (G * F) = (↑Λ.ng)⁻¹ • ∑ x ∈ range Λ.ng, ∑ i, (Λ.act i x) G * F
  congr 1; /-> ⊢ ∑ g ∈ range Λ.ng, ∑ x, (Λ.act x g) (G * F) = ∑ x ∈ range Λ.ng, ∑ i, (Λ.act i x) G * F -/ exact sum_congr rfl fun g hg => by simp only [map_mul, h _ g (mem_range.1 hg)]
lemma Inv.sum_fl {F} (h : Λ.Inv F) : ∑ x, fl x F = Λ.Sym (fl 0 F) := by
  rw [Sym_apply]; /-> ⊢ ∑ x, (fl x) F = (↑Λ.ng)⁻¹ • ∑ g ∈ range Λ.ng, ∑ x, (Λ.act x g) ((fl 0) F) -/ exact (Λ.avg fun g hg => by simp [Λ.act_fl _ hg, h _ g hg]).symm
lemma Inv.sign {F} (h : Λ.Inv F) : ∃ ν, Λ.InvL ν ∧ Bdd ν 1 ∧ (∀ A, co A F * ν (ZS A) = |co A F|) ∧ ν F = nrm F ∧
    ∀ A, co A F = 0 → ν (ZS A) = 0 := by
  obtain ⟨ν, hν⟩ : ∃ ν : Fn V →ₗ[ℝ] ℝ, ∀ A, ν (ZS A) = (SignType.sign (co A F) : ℝ) :=
    ⟨∑ A, (SignType.sign (co A F) : ℝ) • co A, by simp [co_ZS]⟩
  refine ⟨ν, fun x g hg G => ?_, fun A => ?_, by simp [hν], by rw [lin_expand]; simp [hν, nrm], fun A hA => by simp [hν, hA]⟩
  --> x : V;  g : ℕ;  hg : g < Λ.ng;  G : Fn V  ⊢ ν ((Λ.act x g) G) = ν G
  · refine (lin_expand (ν ∘ₗ (Λ.act x g).toLinearMap) G).trans ((sum_congr rfl fun A _ => ?_).trans (lin_expand ν G).symm)
    --> A : Finset V;  x✝ : A ∈ univ
    --> ⊢ (co A) G • (ν ∘ₗ (Λ.act x g).toLinearMap) (ZS A) = (co A) G • ν (ZS A)
    have := h.ip x g hg (ZS A)
    --> this : (TF.ip F) ((Λ.act x g) (ZS A)) = (TF.ip F) (ZS A)
    simp only [ip_apply, Λ.act_ZS x hg] at this
    --> this : Ex (F * ZS (image (fun y => (Λ.π g) y + x) A)) = Ex (F * ZS A)
    simp [Λ.act_ZS x hg, hν, co_apply, this]
  --> A : Finset V  ⊢ |ν (ZS A)| ≤ 1
  · rw [hν]; /-> ⊢ |↑(SignType.sign ((co A) F))| ≤ 1 -/ cases SignType.sign (co A F) <;> simp
variable (Λ)
lemma DS_ZS (A : Finset V) : D (Λ.Sym (ZS A)) = (Λ.ng : ℝ)⁻¹ • ∑ g ∈ range Λ.ng, ∑ y ∈ A, Λ.act (-Λ.π g y) g (ZS A) := by
  rw [Sym_apply, map_smul, map_sum]; congr 1; refine sum_congr rfl fun g hg => ?_
  --> g : ℕ;  hg : g ∈ range Λ.ng  ⊢ D (∑ x, (Λ.act x g) (ZS A)) = ∑ y ∈ A, (Λ.act (-(Λ.π g) y) g) (ZS A)
  rw [mem_range] at hg
  --> hg : g < Λ.ng
  rw [← sum_image (f := fun x => Λ.act x g (ZS A)) (g := fun y => -Λ.π g y) (neg_injective.comp (Λ.inj g hg)).injOn,
    ← Fintype.sum_ite_mem (image _ _), map_sum]
  --> ⊢ ∑ x, D ((Λ.act x g) (ZS A)) = ∑ i, if i ∈ image (fun y => -(Λ.π g) y) A then (Λ.act i g) (ZS A) else 0
  refine sum_congr rfl fun x _ => ?_
  --> x : V;  x✝ : x ∈ univ
  --> ⊢ D ((Λ.act x g) (ZS A)) = if x ∈ image (fun y => -(Λ.π g) y) A then (Λ.act x g) (ZS A) else 0
  simp only [Λ.act_ZS x hg, D_ZS, mem_image, neg_eq_iff_add_eq_zero]
lemma nrm_DS (A : Finset V) : nrm (D (Λ.Sym (ZS A))) ≤ A.card := by
  rw [DS_ZS, nrm_smul, abs_of_nonneg (by positivity), ← Λ.avg (a := (A.card : ℝ)) fun _ _ => rfl, smul_eq_mul]
  --> ⊢ (↑Λ.ng)⁻¹ * nrm (∑ g ∈ range Λ.ng, ∑ y ∈ A, (Λ.act (-(Λ.π g) y) g) (ZS A)) ≤ (↑Λ.ng)⁻¹ * ∑ g ∈ range Λ.ng, ↑(#A)
  gcongr
  --> ⊢ nrm (∑ g ∈ range Λ.ng, ∑ y ∈ A, (Λ.act (-(Λ.π g) y) g) (ZS A)) ≤ ∑ g ∈ range Λ.ng, ↑(#A)
  exact (nrm_sum _ _).trans (sum_le_sum fun g hg => (nrm_sum _ _).trans (by simp [Λ.act_ZS _ (mem_range.1 hg)]))
lemma InvL.DS {Λ : Lat V} {μ} (h : Λ.InvL μ) (A : Finset V) : μ (D (Λ.Sym (ZS A))) = A.card * μ (ZS A) := by
  rw [DS_ZS, map_smul, map_sum]; /-> ⊢ (↑Λ.ng)⁻¹ • ∑ x ∈ range Λ.ng, μ (∑ y ∈ A, (Λ.act (-(Λ.π x) y) x) (ZS A)) = ↑(#A) * μ (ZS A) -/ exact Λ.avg fun g hg => by simp [h _ g hg]
def PP : Fn V →ₗ[ℝ] Fn V := D ∘ₗ Λ.Sym ∘ₗ ∑ A : Finset V, (co A).smulRight ((A.card : ℝ)⁻¹ • ZS A)
lemma PP_eq (F : Fn V) : ∃ G, Λ.PP F = D (Λ.Sym G) := ⟨_, rfl⟩
lemma PP_ZS (A : Finset V) : Λ.PP (ZS A) = (A.card : ℝ)⁻¹ • D (Λ.Sym (ZS A)) := by simp [PP, co_ZS]
lemma nrm_PP (F : Fn V) : nrm (Λ.PP F) ≤ nrm F := by
  refine (nrm_map Λ.PP (M := 1) (fun A => ?_) F).trans (mul_one _).le
  --> A : Finset V  ⊢ nrm (Λ.PP (ZS A)) ≤ 1
  rw [PP_ZS, nrm_smul, abs_of_nonneg (by positivity)]; /-> ⊢ (↑(#A))⁻¹ * nrm (D (Λ.Sym (ZS A))) ≤ 1 -/ exact inv_mul_le_one_of_le₀ (Λ.nrm_DS A) (by positivity)
lemma InvL.PP {Λ : Lat V} {μ} (h : Λ.InvL μ) (h1 : μ 1 = 0) (F) : μ (Λ.PP F) = μ F := by
  refine (lin_expand (μ ∘ₗ Λ.PP) F).trans ((sum_congr rfl fun A _ => ?_).trans (lin_expand μ F).symm)
  --> A : Finset V;  x✝ : A ∈ univ  ⊢ (co A) F • (μ ∘ₗ Λ.PP) (ZS A) = (co A) F • μ (ZS A)
  by_cases e : A = ∅
  --> e : A = ∅
  · rw [LinearMap.comp_apply, PP_ZS]; /-> ⊢ (co A) F • μ ((↑(#A))⁻¹ • D (Λ.Sym (ZS A))) = (co A) F • μ (ZS A) -/ simp [e, h1]
  --> e : ¬A = ∅
  · simp [PP_ZS, h.DS, e]
/-- `F` has size at most `a`, up to symmetries and constants. -/
def Small (F : Fn V) (a : ℝ) : Prop := ∀ μ, Λ.InvL μ → Bdd μ 1 → μ 1 = 0 → μ F ≤ a
variable {Λ}
lemma Small.abs {F a μ} (h : Λ.Small F a) (h1 : Λ.InvL μ) (h2 : Bdd μ 1) (h3 : μ 1 = 0) : |μ F| ≤ a :=
  abs_le'.2 ⟨h μ h1 h2 h3, h (-μ) (fun x g hg F => by simp [h1 x g hg]) (fun A => by simpa using h2 A) (by simpa)⟩
lemma Small.rep {F a} (h : Λ.Small F a) : ∃ (R : Fn V) (c : ℝ), nrm R ≤ a ∧ Λ.Sym F = (Fintype.card V : ℝ) • (R + c • 1) ∧
    ∀ μ, Λ.InvL μ → μ 1 = 0 → μ R = μ F := by
  have N := (card_pos' (V := V)).ne'
  --> N : ↑(Fintype.card V) ≠ 0
  set S := (Fintype.card V : ℝ)⁻¹ • Λ.Sym F with hS
  have e (μ) (h1 : Λ.InvL μ) (h2 : μ 1 = 0) : μ (S - Ex S • 1) = μ F := by simp [hS, h2, h1.sym]
  refine ⟨S - Ex S • 1, Ex S, ?_, by rw [sub_add_cancel, hS, smul_inv_smul₀ N], e⟩
  --> ⊢ nrm (S - Ex S • 1) ≤ a
  obtain ⟨ν, a1, a2, -, a3, a4⟩ := (show Λ.Inv (S - Ex S • 1) from ((Λ.inv_Sym F).smul _).sub (inv_one.smul _)).sign
  --> ν : Fn V →ₗ[ℝ] ℝ;  a1 : Λ.InvL ν;  a2 : Bdd ν 1;  a3 : ν (S - Ex S • 1) = nrm (S - Ex S • 1)
  --> a4 : ∀ (A : Finset V), (co A) (S - Ex S • 1) = 0 → ν (ZS A) = 0
  have : ν 1 = 0 := a4 ∅ (by simp [co_apply])
  rw [← a3, e ν a1 this]; /-> ⊢ ν F ≤ a -/ exact h ν a1 a2 this

variable (Λ) in
structure GS (h ρ E : ℝ) (ψ r : Fn V) : Prop where
  hh : 0 < h
  hρ : ρ < 1
  inv : Λ.Inv ψ
  pos : ∀ σ, 0 < ψ σ
  one : Ex (ψ * ψ) = 1
  fl : fl 0 ψ = r * ψ
  eig : Hm Λ.nb h ψ = E • ψ
  small : nrm (r - 1) ≤ ρ
  eqn : ∀ μ, Λ.InvL μ → μ 1 = 0 → μ (r + h⁻¹ • Λ.Vloc) = 0
lemma normalize {F : Fn V} (h : F ≠ 0) : ∃ c : ℝ, 0 < c ∧ Ex ((c • F) * (c • F)) = 1 := by
  have := Ex_sq_pos h
  --> this : 0 < Ex (F * F)
  refine ⟨(Real.sqrt (Ex (F * F)))⁻¹, by positivity, ?_⟩
  --> ⊢ Ex ((√(Ex (F * F)))⁻¹ • F * (√(Ex (F * F)))⁻¹ • F) = 1
  rw [smul_mul_smul_comm, map_smul, ← mul_inv, Real.mul_self_sqrt this.le]; /-> ⊢ (Ex (F * F))⁻¹ • Ex (F * F) = 1 -/ exact inv_mul_cancel₀ this.ne'
theorem exists_gs {h ρ ε vn : ℝ} {U : Fn V} (hh : 0 < h) (hρ : ρ < 1) (hU : nrm (D (Λ.Sym U)) ≤ vn) (he : Real.exp (vn + ε) - 1 ≤ ρ)
    (hs : Λ.Small (fexp (D (Λ.Sym U)) + h⁻¹ • Λ.Vloc) ((1 - ρ) * ε)) :
    ∃ E ψ r d, Λ.GS h ρ E ψ r ∧ nrm d ≤ ε ∧ fl 0 d = -d ∧ fexp (D (Λ.Sym U)) = r * fexp d ∧
      nrm (r - fexp (D (Λ.Sym U))) ≤ (1 + ρ) * ε := by
  obtain ⟨R, -, hR, -, eR⟩ := hs.rep
  --> R : Fn V;  hR : nrm R ≤ (1 - ρ) * ε
  --> eR : ∀ (μ : Fn V →ₗ[ℝ] ℝ), Λ.InvL μ → μ 1 = 0 → μ R = μ (fexp (D (Λ.Sym U)) + h⁻¹ • Λ.Vloc)
  set v := D (Λ.Sym U) with hv
  --> ⊢ ∃ E ψ r d, Λ.GS h ρ E ψ r ∧ nrm d ≤ ε ∧ (fl 0) d = -d ∧ fexp v = r * fexp d ∧ nrm (r - fexp v) ≤ (1 + ρ) * ε
  have hε : 0 ≤ ε := by nlinarith [nrm_nonneg R]
  have bd {F} (hF : nrm F ≤ ε) : nrm (v - Λ.PP F) ≤ vn + ε := (nrm_sub _ _).trans (add_le_add hU ((Λ.nrm_PP F).trans hF))
  have ρ0 : 0 ≤ ρ := by linarith [Real.add_one_le_exp (vn + ε), nrm_nonneg v]
  let Φ (F : Fn V) := R + fexp (v - Λ.PP F) - fexp v + Λ.PP F
  have lip (F G) (hF : nrm F ≤ ε) (hG : nrm G ≤ ε) : nrm (Φ F - Φ G) ≤ ρ * nrm (F - G) := by
    refine le_trans (le_of_eq (by congr 1; simp only [Φ]; abel)) ((nrm_fexp_lip (bd hF) (bd hG)).trans ?_)
    --> ⊢ (Real.exp (vn + ε) - 1) * nrm (v - Λ.PP F - (v - Λ.PP G)) ≤ ρ * nrm (F - G)
    refine mul_le_mul he ?_ (nrm_nonneg _) ρ0
    --> ⊢ nrm (v - Λ.PP F - (v - Λ.PP G)) ≤ nrm (F - G)
    rw [show v - Λ.PP F - (v - Λ.PP G) = -Λ.PP (F - G) by simp, nrm_neg]; /-> ⊢ nrm (Λ.PP (F - G)) ≤ nrm (F - G) -/ exact Λ.nrm_PP _
  have lip0 (F) (hF : nrm F ≤ ε) : nrm (Φ F - R) ≤ ρ * ε := by
    have := lip F 0 hF (by simpa)
    --> this : nrm (Φ F - Φ 0) ≤ ρ * nrm (F - 0)
    rw [show Φ 0 = R by simp [Φ], sub_zero] at this; /-> this : nrm (Φ F - R) ≤ ρ * nrm F -/ exact this.trans (by gcongr)
  obtain ⟨F, hF, fix⟩ := fixed_point Φ (by
    --> ⊢ Continuous Φ
    have := Λ.PP.continuous_of_finiteDimensional
    --> this : Continuous ⇑Λ.PP
    have : Continuous (fexp : Fn V → Fn V) := by unfold fexp; /-> ⊢ Continuous fun F σ => Real.exp (F σ) -/ fun_prop
    fun_prop) hε hρ (fun F hF => by have := nrm_add (Φ F - R) R; rw [sub_add_cancel] at this; linarith [lip0 F hF]) lip
  --> F : Fn V;  hF : nrm F ≤ ε;  fix : Φ F = F
  obtain ⟨G, hG⟩ := Λ.PP_eq F
  --> G : Fn V;  hG : Λ.PP F = D (Λ.Sym G)
  have eqn (μ) (h1 : Λ.InvL μ) (h2 : μ 1 = 0) : μ (fexp (v - Λ.PP F) + h⁻¹ • Λ.Vloc) = 0 := by
    have := congrArg μ fix
    --> this : μ (Φ F) = μ F
    simp only [Φ, map_add, map_sub, h1.PP h2, eR μ h1 h2] at this ⊢; /-> this : μ (fexp v) + μ (h⁻¹ • Λ.Vloc) + μ (fexp (v - Λ.PP F)) - μ (fexp v) + μ F = μ F  ⊢ μ (fexp (v - Λ.PP F)) + μ (h⁻¹ • Λ.Vloc) = 0 -/ linarith
  let ψ := fexp ((-1 / 2 : ℝ) • Λ.Sym (U - G))
  obtain ⟨c, hc, one⟩ := normalize (F := ψ) fun e => Real.exp_ne_zero _ (congrFun e fun _ => true)
  --> c : ℝ;  hc : 0 < c;  one : Ex (c • ψ * c • ψ) = 1
  have inv : Λ.Inv (c • ψ) := Inv.smul (fun x g hg => congrArg fexp ((Λ.inv_Sym _).smul _ x g hg)) c
  have hfl : fl 0 (c • ψ) = fexp (v - Λ.PP F) * (c • ψ) := by
    rw [hG, hv, ← map_sub, ← map_sub, map_smul, mul_smul_comm, ← fexp_add, D_apply]
    --> ⊢ c • (fl 0) ψ = c • fexp ((1 / 2) • (Λ.Sym (U - G) - (fl 0) (Λ.Sym (U - G))) + (-1 / 2) • Λ.Sym (U - G))
    congr 1; ext σ; simp only [ψ, fl_apply, fexp, Pi.add_apply, Pi.smul_apply, Pi.sub_apply, smul_eq_mul]; congr 1; /-> σ : V → Bool  ⊢ -1 / 2 * Λ.Sym (U - G) (flipAt 0 σ) = 1 / 2 * (Λ.Sym (U - G) σ - Λ.Sym (U - G) (flipAt 0 σ)) + -1 / 2 * Λ.Sym (U - G) σ -/ ring
  obtain ⟨R', c', h1, h2, -⟩ := Small.rep (a := 0) fun μ a _ b => (eqn μ a b).le
  --> R' : Fn V;  c' : ℝ;  h1 : nrm R' ≤ 0
  --> h2 : Λ.Sym (fexp (v - Λ.PP F) + h⁻¹ • Λ.Vloc) = ↑(Fintype.card V) • (R' + c' • 1)
  refine ⟨-(h * Fintype.card V * c'), _, _, Λ.PP F, ⟨hh, hρ, inv, fun σ => mul_pos hc (Real.exp_pos _), one, hfl, ?_,
    (nrm_fexp_sub_one (bd hF)).trans he, eqn⟩, (Λ.nrm_PP F).trans hF, hG ▸ fl_D _, by rw [← fexp_add, sub_add_cancel], ?_⟩
  --> ⊢ (Hm Λ.nb h) (c • ψ) = -(h * ↑(Fintype.card V) * c') • c • ψ
  · have pot : Λ.Sym Λ.Vloc = Pot Λ.nb := by
      rw [Sym_apply]; refine Λ.avg fun g hg => ?_
      --> g : ℕ;  hg : g < Λ.ng  ⊢ ∑ x, (Λ.act x g) Λ.Vloc = Pot Λ.nb
      rw [← Λ.inv_Pot 0 g hg, Pot, map_sum]
      --> ⊢ ∑ x, (Λ.act x g) Λ.Vloc = ∑ x, (Λ.act 0 g) (∑ k, Z x * Z (Λ.nb x k))
      exact (Fintype.sum_bijective _ (Finite.injective_iff_bijective.1 (Λ.inj g hg)) _ _ fun x => by simp [Vloc, nb, add_comm]).symm
    rw [eq_zero_of_nrm h1, map_add, map_smul, pot] at h2
    --> h2 : Λ.Sym (fexp (v - Λ.PP F)) + h⁻¹ • Pot Λ.nb = ↑(Fintype.card V) • (0 + c' • 1)
    rw [Hm_apply, inv.sum_fl, hfl, inv.sym_mul, eq_sub_of_add_eq h2]
    --> ⊢ -(Pot Λ.nb * c • ψ) - h • ((↑(Fintype.card V) • (0 + c' • 1) - h⁻¹ • Pot Λ.nb) * c • ψ) = …
    ext σ; simp; field_simp; /-> σ : V → Bool  ⊢ ψ σ * (-Pot Λ.nb σ - (h * ↑(Fintype.card V) * c' - Pot Λ.nb σ)) = -(ψ σ * h * ↑(Fintype.card V) * c') -/ ring
  --> ⊢ nrm (fexp (v - Λ.PP F) - fexp v) ≤ (1 + ρ) * ε
  · rw [show fexp (v - Λ.PP F) - fexp v = Φ F - R - Λ.PP F by simp only [Φ]; /-> ⊢ fexp (v - Λ.PP F) - fexp v = R + fexp (v - Λ.PP F) - fexp v + Λ.PP F - R - Λ.PP F -/ abel]
    --> ⊢ nrm (Φ F - R - Λ.PP F) ≤ (1 + ρ) * ε
    linarith [nrm_sub (Φ F - R) (Λ.PP F), lip0 F hF, Λ.nrm_PP F]

variable {h ρ E : ℝ} {ψ r : Fn V}
lemma commutator (eig : Hm Λ.nb h ψ = E • ψ) (F : Fn V) :
    Hm Λ.nb h (F * ψ) = E • (F * ψ) + h • ∑ x, (F - TF.fl x F) * TF.fl x ψ := by
  rw [← mul_smul_comm, ← eig]
  --> ⊢ (Hm Λ.nb h) (F * ψ) = F * (Hm Λ.nb h) ψ + h • ∑ x, (F - (fl x) F) * (fl x) ψ
  simp only [Hm_apply, map_mul, sub_mul, sum_sub_distrib, ← mul_sum, Algebra.smul_def]; /-> ⊢ -(Pot Λ.nb * (F * ψ)) - (algebraMap ℝ (Fn V)) h * ∑ x, (fl x) F * (fl x) ψ = F * (-(Pot Λ.nb * ψ) - (algebraMap ℝ (Fn V)) h * ∑ x, (fl x) ψ) + (algebraMap ℝ (Fn V)) h * (F * ∑ x, (fl x) ψ - ∑ x, (fl x) F * (fl x) ψ) -/ ring
lemma GS.rough (s : Λ.GS h ρ E ψ r) {χ : Fn V} {e : ℝ} (hχ : Hm Λ.nb h χ = e • χ) (h0 : χ ≠ 0) :
    ∃ A, Bdd (ip (χ * ψ)) |ip (χ * ψ) (ZS A)| ∧ ip (χ * ψ) (ZS A) ≠ 0 ∧ 2 * h * (1 - ρ) * A.card ≤ e - E := by
  obtain ⟨A, hA⟩ := exists_max (ip (χ * ψ))
  --> A : Finset V;  hA : Bdd (ip (χ * ψ)) |(ip (χ * ψ)) (ZS A)|
  set m := ip (χ * ψ) with hm
  --> ⊢ ∃ A, Bdd m |m (ZS A)| ∧ m (ZS A) ≠ 0 ∧ 2 * h * (1 - ρ) * ↑(#A) ≤ e - E
  have n0 : m (ZS A) ≠ 0 := fun z => h0 (by
    --> z : m (ZS A) = 0  ⊢ χ = 0
    have : χ * ψ = 0 := eq_zero_of_nrm (sum_nonpos fun B _ => (hA B).trans (by simp [z]))
    ext σ; /-> σ : V → Bool  ⊢ χ σ = 0 σ -/ exact (mul_eq_zero.1 (congrFun this σ)).resolve_right (s.pos σ).ne')
  refine ⟨A, hA, n0, ?_⟩
  --> ⊢ 2 * h * (1 - ρ) * ↑(#A) ≤ e - E
  have key : (e - E) * m (ZS A) = 2 * h * ∑ x ∈ A, (m (ZS A) + m (Λ.act x 0 (r - 1) * ZS A)) := by
    have a := Hm_symm Λ.nb h χ (ZS A * ψ)
    --> a : Ex ((Hm Λ.nb h) χ * (ZS A * ψ)) = Ex (χ * (Hm Λ.nb h) (ZS A * ψ))
    have b (x) : Ex (χ * ((ZS A - TF.fl x (ZS A)) * TF.fl x ψ)) = 2 * if x ∈ A then m (ZS A) + m (Λ.act x 0 (r - 1) * ZS A) else 0 := by
      have := congrArg (Λ.act x 0) s.fl
      --> this : (Λ.act x 0) ((TF.fl 0) ψ) = (Λ.act x 0) (r * ψ)
      simp only [Λ.act_fl x Λ.pos, map_mul, s.inv x 0 Λ.pos, map_zero, zero_add] at this
      --> this : (TF.fl x) ψ = (Λ.act x 0) r * ψ
      rw [fl_ZS, this]; split_ifs
      --> h✝ : x ∈ A
      --> ⊢ Ex (χ * ((ZS A - -ZS A) * ((Λ.act x 0) r * ψ))) = 2 * (m (ZS A) + m ((Λ.act x 0) (r - 1) * ZS A))
      · rw [two_mul, ← map_add, ← map_add, hm, ip_apply, map_sub, map_one]; congr 1; /-> ⊢ χ * … = χ * ψ * (ZS A + ((Λ.act x 0) r - 1) * ZS A + (ZS A + ((Λ.act x 0) r - 1) * ZS A)) -/ ring
      --> h✝ : x ∉ A  ⊢ Ex (χ * ((ZS A - ZS A) * ((Λ.act x 0) r * ψ))) = 2 * 0
      · simp
    have c : Ex (χ * (ZS A * ψ)) = m (ZS A) := by rw [hm, ip_apply]; congr 1; /-> ⊢ χ * (ZS A * ψ) = χ * ψ * ZS A -/ ring
    rw [hχ, commutator s.eig, mul_add, mul_smul_comm, mul_smul_comm, mul_sum] at a
    --> a : Ex (e • χ * (ZS A * ψ)) = Ex (E • (χ * (ZS A * ψ)) + h • ∑ i, χ * ((ZS A - (TF.fl i) (ZS A)) * (TF.fl i) ψ))
    simp only [smul_mul_assoc, map_add, map_smul, map_sum, b, c, smul_eq_mul] at a
    --> a : e * m (ZS A) = E * m (ZS A) + h * ∑ x, 2 * if x ∈ A then m (ZS A) + m ((Λ.act x 0) (r - 1) * ZS A) else 0
    rw [← mul_sum, Fintype.sum_ite_mem] at a
    --> a : e * m (ZS A) = E * m (ZS A) + h * (2 * ∑ i ∈ A, (m (ZS A) + m ((Λ.act i 0) (r - 1) * ZS A)))
    linarith
  have t (x) : (1 - ρ) * (m (ZS A) * m (ZS A)) ≤ (m (ZS A) + m (Λ.act x 0 (r - 1) * ZS A)) * m (ZS A) := by
    have : nrm (Λ.act x 0 (r - 1)) ≤ ρ :=
      (nrm_map (Λ.act x 0).toLinearMap (M := 1) (fun B => by simp [Λ.act_ZS x Λ.pos]) _).trans ((mul_one _).le.trans s.small)
    have := mul_le_mul_of_nonneg_right (hA.le' (nrm_mul this (nrm_ZS A).le)) (abs_nonneg (m (ZS A)))
    --> this : |m ((Λ.act x 0) (r - 1) * ZS A)| * |m (ZS A)| ≤ |m (ZS A)| * (ρ * 1) * |m (ZS A)|
    rw [← abs_mul, mul_right_comm, abs_mul_abs_self] at this
    --> this : |m ((Λ.act x 0) (r - 1) * ZS A) * m (ZS A)| ≤ m (ZS A) * m (ZS A) * (ρ * 1)
    linarith [(abs_le.1 this).1]
  have := mul_le_mul_of_nonneg_left (sum_le_sum fun x (_ : x ∈ A) => t x) (by linarith [s.hh] : 0 ≤ 2 * h)
  --> this : 2 * h * ∑ i ∈ A, (1 - ρ) * (m (ZS A) * m (ZS A)) ≤ 2 * h * ∑ i ∈ A, (m (ZS A) + m ((Λ.act i 0) (r - 1) * ZS A)) * m (ZS A)
  rw [sum_const, ← sum_mul, ← mul_assoc _ (∑ _ ∈ _, _), ← key, nsmul_eq_mul] at this
  --> this : 2 * h * (↑(#A) * ((1 - ρ) * (m (ZS A) * m (ZS A)))) ≤ (e - E) * m (ZS A) * m (ZS A)
  exact le_of_mul_le_mul_right (by linarith) (mul_self_pos.2 n0)
lemma GS.unit (s : Λ.GS h ρ E ψ r) : 0 < 2 * h * (1 - ρ) := mul_pos (mul_pos two_pos s.hh) (sub_pos.2 s.hρ)
/-- An eigenvector is a multiple of the ground state, or lies above it. -/
lemma GS.cases (s : Λ.GS h ρ E ψ r) {χ : Fn V} {e : ℝ} (hχ : Hm Λ.nb h χ = e • χ) :
    χ = Ex (χ * ψ) • ψ ∨ E + 2 * h * (2 * (1 - ρ)) ≤ e ∨
      E + 2 * h * (1 - ρ) ≤ e ∧ ∃ χ' x, Hm Λ.nb h χ' = e • χ' ∧ Ex (χ' * (Z x * ψ)) ≠ 0 := by
  refine or_iff_not_imp_left.2 fun n => ?_
  --> n : ¬χ = Ex (χ * ψ) • ψ
  --> ⊢ E + 2 * h * (2 * (1 - ρ)) ≤ e ∨ E + 2 * h * (1 - ρ) ≤ e ∧ ∃ χ' x, (Hm Λ.nb h) χ' = e • χ' ∧ Ex (χ' * (Z x * ψ)) ≠ 0
  have a := Hm_symm Λ.nb h χ ψ
  --> a : Ex ((Hm Λ.nb h) χ * ψ) = Ex (χ * (Hm Λ.nb h) ψ)
  simp only [hχ, s.eig, smul_mul_assoc, mul_smul_comm, map_smul, smul_eq_mul] at a
  --> a : e * Ex (χ * ψ) = E * Ex (χ * ψ)
  have b : Hm Λ.nb h (χ - Ex (χ * ψ) • ψ) = e • (χ - Ex (χ * ψ) • ψ) := by
    rw [map_sub, map_smul, hχ, s.eig, smul_sub, smul_smul, smul_smul, a, mul_comm E]
  obtain ⟨A, -, h1, h2⟩ := s.rough b (sub_ne_zero.2 n)
  --> A : Finset V;  h1 : (ip ((χ - Ex (χ * ψ) • ψ) * ψ)) (ZS A) ≠ 0;  h2 : 2 * h * (1 - ρ) * ↑(#A) ≤ e - E
  rcases lt_trichotomy A.card 1 with c | c | c
  --> c : #A < 1
  · simp [card_eq_zero.1 (Nat.lt_one_iff.1 c), ip_apply, sub_mul, s.one] at h1
  --> c : #A = 1
  · obtain ⟨x, rfl⟩ := card_eq_one.1 c
    --> x : V;  h1 : (ip ((χ - Ex (χ * ψ) • ψ) * ψ)) (ZS {x}) ≠ 0;  h2 : 2 * h * (1 - ρ) * ↑(#{x}) ≤ e - E
    --> c : #{x} = 1
    exact .inr ⟨by simp at h2; linarith, _, x, b, by rwa [ip_apply, ZS_single, mul_assoc, mul_comm ψ] at h1⟩
  --> c : 1 < #A
  · have : (2 : ℝ) ≤ A.card := by exact_mod_cast c
    exact .inl (by nlinarith [s.unit])
lemma GS.lead (s : Λ.GS h ρ E ψ r) : ∃ a : ℝ, 0 ≤ a ∧ Lead (Hm Λ.nb h) E (a • 1) ψ := by
  obtain ⟨e, w, l, ⟨⟩, n⟩ := exists_lead _ (Hm_symm Λ.nb h) (fun _ : Unit => 1) ⟨(), one_ne_zero⟩
  --> e : ℝ;  w : Unit → Fn V;  l : ∀ (i : Unit), Lead (Hm Λ.nb h) e 1 (w i);  n : w PUnit.unit ≠ 0
  specialize l ()
  --> l : Lead (Hm Λ.nb h) e 1 (w ())
  have p : 0 < Ex ψ := div_pos (sum_pos (fun σ _ => s.pos σ) univ_nonempty) card_conf_pos
  have le : e ≤ E := by
    by_contra! c
    --> c : E < e  ⊢ False
    have a := Up_orth (Hm_symm Λ.nb h) s.eig c.le l.2
    --> a : Ex (ψ * (1 - w ())) = 0
    have b := Up_orth (Hm_symm Λ.nb h) s.eig le_rfl (Submodule.subset_span ⟨e, c, l.1⟩)
    --> b : Ex (ψ * w ()) = 0
    simp only [mul_sub, map_sub, mul_one] at a; /-> a : Ex ψ - Ex (ψ * w ()) = 0 -/ linarith
  have u := s.unit
  --> u : 0 < 2 * h * (1 - ρ)
  have c : w () = Ex (w () * ψ) • ψ := (s.cases l.1).resolve_right (by rintro (c | ⟨c, -⟩) <;> linarith)
  obtain rfl : e = E := smul_left_injective ℝ n (by dsimp only; /-> ⊢ e • w PUnit.unit = E • w PUnit.unit -/ rw [← l.1, c, map_smul, s.eig, smul_comm])
  --> ⊢ ∃ a, 0 ≤ a ∧ Lead (Hm Λ.nb h) e (a • 1) ψ
  have a := Up_orth (Hm_symm Λ.nb h) s.eig le_rfl l.2
  --> a : Ex (ψ * (1 - w ())) = 0
  rw [mul_sub, map_sub, mul_one, sub_eq_zero, mul_comm] at a
  --> a : Ex ψ = Ex (w () * ψ)
  rw [c, ← a] at l
  --> l : Lead (Hm Λ.nb h) e 1 (Ex ψ • ψ)
  exact ⟨(Ex ψ)⁻¹, by positivity, by simpa [p.ne'] using l.smul (Ex ψ)⁻¹⟩

variable (Λ) in
structure ES (h E δ : ℝ) (ψ φ : Fn V) : Prop where
  inv : Λ.Inv φ
  even : gf ψ = ψ
  odd : gf φ = -φ
  pd : PD ψ
  pd' : PD φ
  one : Ex (φ * φ) = 1
  eig : Hm Λ.nb h φ = (E + 2 * h * δ) • φ
  gauss : Gauss ψ φ
  pos : 0 < Ex (φ * ψ * Z 0)
  rule : 0 ≤ δ → δ * (Fintype.card V * Ex (φ * ψ * Z 0) ^ 2) ≤ 1 ∧ δ ≤ 1
  least : ∀ χ e x, Hm Λ.nb h χ = e • χ → e < E + 2 * h * δ → Ex (χ * (Z x * ψ)) = 0
lemma Inv.site {F} (h : Λ.Inv F) (y : V) : Ex (F * Z y) = Ex (F * Z 0) := by simpa [ip_apply] using h.ip.shift y (Z 0)
theorem excited (hh : 0 < h) (sinv : Λ.Inv ψ) (sone : Ex (ψ * ψ) = 1) (lead : ∃ a : ℝ, 0 ≤ a ∧ Lead (Hm Λ.nb h) E (a • 1) ψ) :
    ∃ δ φ, Λ.ES h E δ ψ φ := by
  obtain ⟨a, ha, l0⟩ := lead
  --> a : ℝ;  ha : 0 ≤ a;  l0 : Lead (Hm Λ.nb h) E (a • 1) ψ
  have N := card_pos' (V := V)
  --> N : 0 < ↑(Fintype.card V)
  have pd := l0.pd hh.le (PD_cone.smul ha PD_cone.one)
  --> pd : PD ψ
  obtain ⟨e, w, l, x0, hx0⟩ := exists_lead _ (Hm_symm Λ.nb h) (fun x => Z x * ψ) ⟨0, fun z => by
    --> z : Z 0 * ψ = 0  ⊢ False
    have : ψ = 0 := by rw [← one_mul ψ, ← Z_mul_self 0, mul_assoc, z, mul_zero]
    simp [this] at sone⟩
  --> e : ℝ;  w : V → Fn V;  l : ∀ (i : V), Lead (Hm Λ.nb h) e (Z i * ψ) (w i);  x0 : V;  hx0 : w x0 ≠ 0
  obtain ⟨δ, rfl⟩ : ∃ δ, e = E + 2 * h * δ := ⟨(e - E) / (2 * h), by field_simp; /-> ⊢ e = E + (e - E) -/ ring⟩
  have pw (x) : PD (w x) := (l x).pd hh.le (PD_cone.mul (PD_Z x) pd)
  obtain ⟨b, hb, one⟩ := normalize (F := ∑ x, w x) fun z => hx0 (eq_zero_of_nrm (sum_nonpos fun A _ => by
    --> z : ∑ x, w x = 0;  A : Finset V;  x✝ : A ∈ univ  ⊢ |(co A) (w x0)| ≤ 0
    rw [abs_of_nonneg (pw x0 A), ← map_zero (co A), ← z, map_sum]
    --> ⊢ (co A) (w x0) ≤ ∑ x, (co A) (w x)
    exact single_le_sum (fun x _ => pw x A) (mem_univ x0)))
  --> b : ℝ;  hb : 0 < b;  one : Ex ((b • ∑ x, w x) * b • ∑ x, w x) = 1
  set v := ∑ x, Z x * ψ with hv
  have l1 : Lead (Hm Λ.nb h) (E + 2 * h * δ) (b • v) (b • ∑ x, w x) :=
    Lead.smul ⟨by simp only [map_sum, (l _).1, smul_sum], by rw [hv, ← sum_sub_distrib]; exact Submodule.sum_mem _ fun x _ => (l x).2⟩ b
  have pd' := PD_cone.smul hb.le (PD_cone.sum fun x (_ : x ∈ univ) => pw x)
  --> pd' : PD (b • ∑ i, w i)
  generalize b • ∑ x, w x = φ at one l1 pd'
  --> φ : Fn V;  one : Ex (φ * φ) = 1;  l1 : Lead (Hm Λ.nb h) (E + 2 * h * δ) (b • v) φ;  pd' : PD φ
  have inv : Λ.Inv φ := fun x g hg => by
    --> x : V;  g : ℕ;  hg : g < Λ.ng  ⊢ (Λ.act x g) φ = φ
    have bij := Finite.injective_iff_bijective.1 (Λ.act_inj x hg)
    --> bij : Function.Bijective fun y => (Λ.π g) y + x
    refine Lead.unique ?_ l1
    --> ⊢ Lead (Hm Λ.nb h) (E + 2 * h * δ) (b • v) ((Λ.act x g) φ)
    convert l1.map (H' := Hm Λ.nb h) (Λ.act x g).toLinearMap fun u => ?_ using 1
    --> ⊢ b • v = (Λ.act x g).toLinearMap (b • v)
    · simp only [hv, AlgHom.toLinearMap_apply, map_smul, map_sum, map_mul, sinv x g hg, act_Z, bij.sum_comp fun y => Z y * ψ]
    --> ⊢ (Λ.act x g) φ = (Λ.act x g).toLinearMap φ
    · rfl
    --> u : Fn V  ⊢ (Hm Λ.nb h) ((Λ.act x g).toLinearMap u) = (Λ.act x g).toLinearMap ((Hm Λ.nb h) u)
    · simp only [AlgHom.toLinearMap_apply, Hm_apply, map_sub, map_neg, map_mul, map_smul, map_sum, Λ.inv_Pot x g hg, Λ.act_fl x hg,
        bij.sum_comp fun y => TF.fl y (Λ.act x g u)]
  have cg (u : Fn V) : Hm Λ.nb h (gf.toLinearMap u) = gf.toLinearMap (Hm Λ.nb h u) := by
    have c (x) : gf (TF.fl x u) = TF.fl x (gf u) := by
      ext σ; simp only [gf, pull_apply, fl_apply]; congr 1; ext y; /-> σ : V → Bool;  y : V  ⊢ flipAt x (fun y => !σ y) y = !flipAt x σ y -/ by_cases c : y = x <;> simp [flipAt, c]
    simp [Hm_apply, Pot, c]
  have even : gf ψ = ψ := Lead.unique (by simpa using l0.map _ cg) l0
  have odd : gf φ = -φ := Lead.unique (H := Hm Λ.nb h) (E := E + 2 * h * δ) (v := -(b • v)) (by simpa [hv, even] using l1.map _ cg) (by simpa using l1.smul (-1))
  have least (χ e x) (hχ : Hm Λ.nb h χ = e • χ) (c : e < E + 2 * h * δ) : Ex (χ * (Z x * ψ)) = 0 := by
    have a := Up_orth (Hm_symm Λ.nb h) hχ c.le (l x).2
    --> ha : 0 ≤ a✝;  l0 : Lead (Hm Λ.nb h) E (a✝ • 1) ψ;  a : Ex (χ * (Z x * ψ - w x)) = 0
    have b := Up_orth (Hm_symm Λ.nb h) hχ le_rfl (Submodule.subset_span ⟨_, c, (l x).1⟩)
    --> hb : 0 < b✝;  l1 : Lead (Hm Λ.nb h) (E + 2 * h * δ) (b✝ • v) φ;  b : Ex (χ * w x) = 0
    simp only [mul_sub, map_sub] at a; /-> a : Ex (χ * (Z x * ψ)) - Ex (χ * w x) = 0 -/ linarith
  have ov : Ex (φ * v) = Fintype.card V * Ex (φ * ψ * Z 0) := by
    rw [hv, mul_sum, map_sum, sum_congr rfl fun y _ => by rw [mul_comm _ ψ, ← mul_assoc, (inv.mul sinv).site y]]; /-> ⊢ ∑ y, Ex (φ * ψ * Z 0) = ↑(Fintype.card V) * Ex (φ * ψ * Z 0) -/ simp
  refine ⟨δ, φ, inv, even, odd, pd, pd', one, l1.1, gauss hh.le ha hb.le l0 l1 sone one, ?_, fun d0 => ?_, least⟩
  --> ⊢ 0 < Ex (φ * ψ * Z 0)
  · have := Up_orth (Hm_symm Λ.nb h) l1.1 le_rfl l1.2
    --> this : Ex (φ * (b • v - φ)) = 0
    rw [mul_sub, map_sub, one, mul_smul_comm, map_smul, ov, smul_eq_mul] at this
    --> this : b * (↑(Fintype.card V) * Ex (φ * ψ * Z 0)) - 1 = 0
    nlinarith [mul_pos hb N]
  --> d0 : 0 ≤ δ  ⊢ δ * (↑(Fintype.card V) * Ex (φ * ψ * Z 0) ^ 2) ≤ 1 ∧ δ ≤ 1
  have var := variational (Hm_symm Λ.nb h) (v := v) (E := E + 2 * h * δ) fun χ e a b => by
    --> ha : 0 ≤ a✝;  l0 : Lead (Hm Λ.nb h) E (a✝ • 1) ψ;  hb : 0 < b✝
    --> l1 : Lead (Hm Λ.nb h) (E + 2 * h * δ) (b✝ • v) φ;  χ : Fn V;  a : (Hm Λ.nb h) χ = e • χ
    --> b : e < E + 2 * h * δ  ⊢ Ex (χ * v) = 0
    simp [hv, mul_sum, least χ e _ a b]
  --> var : (E + 2 * h * δ) * Ex (v * v) ≤ Ex (v * (Hm Λ.nb h) v)
  set M : Fn V := ∑ x, Z x with hM
  have vM : v = M * ψ := (sum_mul _ _ _).symm
  have hx (x) : Ex (v * ((M - TF.fl x M) * TF.fl x ψ)) ≤ 2 := by
    have f : TF.fl x M = M - 2 * Z x := by
      rw [hM, map_sum, sum_congr rfl (g := fun y => Z y - if y = x then 2 * Z y else 0) fun y _ => by rw [fl_Z]; split_ifs <;> ring]; /-> ⊢ ∑ y, (Z y - if y = x then 2 * Z y else 0) = ∑ x, Z x - 2 * Z x -/ simp
    have a := Ex_fl x (v * ((M - TF.fl x M) * TF.fl x ψ))
    --> ha : 0 ≤ a✝;  l0 : Lead (Hm Λ.nb h) E (a✝ • 1) ψ
    --> a : Ex ((fl x) (v * ((M - (fl x) M) * (fl x) ψ))) = Ex (v * ((M - (fl x) M) * (fl x) ψ))
    have b := Ex_fl x (ψ * ψ)
    --> hb : 0 < b✝;  l1 : Lead (Hm Λ.nb h) (E + 2 * h * δ) (b✝ • v) φ;  b : Ex ((fl x) (ψ * ψ)) = Ex (ψ * ψ)
    have c := Ex_nonneg (F := (ψ - TF.fl x ψ) * (ψ - TF.fl x ψ)) fun σ => mul_self_nonneg _
    --> c : 0 ≤ Ex ((ψ - (fl x) ψ) * (ψ - (fl x) ψ))
    have d : v * ((M - TF.fl x M) * TF.fl x ψ) + TF.fl x (v * ((M - TF.fl x M) * TF.fl x ψ)) =
        2 • (ψ * ψ + TF.fl x (ψ * ψ) - (ψ - TF.fl x ψ) * (ψ - TF.fl x ψ)) := by
      simp only [vM, map_mul, map_sub, fl_fl]; rw [f]; /-> ⊢ M * ψ * ((M - (M - 2 * Z x)) * (fl x) ψ) + (M - 2 * Z x) * (fl x) ψ * ((M - 2 * Z x - M) * ψ) = 2 • (ψ * ψ + (fl x) ψ * (fl x) ψ - (ψ - (fl x) ψ) * (ψ - (fl x) ψ)) -/ linear_combination (4 * ψ * TF.fl x ψ) * Z_mul_self x
    have := congrArg Ex d
    --> this : Ex (v * ((M - (fl x) M) * (fl x) ψ) + (fl x) (v * ((M - (fl x) M) * (fl x) ψ))) = Ex (2 • (ψ * ψ + (fl x) (ψ * ψ) - (ψ - (fl x) ψ) * (ψ - (fl x) ψ)))
    rw [map_add, a, map_nsmul, map_sub, map_add, b, sone, two_smul] at this; /-> this : Ex (v * ((M - (fl x) M) * (fl x) ψ)) + Ex (v * ((M - (fl x) M) * (fl x) ψ)) = 1 + 1 - Ex ((ψ - (fl x) ψ) * (ψ - (fl x) ψ)) + (1 + 1 - Ex ((ψ - (fl x) ψ) * (ψ - (fl x) ψ))) -/ linarith
  have up : δ * Ex (v * v) ≤ Fintype.card V := by
    have a := mul_le_mul_of_nonneg_left (sum_le_sum fun x (_ : x ∈ univ) => hx x) hh.le
    --> ha : 0 ≤ a✝;  l0 : Lead (Hm Λ.nb h) E (a✝ • 1) ψ
    --> a : h * ∑ i, Ex (v * ((M - (fl i) M) * (fl i) ψ)) ≤ h * ∑ i, 2
    have cm := commutator l0.1 M
    --> cm : (Hm Λ.nb h) (M * ψ) = E • (M * ψ) + h • ∑ x, (M - (fl x) M) * (fl x) ψ
    rw [← vM] at cm
    --> cm : (Hm Λ.nb h) v = E • v + h • ∑ x, (M - (fl x) M) * (fl x) ψ
    clear_value v
    rw [cm, mul_add v, mul_smul_comm, mul_smul_comm, mul_sum, map_add, map_smul, map_smul, map_sum] at var
    --> var : (E + 2 * h * δ) * Ex (v * v) ≤ E • Ex (v * v) + h • ∑ x, Ex (v * ((M - (fl x) M) * (fl x) ψ))
    simp only [sum_const, card_univ, nsmul_eq_mul, smul_eq_mul, ← vM] at a var
    --> var : (E + 2 * h * δ) * Ex (v * v) ≤ E * Ex (v * v) + h * ∑ x, Ex (v * ((M - (fl x) M) * (fl x) ψ))
    --> a : h * ∑ i, Ex (v * ((M - (fl i) M) * (fl i) ψ)) ≤ h * (↑(Fintype.card V) * 2)
    exact le_of_mul_le_mul_left (by linarith) hh
  have lo1 : Ex (φ * v) ^ 2 ≤ Ex (v * v) := by
    have c := Ex_nonneg (F := (v - Ex (φ * v) • φ) * (v - Ex (φ * v) • φ)) fun σ => mul_self_nonneg _
    --> c : 0 ≤ Ex ((v - Ex (φ * v) • φ) * (v - Ex (φ * v) • φ))
    simp only [mul_sub, sub_mul, smul_mul_assoc, mul_smul_comm, map_sub, map_smul, one, smul_eq_mul, mul_comm v φ] at c; /-> c : 0 ≤ Ex (v * v) - Ex (φ * v) * Ex (φ * v) - (Ex (φ * v) * Ex (φ * v) - Ex (φ * v) * (Ex (φ * v) * 1)) -/ linarith
  have lo2 : Fintype.card V ≤ Ex (v * v) := by
    rw [hv, sum_mul_sum, map_sum]
    --> ⊢ ↑(Fintype.card V) ≤ ∑ x, Ex (∑ j, Z x * ψ * (Z j * ψ))
    refine le_trans (by simp) (sum_le_sum fun x _ => (?_ : (1 : ℝ) ≤ _))
    --> x : V;  x✝ : x ∈ univ  ⊢ 1 ≤ Ex (∑ j, Z x * ψ * (Z j * ψ))
    rw [map_sum]
    --> ⊢ 1 ≤ ∑ x_1, Ex (Z x * ψ * (Z x_1 * ψ))
    refine le_trans ?_ (single_le_sum (fun y _ => ?_) (mem_univ x))
    --> ⊢ 1 ≤ Ex (Z x * ψ * (Z x * ψ))
    · rw [mul_mul_mul_comm]; /-> ⊢ 1 ≤ Ex (Z x * Z x * (ψ * ψ)) -/ simp [sone]
    --> y : V;  x✝ : y ∈ univ  ⊢ 0 ≤ Ex (Z x * ψ * (Z y * ψ))
    · simpa [co_apply] using PD_cone.mul (PD_cone.mul (PD_Z x) pd) (PD_cone.mul (PD_Z y) pd) ∅
  rw [ov] at lo1
  --> lo1 : (↑(Fintype.card V) * Ex (φ * ψ * Z 0)) ^ 2 ≤ Ex (v * v)
  exact ⟨le_of_mul_le_mul_left (by nlinarith) N, le_of_mul_le_mul_left (by nlinarith) N⟩
theorem GS.excited (s : Λ.GS h ρ E ψ r) : ∃ δ φ, Λ.ES h E δ ψ φ := Lat.excited s.hh s.inv s.one s.lead
lemma GS.gap (s : Λ.GS h ρ E ψ r) {δ φ g} (t : Λ.ES h E δ ψ φ) (h1 : g ≤ 2 * h * δ) (h2 : g ≤ 2 * h * (2 * (1 - ρ)))
    (v : Fn V) (hv : Ex (ψ * v) = 0) : (E + g) * Ex (v * v) ≤ Ex (v * Hm Λ.nb h v) :=
  variational (Hm_symm _ _) fun χ e a b => by
    --> ⊢ Ex (χ * v) = 0
    rcases s.cases a with c | c | ⟨-, χ', x, c, d⟩
    --> c : χ = Ex (χ * ψ) • ψ
    · rw [c]; /-> ⊢ Ex (Ex (χ * ψ) • ψ * v) = 0 -/ simp [hv]
    --> c : E + 2 * h * (2 * (1 - ρ)) ≤ e
    · linarith
    --> χ' : Fn V;  x : V;  c : (Hm Λ.nb h) χ' = e • χ';  d : Ex (χ' * (Z x * ψ)) ≠ 0
    · exact absurd (t.least _ _ x c (by linarith)) d
end Lat
end TF
end
/-! The ground state is log-supermodular, and what that gives for the two-point function. -/
noncomputable section
namespace TF
open Finset
variable {V : Type} [Fintype V] [DecidableEq V]
lemma flip_reach (τ : V → Bool) (P : (V → Bool) → Prop) (hP : ∀ σ x, σ x ≠ τ x → P σ → P (flipAt x σ)) {σ} (h : P σ) : P τ := by
  suffices ∀ s : Finset V, P (s.piecewise τ σ) by simpa using this univ
  intro s
  --> s : Finset V
  induction s using Finset.induction_on with
  --> ⊢ P (∅.piecewise τ σ)
  | empty => simpa
  | insert a s _ ih =>
    --> a : V;  a✝ : a ∉ s;  ih : P (s.piecewise τ σ)  ⊢ P ((insert a s).piecewise τ σ)
    rw [piecewise_insert]
    --> ⊢ P (Function.update (s.piecewise τ σ) a (τ a))
    by_cases c : s.piecewise τ σ a = τ a
    --> c : s.piecewise τ σ a = τ a
    · rwa [← c, Function.update_eq_self]
    --> c : ¬s.piecewise τ σ a = τ a
    · rw [Bool.eq_not_of_ne (Ne.symm c)]; /-> ⊢ P (Function.update (s.piecewise τ σ) a !s.piecewise τ σ a) -/ exact hP _ a c ih
variable {d : ℕ} {nb : V → Fin d → V} {h E : ℝ} {ψ : Fn V}
lemma eig_at (eig : Hm nb h ψ = E • ψ) (σ) : h * ∑ x, ψ (flipAt x σ) = (-E - Pot nb σ) * ψ σ := by
  have := congrFun eig σ; simp [Hm_apply, fl_apply] at this; /-> this : -(Pot nb σ * ψ σ) - h * ∑ c, ψ (flipAt c σ) = E * ψ σ -/ linarith
lemma flip_lattice (σ τ : V → Bool) (x : V) :
    flipAt x σ ⊔ τ = (if τ x then σ ⊔ τ else flipAt x (σ ⊔ τ)) ∧ flipAt x σ ⊓ τ = if τ x then flipAt x (σ ⊓ τ) else σ ⊓ τ := by
  constructor <;> ext y <;> by_cases c : y = x <;> cases k : τ x <;> simp [flipAt, c, k]
theorem fkg (hh : 0 < h) (pos : ∀ σ, 0 < ψ σ) (eig : Hm nb h ψ = E • ψ) (σ τ) : ψ σ * ψ τ ≤ ψ (σ ⊔ τ) * ψ (σ ⊓ τ) := by
  let R (σ τ) := ψ σ * ψ τ / (ψ (σ ⊔ τ) * ψ (σ ⊓ τ))
  let r (x σ) := ψ (flipAt x σ) / ψ σ
  have n (σ) := (pos σ).ne'
  --> n : ∀ (σ : V → Bool), ψ σ ≠ 0
  have r0 (x σ) : 0 < r x σ := div_pos (pos _) (pos _)
  have R0 (σ τ) : 0 < R σ τ := div_pos (mul_pos (pos _) (pos _)) (mul_pos (pos _) (pos _))
  have sy (σ τ) : R σ τ = R τ σ := by simp only [R, sup_comm σ, inf_comm σ, mul_comm (ψ σ)]
  have f1 (σ τ x) : R (flipAt x σ) τ * r x (if τ x then σ ⊓ τ else σ ⊔ τ) = R σ τ * r x σ := by
    simp only [R, r, flip_lattice]; /-> ⊢ ψ (flipAt x σ) * ψ τ / (ψ (if τ x = true then σ ⊔ τ else flipAt x (σ ⊔ τ)) * ψ (if τ x = true then flipAt x (σ ⊓ τ) else σ ⊓ τ)) * (ψ (flipAt x …) / ψ (if τ x = true then σ ⊓ τ else σ ⊔ τ)) = ψ σ * ψ τ / (ψ (σ ⊔ τ) * ψ (σ ⊓ τ)) * (ψ (flipAt x σ) / ψ σ) -/ split_ifs <;> field_simp [n]
  have f2 (σ τ x) (e : σ x = τ x) : R (flipAt x σ) (flipAt x τ) * (r x (σ ⊔ τ) * r x (σ ⊓ τ)) = R σ τ * (r x σ * r x τ) := by
    have : flipAt x σ ⊔ flipAt x τ = flipAt x (σ ⊔ τ) ∧ flipAt x σ ⊓ flipAt x τ = flipAt x (σ ⊓ τ) := by
      constructor <;> ext y <;> by_cases c : y = x <;> simp [flipAt, c, e]
    simp only [R, r, this]; /-> ⊢ ψ (flipAt x σ) * ψ (flipAt x τ) / (ψ (flipAt x (σ ⊔ τ)) * ψ (flipAt x (σ ⊓ τ))) * (ψ (flipAt x (σ ⊔ τ)) / ψ (σ ⊔ τ) * (ψ (flipAt x (σ ⊓ τ)) / ψ (σ ⊓ τ))) = ψ σ * ψ τ / (ψ (σ ⊔ τ) * ψ (σ ⊓ τ)) * (ψ (flipAt x σ) / ψ σ * (ψ (flipAt x τ) / ψ τ)) -/ field_simp [n]
  obtain ⟨⟨α, β⟩, mx⟩ := Finite.exists_max fun p : (V → Bool) × (V → Bool) => R p.1 p.2
  --> α β : V → Bool;  mx : ∀ (x : (V → Bool) × (V → Bool)), R x.1 x.2 ≤ R (α, β).1 (α, β).2
  suffices R β β = R α β from (div_le_one (mul_pos (pos _) (pos _))).1 ((mx (σ, τ)).trans (this.ge.trans (by simp [R, n])))
  --> ⊢ R β β = R α β
  refine flip_reach β (fun σ => R σ β = R α β) (fun σ x ne m => ?_) (σ := α) rfl
  --> x : V;  ne : σ x ≠ β x;  m : R σ β = R α β  ⊢ R (flipAt x σ) β = R α β
  have le {σ' τ' a b} (e : R σ' τ' * a = R σ β * b) (ha : 0 < a) : b ≤ a :=
    le_of_mul_le_mul_left (by rw [← e, m]; exact mul_le_mul_of_nonneg_right (mx (σ', τ')) ha.le) (R0 σ β)
  have l1 (x) := le (f1 σ β x) (r0 _ _)
  --> l1 : ∀ (x : V), r x σ ≤ r x (if β x = true then σ ⊓ β else σ ⊔ β)
  have l2 (x) := le ((f1 β σ x).trans (by rw [sy])) (r0 _ _)
  --> l2 : ∀ (x : V), r x β ≤ r x (if σ x = true then β ⊓ σ else β ⊔ σ)
  rw [sup_comm, inf_comm] at l2
  --> l2 : ∀ (x : V), r x β ≤ r x (if σ x = true then σ ⊓ β else σ ⊔ β)
  have each (x) (_ : x ∈ univ) : r x σ + r x β ≤ r x (σ ⊔ β) + r x (σ ⊓ β) := by
    have a := l1 x; have b := l2 x; have u := r0 x (σ ⊔ β); have v := r0 x (σ ⊓ β)
    --> a : r x σ ≤ r x (if β x = true then σ ⊓ β else σ ⊔ β)
    --> b : r x β ≤ r x (if σ x = true then σ ⊓ β else σ ⊔ β);  u : 0 < r x (σ ⊔ β);  v : 0 < r x (σ ⊓ β)
    have c (e) := le (f2 σ β x e) (mul_pos u v)
    --> c : σ x = β x → r x σ * r x β ≤ r x (σ ⊔ β) * r x (σ ⊓ β)
    cases p : σ x <;> cases q : β x <;> simp only [p, q, if_true, if_false, Bool.false_eq_true, forall_const] at a b c <;>
      nlinarith [mul_nonneg (sub_nonneg.2 a) (sub_nonneg.2 b)]
  have tot (σ) : h * ∑ x, r x σ = -E - Pot nb σ := by simp only [r]; /-> ⊢ h * ∑ x, ψ (flipAt x σ) / ψ σ = -E - Pot nb σ -/ rw [← sum_div, ← mul_div_assoc, eig_at eig, mul_div_cancel_right₀ _ (n σ)]
  have pot : Pot nb σ + Pot nb β ≤ Pot nb (σ ⊔ β) + Pot nb (σ ⊓ β) := by
    simp only [Pot, Finset.sum_apply, ← sum_add_distrib]
    --> ⊢ ∑ x, ∑ x_1, ((Z x * Z (nb x x_1)) σ + (Z x * Z (nb x x_1)) β) ≤ ∑ x, ∑ x_1, ((Z x * Z (nb x x_1)) (σ ⊔ β) + (Z x * Z (nb x x_1)) (σ ⊓ β))
    refine sum_le_sum fun x _ => sum_le_sum fun k _ => ?_
    --> ne : σ x✝² ≠ β x✝²;  x✝¹ : x ∈ univ;  k : Fin d;  x✝ : k ∈ univ
    --> ⊢ (Z x * Z (nb x k)) σ + (Z x * Z (nb x k)) β ≤ (Z x * Z (nb x k)) (σ ⊔ β) + (Z x * Z (nb x k)) (σ ⊓ β)
    cases a : σ x <;> cases b : β x <;> cases c : σ (nb x k) <;> cases e : β (nb x k) <;> norm_num [Z, a, b, c, e]
  have eq := (sum_eq_sum_iff_of_le each).1 (le_antisymm (sum_le_sum each) (le_of_mul_le_mul_left (by
    --> ⊢ h * ∑ i, (r i (σ ⊔ β) + r i (σ ⊓ β)) ≤ h * ∑ i, (r i σ + r i β)
    simp only [sum_add_distrib, mul_add, tot]; linarith) hh)) x (mem_univ x)
  --> eq : r x σ + r x β = r x (σ ⊔ β) + r x (σ ⊓ β)
  have : r x (if β x then σ ⊓ β else σ ⊔ β) = r x σ := by
    have a := l1 x; have b := l2 x
    --> a : r x σ ≤ r x (if β x = true then σ ⊓ β else σ ⊔ β)
    --> b : r x β ≤ r x (if σ x = true then σ ⊓ β else σ ⊔ β)
    rw [Bool.eq_not_of_ne ne] at b
    --> b : r x β ≤ r x (if (!β x) = true then σ ⊓ β else σ ⊔ β)
    cases q : β x <;> simp [q] at a b ⊢ <;> linarith
  exact (mul_right_cancel₀ (r0 x σ).ne' (by rw [← f1 σ β x, this])).trans m
theorem mean_field (hh : 0 < h) (pos : ∀ σ, 0 < ψ σ) (eig : Hm nb h ψ = E • ψ) (even : gf ψ = ψ) {x b : V} (hb : b ≠ x) {w : Fn V}
    (hw : fl x ψ = fexp w * ψ) : Ex (ψ * ψ * ((1 + w) * (Z x * Z b))) ≤ 0 := by
  have n (σ) := (pos σ).ne'
  --> n : ∀ (σ : V → Bool), ψ σ ≠ 0
  let g (t : ℝ) := t + 2 / (1 + Real.exp t * Real.exp t) - 1
  have gm : Monotone g := monotone_of_hasDerivAt_nonneg (fun t => ((hasDerivAt_id' t).add ((hasDerivAt_const t (2 : ℝ)).div
    (((Real.hasDerivAt_exp t).mul (Real.hasDerivAt_exp t)).const_add 1) (by dsimp; positivity))).sub_const 1) fun t => by
      --> t : ℝ
      --> ⊢ 0 t ≤ 1 + (0 * (1 + (Real.exp * Real.exp) t) - 2 * (Real.exp t * Real.exp t + Real.exp t * Real.exp t)) / (1 + (Real.exp * Real.exp) t) ^ 2
      dsimp; rw [one_add_div (by positivity)]
      --> ⊢ 0 ≤ ((1 + Real.exp t * Real.exp t) ^ 2 + (0 * (1 + Real.exp t * Real.exp t) - …)) / (1 + Real.exp t * Real.exp t) ^ 2
      exact div_nonneg (by nlinarith [sq_nonneg (1 - Real.exp t * Real.exp t)]) (by positivity)
  let q (σ) := ψ (Function.update σ x true) / ψ (Function.update σ x false)
  have q0 (σ) : 0 < q σ := div_pos (pos _) (pos _)
  let f : Fn V := fun σ => g (Real.log (q σ))
  have fm : Monotone f := fun σ τ st => gm (Real.log_le_log (q0 σ) ((div_le_div_iff₀ (pos _) (pos _)).2 (by
    --> σ τ : V → Bool;  st : σ ≤ τ
    --> ⊢ ψ (Function.update σ x true) * ψ (Function.update τ x false) ≤ ψ (Function.update τ x true) * ψ (Function.update σ x false)
    refine (fkg hh pos eig _ _).trans (le_of_eq ?_)
    --> ⊢ ψ (Function.update σ x true ⊔ Function.update τ x false) * ψ (Function.update σ x true ⊓ Function.update τ x false) = …
    congr 2 <;> ext y <;> by_cases c : y = x <;> have := st y <;> revert this <;> cases k : σ y <;> cases l : τ y <;> simp [c, k, l])))
  have z : ∑ σ, ψ σ * ψ σ * Z b σ = 0 := by
    have : Ex (gf (ψ * ψ * Z b)) = Ex (ψ * ψ * Z b) := Ex_pull (Function.Involutive.bijective fun σ => by simp) _
    rw [map_mul gf, map_mul gf, even, gf_Z, mul_neg, map_neg, CharZero.neg_eq_self_iff] at this
    --> this : Ex (ψ * ψ * Z b) = 0
    exact (div_eq_zero_iff.1 this).resolve_right card_conf_pos.ne'
  have cov : 0 ≤ Ex (ψ * ψ * (f * Z b)) := by
    have := _root_.fkg (μ := ψ * ψ) (f := fun σ => f σ - f ⊥) (g := fun σ => Z b σ + 1) (fun σ => mul_self_nonneg (ψ σ)) (fun σ => sub_nonneg.2 (fm bot_le))
      (fun σ => by cases k : σ b <;> simp [Z, k]) (fun _ _ k => sub_le_sub_right (fm k) _)
      (fun σ τ st => by have := st b; revert this; cases k : σ b <;> cases l : τ b <;> simp [Z, k, l]) fun σ τ => by
        --> σ τ : V → Bool  ⊢ (ψ * ψ) σ * (ψ * ψ) τ ≤ (ψ * ψ) (σ ⊓ τ) * (ψ * ψ) (σ ⊔ τ)
        have := mul_self_le_mul_self (mul_pos (pos σ) (pos τ)).le (fkg hh pos eig σ τ)
        --> this : ψ σ * ψ τ * (ψ σ * ψ τ) ≤ ψ (σ ⊔ τ) * ψ (σ ⊓ τ) * (ψ (σ ⊔ τ) * ψ (σ ⊓ τ))
        simp only [Pi.mul_apply]; /-> ⊢ ψ σ * ψ σ * (ψ τ * ψ τ) ≤ ψ (σ ⊓ τ) * ψ (σ ⊓ τ) * (ψ (σ ⊔ τ) * ψ (σ ⊔ τ)) -/ linarith
    --> this : (∑ a, (ψ * ψ) a * (f a - f ⊥)) * ∑ a, (ψ * ψ) a * (Z b a + 1) ≤ (∑ a, (ψ * ψ) a) * ∑ a, (ψ * ψ) a * ((f a - f ⊥) * (Z b a + 1))
    have e (σ) : ψ σ * ψ σ * ((f σ - f ⊥) * Z b σ) = ψ σ * ψ σ * (f σ * Z b σ) - f ⊥ * (ψ σ * ψ σ * Z b σ) := by ring
    simp only [Pi.mul_apply, mul_add, mul_one, sum_add_distrib, e, sum_sub_distrib, ← mul_sum, z] at this
    --> this : (∑ x, ψ x * ψ x * (f x - f ⊥)) * 0 + (∑ x, ψ x * ψ x * (f x - f ⊥)) * ∑ x, ψ x * ψ x ≤ (∑ x, ψ x * ψ x) * (∑ x, ψ x * ψ x * (f x * Z b x) - f ⊥ * 0) + (∑ x, ψ x * ψ x) * ∑ x, ψ x * ψ x * (f x - f ⊥)
    have p := sum_pos (fun σ (_ : σ ∈ univ) => mul_pos (pos σ) (pos σ)) univ_nonempty
    --> p : 0 < ∑ i, ψ i * ψ i
    exact div_nonneg (le_of_mul_le_mul_left (by simp only [Pi.mul_apply]; linarith) p) card_conf_pos.le
  have ew (σ) : w σ = Real.log (ψ (flipAt x σ)) - Real.log (ψ σ) := by
    rw [← fl_apply x ψ σ, hw]; /-> ⊢ w σ = Real.log ((fexp w * ψ) σ) - Real.log (ψ σ) -/ simp [fexp, Real.log_mul, n]
  have := Ex_odd (x := x) (F := ψ * ψ * ((1 + w) * (Z x * Z b)) + ψ * ψ * (f * Z b)) (by
    --> ⊢ (fl x) (ψ * ψ * ((1 + w) * (Z x * Z b)) + ψ * ψ * (f * Z b)) = -(ψ * ψ * ((1 + w) * (Z x * Z b)) + ψ * ψ * (f * Z b))
    ext σ
    --> σ : V → Bool  ⊢ (fl x) … σ = (-…) σ
    have ff : f (flipAt x σ) = f σ := by simp [f, q, flipAt]
    simp only [fl_apply, Pi.add_apply, Pi.mul_apply, Pi.neg_apply, Pi.one_apply, ew, flipAt_flipAt, ff, Z_flip, hb, if_true, if_false]
    --> ⊢ ψ (flipAt x σ) * ψ (flipAt x σ) * ((1 + (Real.log (ψ σ) - Real.log (ψ (flipAt x σ)))) * (-Z x σ * Z b σ)) + ψ (flipAt x σ) * ψ (flipAt x σ) * (f σ * Z b σ) = -(ψ σ * ψ σ * ((1 + (Real.log (ψ (flipAt x σ)) - Real.log (ψ σ))) * (Z x σ * Z b σ)) + ψ σ * ψ σ * (f σ * Z b σ))
    simp only [f, g, Real.exp_log (q0 σ)]
    --> ⊢ … + ψ (flipAt x σ) * ψ (flipAt x σ) * ((Real.log (q σ) + 2 / (1 + q σ * q σ) - 1) * Z b σ) = -(… + ψ σ * ψ σ * ((Real.log (q σ) + 2 / (1 + q σ * q σ) - 1) * Z b σ))
    have p1 := pos σ; have p2 := pos (flipAt x σ)
    --> p1 : 0 < ψ σ;  p2 : 0 < ψ (flipAt x σ)
    have e1 := Function.update_eq_self x σ
    --> e1 : Function.update σ x (σ x) = σ
    have e2 : Function.update σ x (!σ x) = flipAt x σ := rfl
    generalize Z b σ = s
    --> s : ℝ
    --> ⊢ ψ (flipAt x σ) * ψ (flipAt x σ) * (… * (-Z x σ * s)) + ψ (flipAt x σ) * ψ (flipAt x σ) * (… * s) = -(ψ σ * ψ σ * (… * (Z x σ * s)) + ψ σ * ψ σ * (… * s))
    cases k : σ x <;> simp only [k, Bool.not_true, Bool.not_false] at e1 e2 <;>
      simp only [q, e1, e2, Z, k, Real.log_div (n _) (n _), if_true, if_false, Bool.false_eq_true] <;> field_simp <;> ring)
  --> this : Ex (ψ * ψ * ((1 + w) * (Z x * Z b)) + ψ * ψ * (f * Z b)) = 0
  rw [map_add] at this; /-> this : Ex (ψ * ψ * ((1 + w) * (Z x * Z b))) + Ex (ψ * ψ * (f * Z b)) = 0 -/ linarith
end TF
end
/-! The gap, to first order in the residuals, with a bound on the second order. -/
noncomputable section
namespace TF
open Finset
variable {V : Type} [Fintype V] [DecidableEq V] [AddCommGroup V]
/-- Moments with 0, 1 or 2 ghosts that obey the Gaussian inequalities. -/
structure WickSys (μ : ℕ → Fn V →ₗ[ℝ] ℝ) : Prop where
  pos : ∀ j A, 0 ≤ μ j (ZS A)
  one : μ 0 1 = 1
  le : ∀ A, μ 0 (ZS A) ≤ 1
  w0 : ∀ A x, x ∉ A → μ 0 (Z x * ZS A) ≤ ∑ y ∈ A, μ 0 (Z x * Z y) * μ 0 (ZS A * Z y)
  w1 : ∀ j < 2, ∀ A, μ (j + 1) (ZS A) ≤ ∑ y ∈ A, μ j (ZS A * Z y)
namespace Lat
variable {Λ : Lat V} {h ρ E δ : ℝ} {ψ r φ : Fn V}
lemma stable {e : Fn V} (hr : nrm (r - 1) ≤ ρ) (d0 : 0 ≤ δ) (inv : Λ.Inv e) (odd : gf e = -e) (z : Ex (e * Z 0) = 0) :
    ∃ ν S, Λ.InvL ν ∧ Bdd ν 1 ∧ ν 1 = 0 ∧ ν (Z 0) = 0 ∧ nrm (D e) ≤ S ∧ nrm e ≤ Fintype.card V * S ∧
      Fintype.card V * ((1 - ρ - δ / 3) * S) ≤ ν (Λ.Sym (r * D e) - δ • e) := by
  obtain ⟨ν, a1, a2, a3, a4, a5⟩ := inv.sign
  --> ν : Fn V →ₗ[ℝ] ℝ;  a1 : Λ.InvL ν;  a2 : Bdd ν 1
  --> a3 : ∀ (A : Finset V), (co A) e * ν (ZS A) = |(co A) e|;  a4 : ν e = nrm e
  --> a5 : ∀ (A : Finset V), (co A) e = 0 → ν (ZS A) = 0
  have N := card_pos' (V := V)
  --> N : 0 < ↑(Fintype.card V)
  have z1 (x) : co {x} e = 0 := by rw [co_apply, ZS_single, inv.site, z]
  have ex : (Fintype.card V : ℝ) • D e = ∑ A, co A e • D (Λ.Sym (ZS A)) := by
    rw [← map_smul, ← inv.sym]; /-> ⊢ D (Λ.Sym e) = ∑ A, (co A) e • D (Λ.Sym (ZS A)) -/ exact lin_expand (D ∘ₗ Λ.Sym) e
  have eS : Fintype.card V * ν (D e) = ∑ A, |co A e| * A.card := by
    rw [← smul_eq_mul, ← map_smul, ex, map_sum]
    --> ⊢ ∑ x, ν ((co x) e • D (Λ.Sym (ZS x))) = ∑ A, |(co A) e| * ↑(#A)
    exact sum_congr rfl fun A _ => by rw [map_smul, a1.DS, ← a3, smul_eq_mul]; /-> A : Finset V;  x✝ : A ∈ univ  ⊢ (co A) e * (↑(#A) * ν (ZS A)) = (co A) e * ν (ZS A) * ↑(#A) -/ ring
  have n1 : nrm (D e) ≤ ν (D e) := by
    refine le_of_mul_le_mul_left ?_ N
    --> ⊢ ↑(Fintype.card V) * nrm (D e) ≤ ↑(Fintype.card V) * ν (D e)
    rw [eS, ← abs_of_pos N, ← nrm_smul, ex]
    --> ⊢ nrm (∑ A, (co A) e • D (Λ.Sym (ZS A))) ≤ ∑ A, |(co A) e| * ↑(#A)
    exact (nrm_sum _ _).trans (sum_le_sum fun A _ => by rw [nrm_smul]; gcongr; /-> A : Finset V;  x✝ : A ∈ univ  ⊢ nrm (D (Λ.Sym (ZS A))) ≤ ↑(#A) -/ exact Λ.nrm_DS A)
  have n2 : nrm e * 3 ≤ Fintype.card V * ν (D e) := by
    rw [eS, nrm, sum_mul]; refine sum_le_sum fun A _ => ?_
    --> A : Finset V;  x✝ : A ∈ univ  ⊢ |(co A) e| * 3 ≤ |(co A) e| * ↑(#A)
    rcases (by omega : A.card % 2 = 0 ∨ A.card = 1 ∨ 3 ≤ A.card) with c | c | c
    --> c : #A % 2 = 0
    · simp [co_even odd c]
    --> c : #A = 1
    · obtain ⟨x, rfl⟩ := card_eq_one.1 c; /-> x : V;  x✝ : {x} ∈ univ;  c : #{x} = 1  ⊢ |(co {x}) e| * 3 ≤ |(co {x}) e| * ↑(#{x}) -/ simp [z1]
    --> c : 3 ≤ #A
    · gcongr; /-> ⊢ 3 ≤ ↑(#A) -/ exact_mod_cast c
  refine ⟨ν, ν (D e), a1, a2, a5 ∅ (co_even odd rfl), by simpa using a5 _ (z1 0), n1, by linarith [nrm_nonneg e], ?_⟩
  --> ⊢ ↑(Fintype.card V) * ((1 - ρ - δ / 3) * ν (D e)) ≤ ν (Λ.Sym (r * D e) - δ • e)
  have := (abs_le.1 (a2.le' (nrm_mul hr n1))).1
  --> this : -(1 * (ρ * ν (D e))) ≤ ν ((r - 1) * D e)
  rw [sub_mul, map_sub, one_mul, one_mul] at this
  --> this : -(ρ * ν (D e)) ≤ ν (r * D e) - ν (D e)
  rw [map_sub, a1.sym, map_smul, a4, smul_eq_mul]
  --> ⊢ ↑(Fintype.card V) * ((1 - ρ - δ / 3) * ν (D e)) ≤ ↑(Fintype.card V) * ν (r * D e) - δ * nrm e
  nlinarith [mul_le_mul_of_nonneg_left this N.le, mul_le_mul_of_nonneg_left n2 d0]
lemma ES.orth (t : Λ.ES h E δ ψ φ) {A : Finset V} (hA : A.card % 2 = 0) : Ex (φ * ψ * ZS A) = 0 :=
  co_even (by rw [map_mul, t.odd, t.even, neg_mul]) hA
lemma ES.rough (s : Λ.GS h ρ E ψ r) (t : Λ.ES h E δ ψ φ) : 1 - ρ ≤ δ ∧ (δ < 3 * (1 - ρ) → Bdd (ip (φ * ψ)) (Ex (φ * ψ * Z 0))) := by
  obtain ⟨A, a, b, c⟩ := s.rough t.eig fun z => by simpa [z] using t.one
  --> A : Finset V;  a : Bdd (ip (φ * ψ)) |(ip (φ * ψ)) (ZS A)|;  b : (ip (φ * ψ)) (ZS A) ≠ 0
  --> c : 2 * h * (1 - ρ) * ↑(#A) ≤ E + 2 * h * δ - E
  have c : (1 - ρ) * A.card ≤ δ := le_of_mul_le_mul_left (by linarith) s.hh
  have := s.hρ
  --> this : ρ < 1
  rcases (by omega : A.card % 2 = 0 ∨ A.card = 1 ∨ 3 ≤ A.card) with k | k | k
  --> k : #A % 2 = 0
  · exact absurd (t.orth k) b
  --> k : #A = 1
  · obtain ⟨x, rfl⟩ := card_eq_one.1 k
    --> x : V;  a : Bdd (ip (φ * ψ)) |(ip (φ * ψ)) (ZS {x})|;  b : (ip (φ * ψ)) (ZS {x}) ≠ 0
    --> c✝ : 2 * h * (1 - ρ) * ↑(#{x}) ≤ E + 2 * h * δ - E;  c : (1 - ρ) * ↑(#{x}) ≤ δ;  k : #{x} = 1
    rw [ip_apply, ZS_single, (t.inv.mul s.inv).site, abs_of_pos t.pos] at a
    --> a : Bdd (ip (φ * ψ)) (Ex (φ * ψ * Z 0))
    exact ⟨by simpa using c, fun _ => a⟩
  --> k : 3 ≤ #A
  · have : (3 : ℝ) ≤ A.card := by exact_mod_cast k
    exact ⟨by nlinarith, fun _ => by nlinarith⟩

theorem perturb (s : Λ.GS h ρ E ψ r) (t : Λ.ES h E δ ψ φ) (top : δ < 3 * (1 - ρ)) {rt d F : Fn V}
    {ε ω an bn af wob εf ζ cap : ℝ} (hd : nrm d ≤ ε) (fd : fl 0 d = -d) (hrt : rt = r * fexp d) (hr : nrm (r - rt) ≤ (1 + ρ) * ε)
    (odd : gf F = -F) (ha : nrm (F - Z 0) ≤ an) (hb : nrm (D (Λ.Sym F)) ≤ bn) (hs : Λ.Small (rt * D (Λ.Sym F) - ω • F) af)
    (a1 : an < 1) (a2 : an + εf < 1) (w1 : wob < ω) (w2 : ω + wob < 3 * (1 - ρ)) (e1 : wob = (af + (1 + ρ) * ε * bn) / (1 - an))
    (e2 : εf = wob / (1 - ρ - (ω + wob) / 3)) (e3 : ζ = (1 + an + εf) / (ω - wob)) (hcap : 2 * (1 + ρ) * (bn + εf) ≤ (1 - ρ) * (ζ * cap)) :
    ∃ μ : ℕ → Fn V →ₗ[ℝ] ℝ, WickSys μ ∧ (∀ j, Λ.InvL (μ j)) ∧ Bdd (μ 1) 1 ∧ Bdd (μ 2) cap ∧ μ 0 = ip (ψ * ψ) ∧
      0 < ζ ∧ μ 1 (Z 0) = 1 ∧ |(δ - ω) * μ 1 F - μ 1 (rt * D (Λ.Sym F) - ω • F) + ζ * μ 2 (rt + h⁻¹ • Λ.Vloc) / 2| ≤
        (1 + ρ) * ((Real.exp ε - 1) * ε) * (bn + ζ * cap / 2) + (1 + ρ) * ε * εf := by
  have N := card_pos' (V := V)
  --> N : 0 < ↑(Fintype.card V)
  have hρ := s.hρ
  --> hρ : ρ < 1
  have d0 : 0 < δ := by linarith [(t.rough s).1]
  have nr : nrm r ≤ 1 + ρ := by have := nrm_add 1 (r - 1); simp at this; /-> this : nrm r ≤ 1 + nrm (r - 1) -/ linarith [s.small]
  obtain ⟨z, hz⟩ : ∃ z, Ex (φ * ψ * Z 0) = z := ⟨_, rfl⟩
  have z0 : 0 < z := hz ▸ t.pos
  have hzy (y) : Ex (φ * ψ * Z y) = z := ((t.inv.mul s.inv).site y).trans hz
  obtain ⟨m, mi, hm⟩ : ∃ m, Λ.InvL m ∧ ∀ G, m G = z⁻¹ * Ex (φ * ψ * G) :=
    ⟨_, ((t.inv.mul s.inv).smul z⁻¹).ip, by simp [ip_apply]⟩
  have mb : Bdd m 1 := fun A => by
    --> A : Finset V  ⊢ |m (ZS A)| ≤ 1
    rw [hm, abs_mul, abs_of_pos (inv_pos.2 z0)]; /-> ⊢ z⁻¹ * |Ex (φ * ψ * ZS A)| ≤ 1 -/ exact inv_mul_le_one_of_le₀ (hz ▸ (t.rough s).2 top A) z0.le
  have m1 : m 1 = 0 := by rw [hm, show Ex (φ * ψ * 1) = 0 from t.orth (A := ∅) rfl, mul_zero]
  have mF : |m F - 1| ≤ an := by have := mb.le' ha; /-> this : |m (F - Z 0)| ≤ 1 * an -/ rwa [map_sub, hm (Z 0), hz, inv_mul_cancel₀ z0.ne', one_mul] at this
  rw [abs_le] at mF
  --> mF : -an ≤ m F - 1 ∧ m F - 1 ≤ an
  have gen {G} (hG : Λ.Inv G) : Hm Λ.nb h (G * ψ) = (E • G + (2 * h) • Λ.Sym (r * D G)) * ψ := by
    have := s.eig
    --> this : (Hm Λ.nb h) ψ = E • ψ
    rw [Hm_apply, s.inv.sum_fl, s.fl, s.inv.sym_mul] at this
    --> this : -(Pot Λ.nb * ψ) - h • (Λ.Sym r * ψ) = E • ψ
    rw [Hm_apply, (hG.mul s.inv).sum_fl, map_mul, s.fl, ← mul_assoc (fl 0 G), s.inv.sym_mul, D_apply, mul_smul_comm, map_smul, mul_sub, map_sub,
      hG.sym_mul, mul_comm r]
    --> ⊢ -(Pot Λ.nb * (G * ψ)) - h • (Λ.Sym ((fl 0) G * r) * ψ) = (E • G + (2 * h) • (1 / 2) • (Λ.Sym r * G - Λ.Sym ((fl 0) G * r))) * ψ
    ext σ; have := congrFun this σ
    --> σ : V → Bool;  this : (-(Pot Λ.nb * ψ) - h • (Λ.Sym r * ψ)) σ = (E • ψ) σ
    --> ⊢ (-(Pot Λ.nb * (G * ψ)) - h • (Λ.Sym ((fl 0) G * r) * ψ)) σ = (… * ψ) σ
    simp only [Pi.sub_apply, Pi.neg_apply, Pi.mul_apply, Pi.smul_apply, Pi.add_apply, smul_eq_mul] at this ⊢
    --> this : -(Pot Λ.nb σ * ψ σ) - h * (Λ.Sym r σ * ψ σ) = E * ψ σ
    --> ⊢ -(Pot Λ.nb σ * (G σ * ψ σ)) - h * (Λ.Sym ((fl 0) G * r) σ * ψ σ) = (E * G σ + 2 * h * (1 / 2 * (Λ.Sym r σ * G σ - Λ.Sym ((fl 0) G * r) σ))) * ψ σ
    linear_combination G σ * this
  set B := D (Λ.Sym F) with hB
  --> ⊢ ∃ μ, WickSys μ ∧ (∀ (j : ℕ), Λ.InvL (μ j)) ∧ Bdd (μ 1) 1 ∧ Bdd (μ 2) cap ∧ μ 0 = ip (ψ * ψ) ∧ 0 < ζ ∧ (μ 1) (Z 0) = 1 ∧ |(δ - ω) * (μ 1) F - (μ 1) (rt * B - ω • F) + ζ * (μ 2) (rt + h⁻¹ • Λ.Vloc) / 2| ≤ …
  have eig : m (r * B) = δ * m F := by
    have a := Hm_symm Λ.nb h φ (Λ.Sym F * ψ)
    --> a : Ex ((Hm Λ.nb h) φ * (Λ.Sym F * ψ)) = Ex (φ * (Hm Λ.nb h) (Λ.Sym F * ψ))
    have e (G) : Ex (φ * (G * ψ)) = z * m G := by rw [hm, mul_inv_cancel_left₀ z0.ne', mul_comm G, mul_assoc]
    rw [t.eig, gen (Λ.inv_Sym F), smul_mul_assoc, map_smul, e, e] at a
    --> a : (E + 2 * h * δ) • (z * m (Λ.Sym F)) = z * m (E • Λ.Sym F + (2 * h) • Λ.Sym (r * D (Λ.Sym F)))
    simp only [map_add, map_smul, mi.sym, smul_eq_mul, ← hB] at a
    --> a : (E + 2 * h * δ) * (z * (↑(Fintype.card V) * m F)) = z * (E * (↑(Fintype.card V) * m F) + 2 * h * (↑(Fintype.card V) * m (r * B)))
    exact mul_left_cancel₀ (mul_pos (mul_pos s.hh z0) N).ne' (by linarith)
  have crude {ν} (n1 : Λ.InvL ν) (n2 : Bdd ν 1) (n3 : ν 1 = 0) : |ν (r * B) - ω * ν F| ≤ wob * (1 - an) := by
    rw [e1, div_mul_cancel₀ _ (by linarith)]
    --> ⊢ |ν (r * B) - ω * ν F| ≤ af + (1 + ρ) * ε * bn
    refine le_trans (le_of_eq ?_) ((abs_add_le _ _).trans (add_le_add (hs.abs n1 n2 n3) ((n2.le' (nrm_mul hr hb)).trans (one_mul _).le)))
    --> ⊢ |ν (r * B) - ω * ν F| = |ν (rt * B - ω • F) + ν ((r - rt) * B)|
    simp [sub_mul]
  have dw : |δ - ω| ≤ wob := by
    have := crude mi mb m1
    --> this : |m (r * B) - ω * m F| ≤ wob * (1 - an)
    rw [eig, ← sub_mul, abs_mul, abs_of_pos (by linarith : 0 < m F)] at this
    --> this : |δ - ω| * m F ≤ wob * (1 - an)
    exact le_of_mul_le_mul_right (by nlinarith [abs_nonneg (δ - ω)]) (sub_pos.2 a1)
  have dw' := abs_le.1 dw
  --> dw' : -wob ≤ δ - ω ∧ δ - ω ≤ wob
  obtain ⟨f, hf, fi, fo⟩ : ∃ f, φ = f * ψ ∧ Λ.Inv f ∧ gf f = -f := by
    refine ⟨φ / ψ, by ext σ; simp [(s.pos σ).ne'], fun x g hg => ?_, ?_⟩
    --> x : V;  g : ℕ;  hg : g < Λ.ng  ⊢ (Λ.act x g) (φ / ψ) = φ / ψ
    · exact congrArg₂ (· / ·) (t.inv x g hg) (s.inv x g hg)
    --> ⊢ gf (φ / ψ) = -(φ / ψ)
    · exact (congrArg₂ (· / ·) t.odd t.even).trans (by ext; /-> x✝ : V → Bool  ⊢ (-φ / ψ) x✝ = (-(φ / ψ)) x✝ -/ simp [neg_div])
  have Lf : Λ.Sym (r * D f) = δ • f := by
    ext σ
    --> σ : V → Bool  ⊢ Λ.Sym (r * D f) σ = (δ • f) σ
    have := congrFun t.eig σ
    --> this : (Hm Λ.nb h) φ σ = ((E + 2 * h * δ) • φ) σ
    rw [hf, gen fi] at this
    --> this : ((E • f + (2 * h) • Λ.Sym (r * D f)) * ψ) σ = ((E + 2 * h * δ) • (f * ψ)) σ
    simp only [Pi.mul_apply, Pi.smul_apply, Pi.add_apply, smul_eq_mul] at this ⊢
    --> this : (E * f σ + 2 * h * Λ.Sym (r * D f) σ) * ψ σ = (E + 2 * h * δ) * (f σ * ψ σ)
    --> ⊢ Λ.Sym (r * D f) σ = δ * f σ
    exact mul_left_cancel₀ (mul_pos s.hh (s.pos σ)).ne' (by linarith)
  have f0 : Ex (f * Z 0) ≠ 0 := fun c => by
    --> c : Ex (f * Z 0) = 0  ⊢ False
    obtain ⟨ν, S, -, -, -, -, -, b, c⟩ := stable s.small d0.le fi fo c
    --> ν : Fn V →ₗ[ℝ] ℝ;  S : ℝ;  b : nrm f ≤ ↑(Fintype.card V) * S
    --> c : ↑(Fintype.card V) * ((1 - ρ - δ / 3) * S) ≤ ν (Λ.Sym (r * D f) - δ • f)
    rw [Lf, sub_self, map_zero] at c
    --> c : ↑(Fintype.card V) * ((1 - ρ - δ / 3) * S) ≤ 0
    have : f = 0 := eq_zero_of_nrm (by nlinarith)
    simpa [hf, this] using t.one
  obtain ⟨κ, hκ⟩ : ∃ κ : ℝ, Ex ((κ • f - Λ.Sym F) * Z 0) = 0 := ⟨Ex (Λ.Sym F * Z 0) / Ex (f * Z 0), by simp [sub_mul, f0]⟩
  obtain ⟨ν, S, n1, n2, n3, n4, s1, s2, s3⟩ := stable s.small d0.le ((fi.smul κ).sub (Λ.inv_Sym F)) (by
    --> ⊢ gf (κ • f - Λ.Sym F) = -(κ • f - Λ.Sym F)
    have c (x g) : gf (Λ.act x g F) = Λ.act x g (gf F) := rfl
    simp [Sym_apply, fo, c, odd, neg_add_eq_sub]) hκ
  --> ν : Fn V →ₗ[ℝ] ℝ;  S : ℝ;  n1 : Λ.InvL ν;  n2 : Bdd ν 1;  n3 : ν 1 = 0;  n4 : ν (Z 0) = 0
  --> s1 : nrm (D (κ • f - Λ.Sym F)) ≤ S;  s2 : nrm (κ • f - Λ.Sym F) ≤ ↑(Fintype.card V) * S
  --> s3 : ↑(Fintype.card V) * ((1 - ρ - δ / 3) * S) ≤ ν (Λ.Sym (r * D (κ • f - Λ.Sym F)) - δ • (κ • f - Λ.Sym F))
  have Sf : S ≤ εf := by
    rw [map_sub D, map_smul D, mul_sub r, mul_smul_comm, map_sub Λ.Sym, map_smul Λ.Sym, Lf] at s3
    --> s3 : ↑(Fintype.card V) * ((1 - ρ - δ / 3) * S) ≤ ν (κ • δ • f - Λ.Sym (r * D (Λ.Sym F)) - δ • (κ • f - Λ.Sym F))
    simp only [map_sub, map_smul, n1.sym, smul_eq_mul, ← hB] at s3
    --> s3 : … ≤ κ * (δ * ν f) - ↑(Fintype.card V) * ν (r * B) - δ * (κ * ν f - ↑(Fintype.card V) * ν F)
    have a := (abs_le.1 (crude n1 n2 n3)).1
    --> a : -(wob * (1 - an)) ≤ ν (r * B) - ω * ν F
    have b := mul_le_mul dw (n2.le' ha) (abs_nonneg _) ((abs_nonneg _).trans dw)
    --> b : |δ - ω| * |ν (F - Z 0)| ≤ wob * (1 * an)
    rw [map_sub, n4, ← abs_mul] at b
    --> b : |(δ - ω) * (ν F - 0)| ≤ wob * (1 * an)
    have c : (1 - ρ - δ / 3) * S ≤ δ * ν F - ν (r * B) := le_of_mul_le_mul_left (by linarith) N
    rw [e2, le_div_iff₀ (by linarith)]
    --> ⊢ S * (1 - ρ - (ω + wob) / 3) ≤ wob
    nlinarith [(abs_le.1 b).2, (nrm_nonneg _).trans s1]
  have De : nrm (κ • D f - B) ≤ εf := by simpa using s1.trans Sf
  have f0 : 0 ≤ εf := (nrm_nonneg _).trans De
  have ζ0 : 0 < ζ := e3 ▸ div_pos (by linarith) (by linarith)
  obtain ⟨k0, k1⟩ : 0 ≤ κ * z ∧ κ * z ≤ ζ := by
    have a := abs_le.1 (mb.le' (s2.trans (mul_le_mul_of_nonneg_left Sf N.le)))
    --> a : -(1 * (↑(Fintype.card V) * εf)) ≤ m (κ • f - Λ.Sym F) ∧ m (κ • f - Λ.Sym F) ≤ 1 * (↑(Fintype.card V) * εf)
    rw [map_sub, map_smul, mi.sym, hm f, mul_assoc, mul_comm ψ, ← hf, t.one, smul_eq_mul] at a
    --> a : -(1 * (↑(Fintype.card V) * εf)) ≤ κ * (z⁻¹ * 1) - ↑(Fintype.card V) * m F ∧ κ * (z⁻¹ * 1) - ↑(Fintype.card V) * m F ≤ 1 * (↑(Fintype.card V) * εf)
    have b := (t.rule d0.le).1
    --> b : δ * (↑(Fintype.card V) * Ex (φ * ψ * Z 0) ^ 2) ≤ 1
    rw [hz] at b
    --> b : δ * (↑(Fintype.card V) * z ^ 2) ≤ 1
    obtain ⟨y, rfl⟩ : ∃ y, κ = Fintype.card V * y * z := ⟨κ / z / Fintype.card V, by field_simp⟩
    --> ⊢ 0 ≤ ↑(Fintype.card V) * y * z * z ∧ ↑(Fintype.card V) * y * z * z ≤ ζ
    rw [mul_one, mul_inv_cancel_right₀ z0.ne'] at a
    --> a : -(1 * (↑(Fintype.card V) * εf)) ≤ ↑(Fintype.card V) * y - ↑(Fintype.card V) * m F ∧ ↑(Fintype.card V) * y - ↑(Fintype.card V) * m F ≤ 1 * (↑(Fintype.card V) * εf)
    have y0 : m F - εf ≤ y := le_of_mul_le_mul_left (by linarith) N
    have y1 : y ≤ m F + εf := le_of_mul_le_mul_left (by linarith) N
    have y2 : 0 ≤ y := by linarith
    have p : 0 ≤ Fintype.card V * y * z * z := by positivity
    refine ⟨p, ?_⟩
    --> ⊢ ↑(Fintype.card V) * y * z * z ≤ ζ
    rw [e3, le_div_iff₀ (by linarith)]
    --> ⊢ ↑(Fintype.card V) * y * z * z * (ω - wob) ≤ 1 + an + εf
    linarith [mul_le_mul_of_nonneg_left b y2, mul_le_mul_of_nonneg_left (show ω - wob ≤ δ by linarith) p]
  obtain ⟨l, li, hl⟩ : ∃ l, Λ.InvL l ∧ ∀ G, l G = κ * z / ζ * (z⁻¹ * z⁻¹) * (Ex (φ * φ * G) - Ex (ψ * ψ * G)) :=
    ⟨_, (((t.inv.mul t.inv).sub (s.inv.mul s.inv)).smul (κ * z / ζ * (z⁻¹ * z⁻¹))).ip, by simp [ip_apply, sub_mul]⟩
  have l1 : l 1 = 0 := by simp [hl, s.one, t.one]
  have dlr {G} (hG : fl 0 G = -G) : Ex (ψ * ψ * (r * G)) = 0 := by
    rw [show ψ * ψ * (r * G) = ψ * fl 0 ψ * G by rw [s.fl]; /-> ⊢ ψ * ψ * (r * G) = ψ * (r * ψ) * G -/ ring]
    --> ⊢ Ex (ψ * (fl 0) ψ * G) = 0
    exact Ex_odd (x := 0) (by simp only [map_mul, fl_fl, hG]; /-> ⊢ (fl 0) ψ * ψ * -G = -(ψ * (fl 0) ψ * G) -/ ring)
  have link {G} (hG : fl 0 G = -G) : ζ * l (r * G) = 2 * m (r * G * (κ • D f)) := by
    have a := dlr (G := f * fl 0 f * G) (by simp only [map_mul, fl_fl, hG]; /-> ⊢ (fl 0) f * f * -G = -(f * (fl 0) f * G) -/ ring)
    --> a : Ex (ψ * ψ * (r * (f * (fl 0) f * G))) = 0
    have b : φ * ψ * (r * G * (f - fl 0 f)) = φ * φ * (r * G) - ψ * ψ * (r * (f * fl 0 f * G)) := by rw [hf]; /-> ⊢ f * ψ * ψ * (r * G * (f - (fl 0) f)) = f * ψ * (f * ψ) * (r * G) - ψ * ψ * (r * (f * (fl 0) f * G)) -/ ring
    simp only [hl, hm, dlr hG, D_apply, mul_smul_comm, map_smul, b, map_sub, a, smul_eq_mul]; /-> ⊢ ζ * (κ * z / ζ * (z⁻¹ * z⁻¹) * (Ex (φ * φ * (r * G)) - 0)) = 2 * (z⁻¹ * (κ * (1 / 2 * (Ex (φ * φ * (r * G)) - 0)))) -/ field_simp
  have lb : Bdd l cap := by
    obtain ⟨A, hA⟩ := exists_max l
    --> A : Finset V;  hA : Bdd l |l (ZS A)|
    refine fun C => (hA C).trans ?_
    --> C : Finset V  ⊢ |l (ZS A)| ≤ cap
    have p := (Λ.nrm_PP (ZS A)).trans (nrm_ZS A).le
    --> p : nrm (Λ.PP (ZS A)) ≤ 1
    have a := hA.le' (nrm_mul s.small p)
    --> a : |l ((r - 1) * Λ.PP (ZS A))| ≤ |l (ZS A)| * (ρ * 1)
    rw [sub_mul, one_mul, map_sub, li.PP l1, abs_sub_comm] at a
    --> a : |l (ZS A) - l (r * Λ.PP (ZS A))| ≤ |l (ZS A)| * (ρ * 1)
    have b := congrArg abs (link (G := Λ.PP (ZS A)) (fl_D _))
    --> b : |ζ * l (r * Λ.PP (ZS A))| = |2 * m (r * Λ.PP (ZS A) * κ • D f)|
    rw [abs_mul, abs_mul, abs_of_pos ζ0, abs_two] at b
    --> b : ζ * |l (r * Λ.PP (ZS A))| = 2 * |m (r * Λ.PP (ZS A) * κ • D f)|
    have c := mb.le' (nrm_mul (nrm_mul nr p) (show nrm (κ • D f) ≤ bn + εf by
      have := nrm_add B (κ • D f - B); rw [add_sub_cancel] at this; /-> this : nrm (κ • D f) ≤ nrm B + nrm (κ • D f - B) -/ linarith))
    --> c : |m (r * Λ.PP (ZS A) * κ • D f)| ≤ 1 * ((1 + ρ) * 1 * (bn + εf))
    have := mul_le_mul_of_nonneg_left ((abs_sub_abs_le_abs_sub _ _).trans a) ζ0.le
    --> this : ζ * (|l (ZS A)| - |l (r * Λ.PP (ZS A))|) ≤ ζ * (|l (ZS A)| * (ρ * 1))
    exact le_of_mul_le_mul_left (by linarith) (mul_pos (sub_pos.2 hρ) ζ0)
  refine ⟨fun j => if j = 0 then ip (ψ * ψ) else if j = 1 then m else l, ⟨fun j A => ?_, by simpa [ip_apply] using s.one, fun A => by
      --> A : Finset V  ⊢ (if 0 = 0 then ip (ψ * ψ) else if 0 = 1 then m else l) (ZS A) ≤ 1
      have := Ex_nonneg (F := ψ * ψ * (1 - ZS A)) fun σ => mul_nonneg (mul_self_nonneg _) (sub_nonneg.2 (abs_le.1 (abs_ZS A σ).le).2)
      --> this : 0 ≤ Ex (ψ * ψ * (1 - ZS A))
      simpa [mul_sub, s.one, ip_apply] using this, t.gauss.w0,
    fun j hj A => ?_⟩, fun j => ?_, mb, lb, rfl, ζ0, by simp [hm, hz, z0.ne'], ?_⟩
  --> j : ℕ;  A : Finset V  ⊢ 0 ≤ (if j = 0 then ip (ψ * ψ) else if j = 1 then m else l) (ZS A)
  · split_ifs
    --> h✝ : j = 0  ⊢ 0 ≤ (ip (ψ * ψ)) (ZS A)
    · exact PD_cone.mul t.pd t.pd A
    --> h✝¹ : ¬j = 0;  h✝ : j = 1  ⊢ 0 ≤ m (ZS A)
    · rw [hm]; /-> ⊢ 0 ≤ z⁻¹ * Ex (φ * ψ * ZS A) -/ exact mul_nonneg (by positivity) (PD_cone.mul t.pd' t.pd A)
    --> h✝¹ : ¬j = 0;  h✝ : ¬j = 1  ⊢ 0 ≤ l (ZS A)
    · rw [hl]; /-> ⊢ 0 ≤ κ * z / ζ * (z⁻¹ * z⁻¹) * (Ex (φ * φ * ZS A) - Ex (ψ * ψ * ZS A)) -/ exact mul_nonneg (by positivity) (sub_nonneg.2 (t.gauss.gks A))
  --> j : ℕ;  hj : j < 2;  A : Finset V
  --> ⊢ (if j + 1 = 0 then ip (ψ * ψ) else if j + 1 = 1 then m else l) (ZS A) ≤ ∑ y ∈ A, (if j = 0 then ip (ψ * ψ) else if j = 1 then m else l) (ZS A * Z y)
  · interval_cases j <;> norm_num
    --> hj : 0 < 2  ⊢ m (ZS A) ≤ ∑ x ∈ A, (ip (ψ * ψ)) (ZS A * Z x)
    · have := t.gauss.w1 A
      --> this : Ex (φ * ψ * ZS A) ≤ ∑ y ∈ A, Ex (φ * ψ * Z y) * Ex (ψ * ψ * (ZS A * Z y))
      simp only [hzy, ← mul_sum] at this
      --> this : Ex (φ * ψ * ZS A) ≤ z * ∑ i ∈ A, Ex (ψ * ψ * (ZS A * Z i))
      rw [hm, inv_mul_le_iff₀ z0]; /-> ⊢ Ex (φ * ψ * ZS A) ≤ z * ∑ x ∈ A, (ip (ψ * ψ)) (ZS A * Z x) -/ exact this
    --> hj : 1 < 2  ⊢ l (ZS A) ≤ ∑ x ∈ A, m (ZS A * Z x)
    · have := t.gauss.w2 A
      --> this : Ex (φ * φ * ZS A) ≤ Ex (ψ * ψ * ZS A) + ∑ y ∈ A, Ex (φ * ψ * Z y) * Ex (φ * ψ * (ZS A * Z y))
      simp only [hzy, ← mul_sum] at this
      --> this : Ex (φ * φ * ZS A) ≤ Ex (ψ * ψ * ZS A) + z * ∑ i ∈ A, Ex (φ * ψ * (ZS A * Z i))
      simp only [hl, hm, ← mul_sum]
      --> ⊢ κ * z / ζ * (z⁻¹ * z⁻¹) * (Ex (φ * φ * ZS A) - Ex (ψ * ψ * ZS A)) ≤ z⁻¹ * ∑ i ∈ A, Ex (φ * ψ * (ZS A * Z i))
      rw [mul_assoc]
      --> ⊢ κ * z / ζ * (z⁻¹ * z⁻¹ * (Ex (φ * φ * ZS A) - Ex (ψ * ψ * ZS A))) ≤ z⁻¹ * ∑ i ∈ A, Ex (φ * ψ * (ZS A * Z i))
      refine (mul_le_of_le_one_left (mul_nonneg (by positivity) (sub_nonneg.2 (t.gauss.gks A))) ((div_le_one ζ0).2 k1)).trans ?_
      --> ⊢ z⁻¹ * z⁻¹ * (Ex (φ * φ * ZS A) - Ex (ψ * ψ * ZS A)) ≤ z⁻¹ * ∑ i ∈ A, Ex (φ * ψ * (ZS A * Z i))
      rw [mul_assoc]; gcongr; rw [inv_mul_le_iff₀ z0]; /-> ⊢ Ex (φ * φ * ZS A) - Ex (ψ * ψ * ZS A) ≤ z * ∑ i ∈ A, Ex (φ * ψ * (ZS A * Z i)) -/ linarith
  --> j : ℕ  ⊢ Λ.InvL ((fun j => if j = 0 then ip (ψ * ψ) else if j = 1 then m else l) j)
  · dsimp only; split_ifs; /-> h✝ : j = 0  ⊢ Λ.InvL (ip (ψ * ψ)) -/ exacts [(s.inv.mul s.inv).ip, mi, li]
  --> ⊢ |(δ - ω) * ((fun j => if j = 0 then ip (ψ * ψ) else if j = 1 then m else l) 1) F - ((fun j => if j = 0 then ip (ψ * ψ) else if j = 1 then m else l) 1) (rt * B - ω • F) + ζ * ((fun j => if j = 0 then ip (ψ * ψ) else if j = 1 then m else l) 2) (rt + h⁻¹ • Λ.Vloc) / 2| ≤ …
  · change |(δ - ω) * m F - m _ + ζ * l _ / 2| ≤ _
    --> ⊢ |(δ - ω) * m F - m (rt * B - ω • F) + ζ * l (rt + h⁻¹ • Λ.Vloc) / 2| ≤ …
    have nq : nrm (rt - r - r * d) ≤ (1 + ρ) * ((Real.exp ε - 1) * ε) := by
      have e0 := (nrm_nonneg _).trans hd
      --> e0 : 0 ≤ ε
      rw [show rt - r - r * d = r * (fexp d - fexp 0 - (d - 0)) by rw [hrt, fexp_zero]; /-> ⊢ r * fexp d - r - r * d = r * (fexp d - 1 - (d - 0)) -/ ring]
      --> ⊢ nrm (r * (fexp d - fexp 0 - (d - 0))) ≤ (1 + ρ) * ((Real.exp ε - 1) * ε)
      exact nrm_mul nr ((nrm_fexp_lip hd (by simpa)).trans (mul_le_mul_of_nonneg_left (by simpa) (by simpa)))
    have a := abs_le.1 (mb.le' (nrm_mul nq hb))
    --> a : -(1 * ((1 + ρ) * ((Real.exp ε - 1) * ε) * bn)) ≤ m ((rt - r - r * d) * B) ∧ m ((rt - r - r * d) * B) ≤ 1 * ((1 + ρ) * ((Real.exp ε - 1) * ε) * bn)
    have b := mul_le_mul_of_nonneg_left (lb.le' nq) (abs_nonneg ζ)
    --> b : |ζ| * |l (rt - r - r * d)| ≤ |ζ| * (cap * ((1 + ρ) * ((Real.exp ε - 1) * ε)))
    rw [← abs_mul, abs_of_pos ζ0, abs_le] at b
    --> b : -(ζ * …) ≤ ζ * l (rt - r - r * d) ∧ ζ * l (rt - r - r * d) ≤ ζ * (cap * ((1 + ρ) * ((Real.exp ε - 1) * ε)))
    have c := abs_le.1 (mb.le' (nrm_mul (nrm_mul nr hd) De))
    --> c : -(1 * ((1 + ρ) * ε * εf)) ≤ m (r * d * (κ • D f - B)) ∧ m (r * d * (κ • D f - B)) ≤ 1 * ((1 + ρ) * ε * εf)
    have e := congrArg (ζ * ·) (s.eqn l li l1)
    --> e : ζ * l (r + h⁻¹ • Λ.Vloc) = ζ * 0
    have k := link fd
    --> k : ζ * l (r * d) = 2 * m (r * d * κ • D f)
    simp only [sub_mul _ _ B, mul_sub (r * d), map_sub, map_add, map_smul, smul_eq_mul, eig] at a b c e ⊢
    --> a : … ≤ m (rt * B) - δ * m F - m (r * d * B) ∧ m (rt * B) - δ * m F - m (r * d * B) ≤ …
    --> b : … ≤ ζ * (l rt - l r - l (r * d)) ∧ ζ * (l rt - l r - l (r * d)) ≤ …
    --> c : -(1 * ((1 + ρ) * ε * εf)) ≤ m (r * d * κ • D f) - m (r * d * B) ∧ m (r * d * κ • D f) - m (r * d * B) ≤ 1 * ((1 + ρ) * ε * εf)
    --> e : ζ * (l r + h⁻¹ * l Λ.Vloc) = ζ * 0
    --> ⊢ |(δ - ω) * m F - (m (rt * B) - ω * m F) + ζ * (l rt + h⁻¹ * l Λ.Vloc) / 2| ≤ …
    rw [abs_le]; /-> ⊢ -(… + (1 + ρ) * ε * εf) ≤ (δ - ω) * m F - (m (rt * B) - ω * m F) + ζ * (l rt + h⁻¹ * l Λ.Vloc) / 2 ∧ (δ - ω) * m F - (m (rt * B) - ω * m F) + ζ * (l rt + h⁻¹ * l Λ.Vloc) / 2 ≤ (1 + ρ) * ((Real.exp ε - 1) * ε) * (bn + ζ * cap / 2) + (1 + ρ) * ε * εf -/ constructor <;> linarith
end Lat
end TF
end
/-! Combinatorial tools: products of spins, matchings, cubature, and the tail of a product. -/
noncomputable section
namespace TF
open Finset
lemma prod_counts {M : Type} [CommMonoid M] {n : ℕ} {p q : ℕ → ℕ}
    (h : ∀ a < n, (∑ b ∈ range n, if p b = p a then 1 else 0) = ∑ b ∈ range n, if q b = p a then 1 else 0) (f : ℕ → M) :
    ∏ i ∈ range n, f (p i) = ∏ i ∈ range n, f (q i) := by
  have c (p : ℕ → ℕ) (x) : ((range n).val.map p).count x = ∑ b ∈ range n, if p b = x then 1 else 0 := by
    rw [Multiset.count_map, ← card_filter]; simp only [eq_comm (a := x)]; /-> ⊢ (Multiset.filter (fun x_1 => p x_1 = x) (range n).val).card = #({i ∈ range n | p i = x}) -/ rfl
  have e : (range n).val.map p = (range n).val.map q := by
    refine Multiset.eq_of_le_of_card_le (Multiset.le_iff_count.2 fun x => ?_) (by simp)
    --> x : ℕ
    --> ⊢ Multiset.count x (Multiset.map p (range n).val) ≤ Multiset.count x (Multiset.map q (range n).val)
    by_cases hx : x ∈ (range n).val.map p
    --> hx : x ∈ Multiset.map p (range n).val
    · obtain ⟨a, ha, rfl⟩ := Multiset.mem_map.1 hx
      --> a : ℕ;  ha : a ∈ (range n).val;  hx : p a ∈ Multiset.map p (range n).val
      --> ⊢ Multiset.count (p a) (Multiset.map p (range n).val) ≤ Multiset.count (p a) (Multiset.map q (range n).val)
      rw [c, c, h a (by simpa using ha)]
    --> hx : x ∉ Multiset.map p (range n).val
    · rw [Multiset.count_eq_zero.2 hx]; /-> ⊢ 0 ≤ Multiset.count x (Multiset.map q (range n).val) -/ omega
  have := congrArg (fun m => (m.map f).prod) e
  --> this : (Multiset.map f (Multiset.map p (range n).val)).prod = (Multiset.map f (Multiset.map q (range n).val)).prod
  simp only [Multiset.map_map] at this; /-> this : (Multiset.map (f ∘ p) (range n).val).prod = (Multiset.map (f ∘ q) (range n).val).prod -/ exact this
lemma sum_subsets {M : Type} [AddCommMonoid M] (f : Finset ℕ → M) (a n : ℕ) :
    ∑ S ∈ (Ico a n).powerset, f S = f ∅ + ∑ j ∈ Ico a n, ∑ S ∈ (Ico (j + 1) n).powerset, f (insert j S) := by
  induction k : n - a generalizing a with
  --> k : n - a = 0
  | zero => rw [Ico_eq_empty (by omega)]; /-> ⊢ ∑ S ∈ ∅.powerset, f S = f ∅ + ∑ j ∈ ∅, ∑ S ∈ (Ico (j + 1) n).powerset, f (insert j S) -/ simp
  | succ m ih =>
    --> m : ℕ
    --> ih : ∀ (a : ℕ), n - a = m → ∑ S ∈ (Ico a n).powerset, f S = f ∅ + ∑ j ∈ Ico a n, ∑ S ∈ (Ico (j + 1) n).powerset, f (insert j S)
    --> k : n - a = m + 1
    rw [← insert_Ico_add_one_left_eq_Ico (by omega), sum_powerset_insert (by simp), sum_insert (by simp), ih _ (by omega)]; /-> ⊢ f ∅ + ∑ j ∈ Ico (a + 1) n, … + ∑ t ∈ (Ico (a + 1) n).powerset, f (insert a t) = f ∅ + (∑ S ∈ (Ico (a + 1) n).powerset, f (insert a S) + ∑ x ∈ Ico (a + 1) n, ∑ S ∈ (Ico (x + 1) n).powerset, f (insert x S)) -/ abel

section Spins
variable {V : Type} [Fintype V] [DecidableEq V] [AddCommGroup V]
lemma prod_even {n : ℕ} {p : ℕ → ℕ} (h : ∑ a ∈ range n, (∑ b ∈ range n, if p b = p a then 1 else 0) % 2 = 0) (v : ℕ → V) :
    ∏ i ∈ range n, Z (v (p i)) = 1 := by
  rw [prod_comp (fun x => Z (v x)) p]
  --> ⊢ ∏ b ∈ image p (range n), Z (v b) ^ #({a ∈ range n | p a = b}) = 1
  refine prod_eq_one fun x hx => ?_
  --> x : ℕ;  hx : x ∈ image p (range n)  ⊢ Z (v x) ^ #({a ∈ range n | p a = x}) = 1
  obtain ⟨a, ha, rfl⟩ := mem_image.1 hx
  --> a : ℕ;  ha : a ∈ range n;  hx : p a ∈ image p (range n)
  --> ⊢ Z (v (p a)) ^ #({a_1 ∈ range n | p a_1 = p a}) = 1
  obtain ⟨k, hk⟩ := Nat.dvd_of_mod_eq_zero (sum_eq_zero_iff.1 h a ha)
  --> k : ℕ;  hk : (∑ b ∈ range n, if p b = p a then 1 else 0) = 2 * k
  rw [card_filter, hk, pow_mul, sq]; /-> ⊢ (Z (v (p a)) * Z (v (p a))) ^ k = 1 -/ simp
/-- `F` is a product of spins whose weights `g` add up to at most `w`. -/
def Light (g : V → ℝ) (F : Fn V) (w : ℝ) : Prop := ∃ A, F = ZS A ∧ ∑ y ∈ A, g y ≤ w
lemma light_Z (g : V → ℝ) (x : V) : Light g (Z x) (g x) := ⟨{x}, by simp⟩
lemma Light.mul {g : V → ℝ} (hg : ∀ y, 0 ≤ g y) {F G a b} (h : Light g F a) (h' : Light g G b) : Light g (F * G) (a + b) := by
  obtain ⟨A, rfl, h⟩ := h; obtain ⟨B, rfl, h'⟩ := h'
  --> A : Finset V;  h : ∑ y ∈ A, g y ≤ a;  B : Finset V;  h' : ∑ y ∈ B, g y ≤ b
  --> ⊢ Light g (ZS A * ZS B) (a + b)
  refine ⟨_, ZS_mul A B, ?_⟩
  --> ⊢ ∑ y ∈ symmDiff A B, g y ≤ a + b
  linarith [sum_union_inter (s₁ := A) (s₂ := B) (f := g), sum_nonneg fun y (_ : y ∈ A ∩ B) => hg y,
    sum_le_sum_of_subset_of_nonneg (symmDiff_subset_union (s := A) (t := B)) fun y _ _ => hg y]
lemma Light.prod {g : V → ℝ} (hg : ∀ y, 0 ≤ g y) (s : Finset ℕ) {F : ℕ → Fn V} {w : ℕ → ℝ} (h : ∀ i ∈ s, Light g (F i) (w i)) :
    Light g (∏ i ∈ s, F i) (∑ i ∈ s, w i) := by
  induction s using Finset.induction_on with
  --> h : ∀ i ∈ ∅, Light g (F i) (w i)  ⊢ Light g (∏ i ∈ ∅, F i) (∑ i ∈ ∅, w i)
  | empty => exact ⟨∅, by simp⟩
  --> a : ℕ;  ha : a ∉ s;  ih : (∀ i ∈ s, Light g (F i) (w i)) → Light g (∏ i ∈ s, F i) (∑ i ∈ s, w i)
  --> h : ∀ i ∈ insert a s, Light g (F i) (w i)  ⊢ Light g (∏ i ∈ insert a s, F i) (∑ i ∈ insert a s, w i)
  | insert a s ha ih => rw [prod_insert ha, sum_insert ha]; /-> ⊢ Light g (F a * ∏ x ∈ s, F x) (w a + ∑ x ∈ s, w x) -/ exact (h a (by simp)).mul hg (ih fun i hi => h i (by simp [hi]))
lemma prod_Z (s : Finset ℕ) (p : ℕ → V) : ∃ A, ∏ i ∈ s, Z (p i) = ZS A :=
  (Light.prod (g := 0) (fun _ => le_rfl) s fun i _ => light_Z _ (p i)).imp fun _ h => h.1
lemma prod_Z_erase {s : Finset ℕ} (p : ℕ → V) {i} (hi : i ∈ s) : (∏ j ∈ s, Z (p j)) * Z (p i) = ∏ j ∈ s.erase i, Z (p j) := by
  rw [← prod_erase_mul s _ hi, mul_assoc]; /-> ⊢ (∏ x ∈ s.erase i, Z (p x)) * (Z (p i) * Z (p i)) = ∏ j ∈ s.erase i, Z (p j) -/ simp
variable {μ : ℕ → Fn V →ₗ[ℝ] ℝ}
lemma WickSys.pos' (W : WickSys μ) (j A y) : 0 ≤ μ j (ZS A * Z y) := by rw [← ZS_single, ZS_mul]; /-> ⊢ 0 ≤ (μ j) (ZS (symmDiff A {y})) -/ exact W.pos _ _
lemma WickSys.pos2 (W : WickSys μ) (x y) : 0 ≤ μ 0 (Z x * Z y) := by simpa using W.pos' 0 {x} y
lemma WickSys.posp (W : WickSys μ) (j) (s : Finset ℕ) (p : ℕ → V) : 0 ≤ μ j (∏ i ∈ s, Z (p i)) := by
  obtain ⟨A, h⟩ := prod_Z s p; /-> A : Finset V;  h : ∏ i ∈ s, Z (p i) = ZS A -/ exact h ▸ W.pos j A
lemma WickSys.w0' (W : WickSys μ) (A x) : μ 0 (Z x * ZS A) ≤ ∑ y ∈ A, μ 0 (Z x * Z y) * μ 0 (ZS A * Z y) := by
  by_cases h : x ∈ A
  --> h : x ∈ A
  · exact le_trans (by simp [W.one, mul_comm]) (single_le_sum (fun y _ => mul_nonneg (W.pos2 x y) (W.pos' 0 A y)) h)
  --> h : x ∉ A
  · exact W.w0 A x h
/-- The moment of a set of indices, of which those from `k` on are ghosts. -/
def mom (μ : ℕ → Fn V →ₗ[ℝ] ℝ) (θ : ℝ) (k : ℕ) (p : ℕ → V) (s : Finset ℕ) : ℝ :=
  θ ^ (s.filter (k ≤ ·)).card * μ (s.filter (k ≤ ·)).card (∏ i ∈ s.filter (· < k), Z (p i))
lemma WickSys.mom_pos (W : WickSys μ) {θ : ℝ} (hθ : 0 ≤ θ) (k p s) : 0 ≤ mom μ θ k p s := mul_nonneg (by positivity) (W.posp _ _ _)
lemma WickSys.mom_empty (W : WickSys μ) (θ k p) : mom μ θ k p ∅ = 1 := by simp [mom, W.one]
lemma WickSys.step (W : WickSys μ) {θ : ℝ} (hθ : 0 ≤ θ) (k : ℕ) (p : ℕ → V) {a : ℕ} {s : Finset ℕ} (ha : a < k + 2) (hs : ∀ j ∈ s, j < a) :
    mom μ θ k p (insert a s) ≤ ∑ j ∈ s, (if j < k then if a < k then μ 0 (Z (p a) * Z (p j)) else θ else 0) * mom μ θ k p (s.erase j) := by
  have n : a ∉ s := fun c => (hs a c).false
  set J := (s.filter (k ≤ ·)).card with hJ
  set X := ∏ i ∈ s.filter (· < k), Z (p i) with hX
  rw [sum_congr rfl (g := fun j => if j < k then θ ^ J * ((if a < k then μ 0 (Z (p a) * Z (p j)) else θ) * μ J (X * Z (p j))) else 0), ← sum_filter, ← mul_sum]
  swap
  --> ⊢ ∀ x ∈ s, (if x < k then if a < k then (μ 0) (Z (p a) * Z (p x)) else θ else 0) * mom μ θ k p (s.erase x) = if x < k then θ ^ J * ((if a < k then (μ 0) (Z (p a) * Z (p x)) else θ) * (μ J) (X * Z (p x))) else 0
  · intro j hj
    --> j : ℕ;  hj : j ∈ s
    --> ⊢ (if j < k then if a < k then (μ 0) (Z (p a) * Z (p j)) else θ else 0) * mom μ θ k p (s.erase j) = if j < k then θ ^ J * ((if a < k then (μ 0) (Z (p a) * Z (p j)) else θ) * (μ J) (X * Z (p j))) else 0
    by_cases c : j < k
    --> c : j < k
    · rw [if_pos c, if_pos c, mom, filter_erase, filter_erase, erase_eq_of_notMem (by simp [c]), hX, prod_Z_erase p (by simp [hj, c])]; /-> ⊢ … * (θ ^ #({x ∈ s | k ≤ x}) * (μ #({x ∈ s | k ≤ x})) (∏ i ∈ {x ∈ s | x < k}.erase j, Z (p i))) = θ ^ J * ((if a < k then (μ 0) (Z (p a) * Z (p j)) else θ) * (μ J) (∏ j ∈ {x ∈ s | x < k}.erase j, Z (p j))) -/ ring
    --> c : ¬j < k
    · simp [c]
  --> ⊢ mom μ θ k p (insert a s) ≤ θ ^ J * ∑ i ∈ s with i < k, (if a < k then (μ 0) (Z (p a) * Z (p i)) else θ) * (μ J) (X * Z (p i))
  by_cases c : a < k
  --> c : a < k
  · have z : J = 0 := card_eq_zero.2 (filter_eq_empty_iff.2 fun j hj => by have := hs j hj; /-> j : ℕ;  hj : j ∈ s;  this : j < a  ⊢ ¬k ≤ j -/ omega)
    rw [mom, filter_insert, filter_insert, if_pos c, if_neg (by omega), prod_insert (by simp [n]), ← hJ, z]
    --> ⊢ θ ^ 0 * (μ 0) (Z (p a) * ∏ x ∈ s with x < k, Z (p x)) ≤ θ ^ 0 * ∑ i ∈ s with i < k, … * (μ 0) (X * Z (p i))
    simp only [c, if_true]; gcongr
    --> ⊢ … ≤ ∑ x ∈ s with x < k, (μ 0) (Z (p a) * Z (p x)) * (μ 0) (X * Z (p x))
    obtain ⟨B, hB⟩ := prod_Z (s.filter (· < k)) p
    --> B : Finset V;  hB : ∏ i ∈ s with i < k, Z (p i) = ZS B
    obtain ⟨A, e, l⟩ := Light.prod (g := fun y => μ 0 (Z (p a) * Z y) * μ 0 (X * Z y))
      (fun y => mul_nonneg (W.pos2 _ _) (by rw [hX, hB]; exact W.pos' _ _ _)) (s.filter (· < k)) fun i _ => light_Z _ (p i)
    --> A : Finset V;  e : ∏ i ∈ s with i < k, Z (p i) = ZS A
    --> l : ∑ y ∈ A, (fun y => (μ 0) (Z (p a) * Z y) * (μ 0) (X * Z y)) y ≤ ∑ i ∈ s with i < k, (μ 0) (Z (p a) * Z (p i)) * (μ 0) (X * Z (p i))
    refine le_trans ?_ l; rw [hX, e]; /-> ⊢ (μ 0) (Z (p a) * ZS A) ≤ ∑ y ∈ A, (fun y => (μ 0) (Z (p a) * Z y) * (μ 0) (ZS A * Z y)) y -/ exact W.w0' _ _
  --> c : ¬a < k
  · have z : J < 2 := Nat.lt_succ_of_le (card_le_one.2 fun i hi j hj => by
      --> i : ℕ;  hi : i ∈ {x ∈ s | k ≤ x};  j : ℕ;  hj : j ∈ {x ∈ s | k ≤ x}  ⊢ i = j
      rw [mem_filter] at hi hj; have := hs i hi.1; have := hs j hj.1; /-> hi : i ∈ s ∧ k ≤ i;  hj : j ∈ s ∧ k ≤ j;  this✝ : i < a;  this : j < a -/ omega)
    rw [mom, filter_insert, filter_insert, if_neg c, if_pos (by omega), card_insert_of_notMem (by simp [n]), ← hJ, pow_succ, mul_assoc]
    --> ⊢ θ ^ J * (θ * (μ (J + 1)) (∏ i ∈ s with i < k, Z (p i))) ≤ …
    simp only [c, if_false, ← mul_sum]; gcongr
    --> ⊢ (μ (J + 1)) (∏ i ∈ s with i < k, Z (p i)) ≤ ∑ i ∈ s with i < k, (μ J) (X * Z (p i))
    obtain ⟨B, hB⟩ := prod_Z (s.filter (· < k)) p
    --> B : Finset V;  hB : ∏ i ∈ s with i < k, Z (p i) = ZS B
    obtain ⟨A, e, l⟩ := Light.prod (g := fun y => μ J (X * Z y))
      (fun y => by rw [hX, hB]; exact W.pos' _ _ _) (s.filter (· < k)) fun i _ => light_Z _ (p i)
    --> A : Finset V;  e : ∏ i ∈ s with i < k, Z (p i) = ZS A
    --> l : ∑ y ∈ A, (fun y => (μ J) (X * Z y)) y ≤ ∑ i ∈ s with i < k, (μ J) (X * Z (p i))
    refine le_trans ?_ l; rw [hX, e]; /-> ⊢ (μ (J + 1)) (ZS A) ≤ ∑ y ∈ A, (fun y => (μ J) (ZS A * Z y)) y -/ exact W.w1 J z A
lemma mom_union (θ : ℝ) {k : ℕ} (p : ℕ → V) {A : Finset ℕ} (hA : ∀ a ∈ A, a < k) (J : ℕ) :
    mom μ θ k p (A ∪ Ico k (k + J)) = θ ^ J * μ J (∏ i ∈ A, Z (p i)) := by
  rw [mom, show (A ∪ Ico k (k + J)).filter (k ≤ ·) = Ico k (k + J) by ext a; have := hA a; simp; /-> a : ℕ;  this : a ∈ A → a < k  ⊢ (a ∈ A ∨ k ≤ a ∧ a < k + J) ∧ k ≤ a ↔ k ≤ a ∧ a < k + J -/ grind,
    show (A ∪ Ico k (k + J)).filter (· < k) = A by ext a; have := hA a; simp; /-> a : ℕ;  this : a ∈ A → a < k  ⊢ (a ∈ A ∨ k ≤ a ∧ a < k + J) ∧ a < k ↔ a ∈ A -/ grind]
  --> ⊢ θ ^ #(Ico k (k + J)) * (μ #(Ico k (k + J))) (∏ i ∈ A, Z (p i)) = θ ^ J * (μ J) (∏ i ∈ A, Z (p i))
  simp
end Spins

namespace IsCone
variable {Ω : Type} {P : (Ω → ℝ) → Prop} (h : IsCone P)
include h
lemma of_eq {F G} (hF : P F) (e : G = F) : P G := e ▸ hF
lemma trans {F G H} (a : P (G - F)) (b : P (H - G)) : P (H - F) := h.of_eq (h.add a b) (by ring)
lemma mono {F G} (a : P F) (b : P (G - F)) : P G := h.of_eq (h.add a b) (by ring)
lemma sum_le {ι : Type} {s : Finset ι} {F G : ι → Ω → ℝ} (a : ∀ i ∈ s, P (G i - F i)) : P (∑ i ∈ s, G i - ∑ i ∈ s, F i) := by
  rw [← sum_sub_distrib]; /-> ⊢ P (∑ x ∈ s, (G x - F x)) -/ exact h.sum a
lemma mul_le {F G H} (a : P H) (b : P (G - F)) : P (H * G - H * F) := h.of_eq (h.mul a b) (by ring)
lemma smul_le {F G} {c : ℝ} (a : 0 ≤ c) (b : P (G - F)) : P (c • G - c • F) := h.mul_le (h.const a) b
lemma first_order (s : Finset ℕ) {x c : ℕ → Ω → ℝ} (hx : ∀ b ∈ s, P (x b)) (hc : ∀ b ∈ s, P (c b)) :
    P (∏ b ∈ s, (x b + c b) - (∏ b ∈ s, x b + ∑ b ∈ s, c b * ∏ j ∈ s.erase b, x j)) := by
  induction s using Finset.induction_on with
  --> hx : ∀ b ∈ ∅, P (x b);  hc : ∀ b ∈ ∅, P (c b)
  --> ⊢ P (∏ b ∈ ∅, (x b + c b) - (∏ b ∈ ∅, x b + ∑ b ∈ ∅, c b * ∏ j ∈ ∅.erase b, x j))
  | empty => simpa using h.zero
  | insert a s ha ih =>
    --> a : ℕ;  ha : a ∉ s
    --> ih : (∀ b ∈ s, P (x b)) → (∀ b ∈ s, P (c b)) → P (∏ b ∈ s, (x b + c b) - (∏ b ∈ s, x b + ∑ b ∈ s, c b * ∏ j ∈ s.erase b, x j))
    --> hx : ∀ b ∈ insert a s, P (x b);  hc : ∀ b ∈ insert a s, P (c b)
    --> ⊢ P (∏ b ∈ insert a s, (x b + c b) - (∏ b ∈ insert a s, x b + ∑ b ∈ insert a s, c b * ∏ j ∈ (insert a s).erase b, x j))
    rw [forall_mem_insert] at hx hc
    --> hx : P (x a) ∧ ∀ x_1 ∈ s, P (x x_1);  hc : P (c a) ∧ ∀ x ∈ s, P (c x)
    rw [prod_insert ha, prod_insert ha, sum_insert ha, erase_insert ha, sum_congr rfl (g := fun b => x a * (c b * ∏ j ∈ s.erase b, x j))
      fun b hb => by rw [erase_insert_of_ne (by grind), prod_insert (by simp [ha])]; ring, ← mul_sum]
    --> ⊢ P ((x a + c a) * ∏ x_1 ∈ s, (x x_1 + c x_1) - (x a * ∏ x_1 ∈ s, x x_1 + (c a * ∏ j ∈ s, x j + x a * ∑ i ∈ s, c i * ∏ j ∈ s.erase i, x j)))
    exact h.of_eq (h.add (h.mul (h.add hx.1 hc.1) (ih hx.2 hc.2)) (h.mul hc.1 (h.sum fun b hb => h.mul (hc.2 b hb)
      (h.prod (s := s.erase b) fun j hj => hx.2 j (mem_of_mem_erase hj))))) (by ring)
lemma cubature {n : ℕ} {s : ℕ → Ω → ℝ} (hs : ∀ a, P (s a)) (sq : ∀ a, s a * s a = 1) {L : ℕ → ℕ → ℝ} (hL : ∀ a b, 0 ≤ L a b)
    {ν : Finset ℕ → ℝ} (n0 : ν ∅ = 1) (step : ∀ a < n, ∀ A : Finset ℕ, (∀ j ∈ A, j < a) → ν (insert a A) ≤ ∑ j ∈ A, (L a j + L j a) * ν (A.erase j))
    (A : Finset ℕ) (hA : ∀ a ∈ A, a < n) (ξ : ℕ → Ω → ℝ) (hξ : ∀ a ∈ A, ∀ B ⊆ A, a ∉ B → P (ξ a - s a - ∑ b ∈ B, L a b • s b)) :
    P (∏ a ∈ A, ξ a - ν A • 1) := by
  induction A using Finset.strongInduction generalizing ξ with
  | H A ih =>
  --> ih : ∀ t ⊂ A, (∀ a ∈ t, a < n) → ∀ (ξ : ℕ → Ω → ℝ), (∀ a ∈ t, ∀ B ⊆ t, a ∉ B → P (ξ a - s a - ∑ b ∈ B, L a b • s b)) → P (∏ a ∈ t, ξ a - ν t • 1)
  rcases A.eq_empty_or_nonempty with rfl | ne
  --> ih : ∀ t ⊂ ∅, (∀ a ∈ t, a < n) → ∀ (ξ : ℕ → Ω → ℝ), (∀ a ∈ t, ∀ B ⊆ t, a ∉ B → P (ξ a - s a - ∑ b ∈ B, L a b • s b)) → P (∏ a ∈ t, ξ a - ν t • 1)
  --> hA : ∀ a ∈ ∅, a < n;  hξ : ∀ a ∈ ∅, ∀ B ⊆ ∅, a ∉ B → P (ξ a - s a - ∑ b ∈ B, L a b • s b)
  --> ⊢ P (∏ a ∈ ∅, ξ a - ν ∅ • 1)
  · simpa [n0] using h.zero
  --> ne : A.Nonempty
  obtain ⟨a, C, rfl, lt⟩ : ∃ a C, A = insert a C ∧ ∀ j ∈ C, j < a :=
    ⟨_, _, (insert_erase (A.max'_mem ne)).symm, fun j => A.lt_max'_of_mem_erase_max' ne⟩
  --> ⊢ P (∏ a ∈ insert a C, ξ a - ν (insert a C) • 1)
  have na : a ∉ C := fun c => (lt a c).false
  let x (b) := ξ b - L b a • s a
  have hx (b) (hb : b ∈ C) (B) (hB : B ⊆ C) (nb : b ∉ B) : P (x b - s b - ∑ j ∈ B, L b j • s j) :=
    h.of_eq (hξ b (mem_insert_of_mem hb) _ (insert_subset_insert a hB) (by grind)) (by rw [sum_insert fun c => na (hB c)]; simp only [x]; /-> b : ℕ;  hb : b ∈ C;  B : Finset ℕ;  hB : B ⊆ C;  nb : b ∉ B  ⊢ ξ b - L b a • s a - s b - ∑ j ∈ B, L b j • s j = ξ b - s b - (L b a • s a + ∑ j ∈ B, L b j • s j) -/ abel)
  have x1 (b) (hb : b ∈ C) : P (x b - s b) := by simpa using hx b hb ∅
  have x0 (b) (hb : b ∈ C) : P (x b) := h.mono (hs b) (x1 b hb)
  have y0 (b) : P (∏ j ∈ C.erase b, x j) := h.prod fun j hj => x0 j (mem_of_mem_erase hj)
  have y1 (b) := ih (C.erase b) ((erase_subset _ _).trans_ssubset (ssubset_insert na)) (fun j hj => hA j (by grind)) x
    fun j hj B hB => hx j (mem_of_mem_erase hj) B (hB.trans (erase_subset _ _))
  --> y1 : ∀ (b : ℕ), P (∏ a ∈ C.erase b, x a - ν (C.erase b) • 1)
  have f := h.first_order C x0 fun b _ => h.smul (hL b a) (hs a)
  --> f : P (∏ b ∈ C, (x b + L b a • s a) - (∏ b ∈ C, x b + ∑ b ∈ C, L b a • s a * ∏ j ∈ C.erase b, x j))
  rw [prod_congr rfl fun b _ => sub_add_cancel (ξ b) _] at f
  --> f : P (C.prod ξ - (∏ b ∈ C, x b + ∑ b ∈ C, L b a • s a * ∏ j ∈ C.erase b, x j))
  have u0 : P (∑ b ∈ C, L a b • s b) := h.sum fun b _ => h.smul (hL a b) (hs b)
  have v0 : P (∑ b ∈ C, L b a • s a * ∏ j ∈ C.erase b, x j) := h.sum fun b _ => h.mul (h.smul (hL b a) (hs a)) (y0 b)
  have top := hξ a (by simp) C (subset_insert _ _) na
  --> top : P (ξ a - s a - ∑ b ∈ C, L a b • s b)
  have core : P ((∑ b ∈ C, L a b • s b) * ∏ b ∈ C, x b + s a * ∑ b ∈ C, L b a • s a * ∏ j ∈ C.erase b, x j - ν (insert a C) • 1) := by
    refine h.trans (h.of_eq (h.smul (sub_nonneg.2 (step a (hA a (by simp)) C lt)) h.one) (sub_smul _ _ _).symm) ?_
    --> ⊢ P (… - (∑ j ∈ C, (L a j + L j a) * ν (C.erase j)) • 1)
    rw [sum_mul, mul_sum, ← sum_add_distrib, sum_smul]
    --> ⊢ P (∑ x_1 ∈ C, (L a x_1 • s x_1 * ∏ b ∈ C, x b + s a * (L x_1 a • s a * ∏ j ∈ C.erase x_1, x j)) - ∑ i ∈ C, ((L a i + L i a) * ν (C.erase i)) • 1)
    refine h.sum_le fun b hb => h.of_eq (h.add (h.smul (add_nonneg (hL a b) (hL b a)) (y1 b))
      (h.smul (hL a b) (h.mul (hs b) (h.mul (x1 b hb) (y0 b))))) ?_
    --> b : ℕ;  hb : b ∈ C
    --> ⊢ L a b • s b * ∏ b ∈ C, x b + s a * (L b a • s a * ∏ j ∈ C.erase b, x j) - ((L a b + L b a) * ν (C.erase b)) • 1 = (L a b + L b a) • (∏ a ∈ C.erase b, x a - ν (C.erase b) • 1) + L a b • (s b * ((x b - s b) * ∏ j ∈ C.erase b, x j))
    rw [← mul_prod_erase C x hb]; simp only [Algebra.smul_def, map_add, map_mul]
    linear_combination (∏ j ∈ C.erase b, x j) * (algebraMap ℝ _ (L a b) * sq b + algebraMap ℝ _ (L b a) * sq a)
  rw [prod_insert na]
  --> ⊢ P (ξ a * ∏ x ∈ C, ξ x - ν (insert a C) • 1)
  exact h.of_eq (h.add (h.add core (h.mul (h.add top (h.add (hs a) u0)) f))
    (h.add (h.mul top (h.add (h.prod x0) v0)) (h.add (h.mul (hs a) (h.prod x0)) (h.mul u0 v0)))) (by ring)
lemma geometric {q : Ω → ℝ} (hq : P q) (lt : ∀ w, |q w| < 1) : P fun w => (1 - q w)⁻¹ :=
  h.closed.mem_of_tendsto (HasSum.tendsto_sum_nat (f := fun n => q ^ n) (Pi.hasSum.2 fun w => hasSum_geometric_of_abs_lt_one (lt w)))
    (.of_forall fun _ => h.sum fun n _ => h.pow hq n)
end IsCone

/-- The terms of the product of `1 + x e`, weighted by a function of their total level. -/
def graded {Ω : Type} (n : ℕ) (lev : ℕ → ℕ) (x : ℕ → Ω → ℝ) (φ : ℕ → ℝ) : Ω → ℝ :=
  ∑ S ∈ (range n).powerset, φ (∑ e ∈ S, lev e) • ∏ e ∈ S, x e
def from' (b n : ℕ) : ℝ := if b ≤ n then 1 else 0
lemma from'_nonneg (b n) : 0 ≤ from' b n := by unfold from'; /-> ⊢ 0 ≤ if b ≤ n then 1 else 0 -/ positivity
lemma IsCone.tail {Ω : Type} {P : (Ω → ℝ) → Prop} (h : IsCone P) {ne nl : ℕ} (l0 : 0 < nl) {lev : ℕ → ℕ} {x dr se : ℕ → Ω → ℝ} (hx : ∀ e < ne, P (x e))
    (hl : ∀ e < ne, 0 < lev e ∧ lev e < nl) (hd : ∀ l < nl, P (dr l - (l : ℝ) • ∑ e ∈ range ne with lev e = l, x e)) (d0 : dr 0 = 0)
    (s0 : se 0 = 1) (s1 : ∀ n ≠ 0, se n = (n : ℝ)⁻¹ • ∑ l ∈ range n, dr (l + 1) * se (n - 1 - l))
    (lt : ∀ w, |(∑ l ∈ range nl, dr l w) / nl| < 1) {b : ℕ} (hb : b ≤ nl) :
    P ((fun w => ∑ n ∈ range (nl - b), se (b + n) w + (∑ l ∈ range nl, dr l w * ∑ n ∈ range (nl - (nl - l)), se (nl - l + n) w) / nl /
      (1 - (∑ l ∈ range nl, dr l w) / nl)) - graded ne lev x (from' b)) := by
  set Q := graded ne lev x with hQ
  --> ⊢ P (… - Q (from' b))
  have X0 (S) (hS : S ⊆ range ne) : P (∏ e ∈ S, x e) := h.prod fun e he => hx e (mem_range.1 (hS he))
  have Q0 {φ : ℕ → ℝ} (hφ : ∀ n, 0 ≤ φ n) : P (Q φ) := h.sum fun S hS => h.smul (hφ _) (X0 S (mem_powerset.1 hS))
  have dP (l) (hl : l ∈ range nl) : P (dr l) :=
    h.mono (h.smul l.cast_nonneg (h.sum fun e he => hx e (mem_range.1 (mem_filter.1 he).1))) (hd l (mem_range.1 hl))
  have key {φ : ℕ → ℝ} (hφ : ∀ n, 0 ≤ φ n) {k : ℕ} (k0 : k ≠ 0) (hk : ∀ n < k, φ n = 0) :
      P ((k : ℝ)⁻¹ • ∑ l ∈ range nl, dr l * Q (fun n => φ (l + n)) - Q φ) := by
    rw [← inv_smul_smul₀ (Nat.cast_ne_zero (R := ℝ).2 k0) (Q φ)]
    --> ⊢ P (((↑k)⁻¹ • ∑ l ∈ range nl, dr l * Q fun n => φ (l + n)) - (↑k)⁻¹ • ↑k • Q φ)
    refine h.smul_le (by positivity) (h.trans (G := ∑ e ∈ range ne, (lev e : ℝ) • x e * Q fun n => φ (lev e + n))
      (h.trans (G := ∑ S ∈ (range ne).powerset, ∑ e ∈ range ne, if e ∈ S then (lev e : ℝ) • φ (∑ e ∈ S, lev e) • ∏ e ∈ S, x e else 0) ?_ ?_) ?_)
    --> ⊢ P ((∑ S ∈ (range ne).powerset, ∑ e ∈ range ne, if e ∈ S then ↑(lev e) • φ (∑ e ∈ S, lev e) • ∏ e ∈ S, x e else 0) - ↑k • Q φ)
    · rw [hQ, graded, smul_sum]; refine h.sum_le fun S hS => ?_
      --> S : Finset ℕ;  hS : S ∈ (range ne).powerset
      --> ⊢ P ((∑ e ∈ range ne, …) - ↑k • φ (∑ e ∈ S, lev e) • ∏ e ∈ S, x e)
      rw [mem_powerset] at hS
      --> hS : S ⊆ range ne
      rw [sum_ite_mem, inter_eq_right.2 hS, ← sum_smul, ← sub_smul, ← Nat.cast_sum]
      --> ⊢ P ((↑(∑ x ∈ S, lev x) - ↑k) • φ (∑ e ∈ S, lev e) • ∏ e ∈ S, x e)
      by_cases c : ∑ e ∈ S, lev e < k
      --> c : ∑ e ∈ S, lev e < k
      · simpa [hk _ c] using h.zero
      --> c : ¬∑ e ∈ S, lev e < k
      · exact h.smul (sub_nonneg.2 (Nat.cast_le.2 (not_lt.1 c))) (h.smul (hφ _) (X0 S hS))
    --> ⊢ P ((∑ e ∈ range ne, ↑(lev e) • x e * Q fun n => φ (lev e + n)) - ∑ S ∈ (range ne).powerset, ∑ e ∈ range ne, if e ∈ S then ↑(lev e) • φ (∑ e ∈ S, lev e) • ∏ e ∈ S, x e else 0)
    · rw [sum_comm]; refine h.sum_le fun e he => ?_
      --> e : ℕ;  he : e ∈ range ne
      --> ⊢ P ((↑(lev e) • x e * Q fun n => φ (lev e + n)) - ∑ x_1 ∈ (range ne).powerset, if e ∈ x_1 then ↑(lev e) • φ (∑ e ∈ x_1, lev e) • ∏ e ∈ x_1, x e else 0)
      rw [hQ, graded, mul_sum, ← insert_erase he, sum_powerset_insert (by simp), sum_powerset_insert (by simp), ← sum_add_distrib, ← sum_add_distrib]
      --> ⊢ P (∑ x_1 ∈ ((range ne).erase e).powerset, (↑(lev e) • x e * φ (lev e + ∑ e ∈ x_1, lev e) • ∏ e ∈ x_1, x e + ↑(lev e) • x e * φ (lev e + ∑ e ∈ insert e x_1, lev e) • ∏ e ∈ insert e x_1, x e) - ∑ x_1 ∈ ((range ne).erase e).powerset, ((if e ∈ x_1 then … else 0) + if e ∈ insert e x_1 then ↑(lev e) • φ (∑ e ∈ insert e x_1, lev e) • ∏ e ∈ insert e x_1, x e else 0))
      refine h.sum_le fun S hS => ?_
      --> S : Finset ℕ;  hS : S ∈ ((range ne).erase e).powerset
      --> ⊢ P (↑(lev e) • x e * φ (lev e + ∑ e ∈ S, lev e) • ∏ e ∈ S, x e + ↑(lev e) • x e * φ (lev e + ∑ e ∈ insert e S, lev e) • ∏ e ∈ insert e S, x e - ((if e ∈ S then ↑(lev e) • φ (∑ e ∈ S, lev e) • ∏ e ∈ S, x e else 0) + if e ∈ insert e S then ↑(lev e) • φ (∑ e ∈ insert e S, lev e) • ∏ e ∈ insert e S, x e else 0))
      rw [mem_powerset, subset_erase] at hS
      --> hS : S ⊆ range ne ∧ e ∉ S
      have xe := hx e (mem_range.1 he)
      --> xe : P (x e)
      refine h.of_eq (h.smul (lev e).cast_nonneg (h.smul (hφ (lev e + (lev e + ∑ e ∈ S, lev e))) (h.mul xe (h.mul xe (X0 S hS.1))))) ?_
      --> ⊢ … - … = ↑(lev e) • φ (lev e + (lev e + ∑ e ∈ S, lev e)) • (x e * (x e * ∏ e ∈ S, x e))
      rw [if_neg hS.2, if_pos (by simp), sum_insert hS.2, prod_insert hS.2]; simp only [Algebra.smul_def]; ring
    --> ⊢ P ((∑ l ∈ range nl, dr l * Q fun n => φ (l + n)) - ∑ e ∈ range ne, ↑(lev e) • x e * Q fun n => φ (lev e + n))
    · rw [← sum_fiberwise_of_maps_to (s := range ne) (t := range nl) (g := lev) fun e he => mem_range.2 (hl e (mem_range.1 he)).2]
      --> ⊢ P (… - ∑ j ∈ range nl, ∑ i ∈ range ne with lev i = j, ↑(lev i) • x i * Q fun n => φ (lev i + n))
      refine h.sum_le fun l hl => h.of_eq (h.mul (hd l (mem_range.1 hl)) (Q0 fun n => hφ (l + n))) ?_
      --> l : ℕ;  hl : l ∈ range nl
      --> ⊢ ((dr l * Q fun n => φ (l + n)) - ∑ i ∈ range ne with lev i = l, …) = (dr l - ↑l • ∑ e ∈ range ne with lev e = l, x e) * Q fun n => φ (l + n)
      rw [sub_mul, smul_sum, sum_mul]; congr 1; /-> ⊢ (∑ i ∈ range ne with lev i = l, …) = ∑ i ∈ range ne with lev i = l, ↑l • x i * Q fun n => φ (l + n) -/ exact sum_congr rfl fun e he => by rw [(mem_filter.1 he).2]
  have A (n) (hn : n < nl) : P (se n - Q fun m => if m = n then 1 else 0) := by
    induction n using Nat.strong_induction_on with
    | _ n ih =>
    --> ih : ∀ m < n, m < nl → P (se m - Q fun m_1 => if m_1 = m then 1 else 0)
    by_cases z : n = 0
    --> z : n = 0
    · refine h.of_eq h.zero ?_
      --> ⊢ (se n - Q fun m => if m = n then 1 else 0) = 0
      rw [z, s0, hQ, graded, sum_eq_single_of_mem ∅ (by simp) fun S hS n => ?_]; /-> ⊢ 1 - (if ∑ e ∈ ∅, lev e = 0 then 1 else 0) • ∏ e ∈ ∅, x e = 0 -/ · simp
      --> ih : ∀ m < n✝, m < nl → P (se m - Q fun m_1 => if m_1 = m then 1 else 0);  hn : n✝ < nl;  z : n✝ = 0
      --> S : Finset ℕ;  hS : S ∈ (range ne).powerset;  n : S ≠ ∅
      --> ⊢ (if ∑ e ∈ S, lev e = 0 then 1 else 0) • ∏ e ∈ S, x e = 0
      obtain ⟨e, he⟩ := nonempty_iff_ne_empty.2 n
      --> e : ℕ;  he : e ∈ S
      rw [if_neg fun c => (hl e (mem_range.1 (mem_powerset.1 hS he))).1.ne' (sum_eq_zero_iff.1 c e he), zero_smul]
    --> z : ¬n = 0
    refine h.trans (key (fun m => by positivity) z fun m hm => if_neg hm.ne) ?_
    --> ⊢ P (se n - (↑n)⁻¹ • ∑ l ∈ range nl, dr l * Q fun n_1 => if l + n_1 = n then 1 else 0)
    rw [s1 n z, ← sum_subset (range_subset_range.2 (show n + 1 ≤ nl from hn)) fun l _ hl => by
      --> l : ℕ;  x✝ : l ∈ range nl;  hl : l ∉ range (n + 1)
      --> ⊢ (dr l * Q fun n_1 => if l + n_1 = n then 1 else 0) = 0
      have this (m) : l + m ≠ n := by rw [mem_range] at hl; /-> hl : ¬l < n + 1 -/ omega
      simp [hQ, graded, this], sum_range_succ', d0, zero_mul, add_zero]
    --> ⊢ P ((↑n)⁻¹ • ∑ l ∈ range n, dr (l + 1) * se (n - 1 - l) - (↑n)⁻¹ • ∑ k ∈ range n, dr (k + 1) * Q fun n_1 => if k + 1 + n_1 = n then 1 else 0)
    refine h.smul_le (by positivity) (h.sum_le fun l hl => ?_)
    --> l : ℕ;  hl : l ∈ range n
    --> ⊢ P (dr (l + 1) * se (n - 1 - l) - dr (l + 1) * Q fun n_1 => if l + 1 + n_1 = n then 1 else 0)
    rw [mem_range] at hl
    --> hl : l < n
    simp only [show ∀ m, l + 1 + m = n ↔ m = n - 1 - l by omega]
    --> ⊢ P (dr (l + 1) * se (n - 1 - l) - dr (l + 1) * Q fun n_1 => if n_1 = n - 1 - l then 1 else 0)
    exact h.mul_le (dP _ (mem_range.2 (by omega))) (ih _ (by omega) (by omega))
  have T (b) (hb : b ≤ nl) : P (∑ n ∈ range (nl - b), se (b + n) + Q (from' nl) - Q (from' b)) := by
    refine h.of_eq (h.sum_le fun n hn => A n (mem_Ico.1 (hn : n ∈ Ico b nl)).2) ?_
    --> ⊢ … - Q (from' b) = ∑ i ∈ Ico b nl, se i - ∑ i ∈ Ico b nl, Q fun m => if m = i then 1 else 0
    rw [← sum_Ico_eq_sum_range, add_sub_assoc, sub_eq_add_neg _ (∑ _ ∈ _, _), ← neg_sub]; congr 2
    --> ⊢ Q (from' b) - Q (from' nl) = ∑ x ∈ Ico b nl, Q fun m => if m = x then 1 else 0
    simp only [hQ, graded]; rw [sum_comm, ← sum_sub_distrib]
    --> ⊢ ∑ x_1 ∈ (range ne).powerset, (from' b (∑ e ∈ x_1, lev e) • ∏ e ∈ x_1, x e - from' nl (∑ e ∈ x_1, lev e) • ∏ e ∈ x_1, x e) = ∑ y ∈ (range ne).powerset, ∑ x_1 ∈ Ico b nl, (if ∑ e ∈ y, lev e = x_1 then 1 else 0) • ∏ e ∈ y, x e
    refine sum_congr rfl fun S _ => ?_
    --> S : Finset ℕ;  x✝ : S ∈ (range ne).powerset
    --> ⊢ from' b (∑ e ∈ S, lev e) • ∏ e ∈ S, x e - from' nl (∑ e ∈ S, lev e) • ∏ e ∈ S, x e = ∑ x_1 ∈ Ico b nl, (if ∑ e ∈ S, lev e = x_1 then 1 else 0) • ∏ e ∈ S, x e
    rw [← sub_smul, ← sum_smul, sum_ite_eq]; congr 1
    --> ⊢ from' b (∑ e ∈ S, lev e) - from' nl (∑ e ∈ S, lev e) = if ∑ e ∈ S, lev e ∈ Ico b nl then 1 else 0
    simp only [from', mem_Ico]; /-> ⊢ ((if b ≤ ∑ e ∈ S, lev e then 1 else 0) - if nl ≤ ∑ e ∈ S, lev e then 1 else 0) = if b ≤ ∑ e ∈ S, lev e ∧ ∑ e ∈ S, lev e < nl then 1 else 0 -/ split_ifs <;> first | omega | norm_num
  have k := h.trans (key (from'_nonneg nl) l0.ne' fun n hn => if_neg (by omega)) (h.smul_le (c := (nl : ℝ)⁻¹) (by positivity)
    (h.sum_le fun l hl => h.mul_le (dP l hl) (G := ∑ n ∈ range (nl - (nl - l)), se (nl - l + n) + Q (from' nl)) (by
      --> l : ℕ;  hl : l ∈ range nl
      --> ⊢ P (∑ n ∈ range (nl - (nl - l)), se (nl - l + n) + Q (from' nl) - Q fun n => from' nl (l + n))
      rw [show (fun n => from' nl (l + n)) = from' (nl - l) by ext n; simp [from', add_comm]]; /-> ⊢ P (∑ n ∈ range (nl - (nl - l)), se (nl - l + n) + Q (from' nl) - Q (from' (nl - l))) -/ exact T (nl - l) (by omega))))
  --> k : P ((↑nl)⁻¹ • ∑ i ∈ range nl, dr i * (∑ n ∈ range (nl - (nl - i)), se (nl - i + n) + Q (from' nl)) - Q (from' nl))
  have g := h.geometric (q := fun w => (∑ l ∈ range nl, dr l w) / nl)
    (h.of_eq (h.smul (c := (nl : ℝ)⁻¹) (by positivity) (h.sum dP)) (by ext; simp [div_eq_inv_mul])) lt
  --> g : P fun w => (1 - (∑ l ∈ range nl, dr l w) / ↑nl)⁻¹
  refine h.of_eq (h.add (T b hb) (h.mul k g)) ?_
  --> ⊢ … - Q (from' b) = ∑ n ∈ range (nl - b), se (b + n) + Q (from' nl) - Q (from' b) + ((↑nl)⁻¹ • ∑ i ∈ range nl, dr i * (∑ n ∈ range (nl - (nl - i)), se (nl - i + n) + Q (from' nl)) - Q (from' nl)) * fun w => (1 - (∑ l ∈ range nl, dr l w) / ↑nl)⁻¹
  ext w
  --> w : Ω  ⊢ (… - Q (from' b)) w = (… + …) w
  simp only [Pi.add_apply, Pi.sub_apply, Pi.mul_apply, Pi.smul_apply, Finset.sum_apply, smul_eq_mul, mul_add, sum_add_distrib, ← sum_mul]
  --> ⊢ … - Q (from' b) w = ∑ n ∈ range (nl - b), se (b + n) w + Q (from' nl) w - Q (from' b) w + ((↑nl)⁻¹ * ∑ l ∈ range nl, dr l w * ∑ n ∈ range (nl - (nl - l)), se (nl - l + n) w + (↑nl)⁻¹ * ((∑ l ∈ range nl, dr l w) * Q (from' nl) w) - Q (from' nl) w) * …
  linear_combination Q (from' nl) w * mul_inv_cancel₀ (sub_pos.2 (abs_lt.1 (lt w)).2).ne'

/-- Cubature functions `ξ` for sites and `η` for signs, whose means bound the moments `μ`. -/
structure Cub (V : Type) [Fintype V] [DecidableEq V] where
  P : (ℕ → ℝ) → Prop
  cone : IsCone P
  E : (ℕ → ℝ) →ₗ[ℝ] ℝ
  μ : Fn V →ₗ[ℝ] ℝ
  n : ℕ
  site : ℕ → V
  ξ : ℕ → ℕ → ℝ
  η : ℕ → ℝ
  pos : ∀ X, P X → 0 ≤ E X
  hξ : ∀ a < n, P (ξ a) ∧ P (ξ a * ξ a - 1)
  hη : P η
  base : ∀ (b : ℕ) (A : Finset ℕ), (∀ a ∈ A, a < n) → (-1) ^ b * μ (∏ a ∈ A, Z (site a)) ≤ E (η ^ b * ∏ a ∈ A, ξ a)
namespace Cub
variable {V : Type} [Fintype V] [DecidableEq V] (C : Cub V)
def Good (F : Fn V) (X : ℕ → ℝ) : Prop := C.P X ∧ ∀ (b : ℕ) (A : Finset ℕ), (∀ a ∈ A, a < C.n) →
  (-1) ^ b * C.μ (F * ∏ a ∈ A, Z (C.site a)) ≤ C.E (X * (C.η ^ b * ∏ a ∈ A, C.ξ a))
def Dom (F : Fn V) (X : ℕ → ℝ) : Prop := ∀ G Y, C.Good G Y → C.Good (F * G) (X * Y)
variable {C} {F G : Fn V} {X Y : ℕ → ℝ}
lemma Dom.good (h : C.Dom F X) : C.Good F X := by
  simpa using h 1 1 ⟨C.cone.one, by simpa using C.base⟩
lemma Dom.le (h : C.Dom F X) : C.μ F ≤ C.E X := by simpa using h.good.2 0 ∅
lemma Dom.mul (h : C.Dom F X) (h' : C.Dom G Y) : C.Dom (F * G) (X * Y) := fun _ _ g => by
  --> ⊢ C.Good (F * G * x✝¹) (X * Y * x✝)
  rw [mul_assoc, mul_assoc]; /-> ⊢ C.Good (F * (G * x✝¹)) (X * (Y * x✝)) -/ exact h _ _ (h' _ _ g)
lemma Dom.prod {s : Finset ℕ} {F : ℕ → Fn V} {X : ℕ → ℕ → ℝ} (h : ∀ i ∈ s, C.Dom (F i) (X i)) : C.Dom (∏ i ∈ s, F i) (∏ i ∈ s, X i) := by
  induction s using Finset.induction_on with
  --> h : ∀ i ∈ ∅, C.Dom (F i) (X i)  ⊢ C.Dom (∏ i ∈ ∅, F i) (∏ i ∈ ∅, X i)
  | empty => simp [Dom]
  --> a : ℕ;  ha : a ∉ s;  ih : (∀ i ∈ s, C.Dom (F i) (X i)) → C.Dom (∏ i ∈ s, F i) (∏ i ∈ s, X i)
  --> h : ∀ i ∈ insert a s, C.Dom (F i) (X i)  ⊢ C.Dom (∏ i ∈ insert a s, F i) (∏ i ∈ insert a s, X i)
  | insert a s ha ih => rw [prod_insert ha, prod_insert ha]; /-> ⊢ C.Dom (F a * ∏ x ∈ s, F x) (X a * ∏ x ∈ s, X x) -/ exact (h a (by simp)).mul (ih fun i hi => h i (by simp [hi]))
lemma Dom.sum {ι : Type} {s : Finset ι} {F : ι → Fn V} {X : ι → ℕ → ℝ} (h : ∀ i ∈ s, C.Dom (F i) (X i)) : C.Dom (∑ i ∈ s, F i) (∑ i ∈ s, X i) := fun _ _ g => by
  --> ⊢ C.Good ((∑ i ∈ s, F i) * x✝¹) ((∑ i ∈ s, X i) * x✝)
  simp only [Good, sum_mul, map_sum, mul_sum]
  --> ⊢ C.P (∑ i ∈ s, X i * x✝) ∧ ∀ (b : ℕ) (A : Finset ℕ), (∀ a ∈ A, a < C.n) → ∑ i ∈ s, (-1) ^ b * C.μ (F i * x✝¹ * ∏ a ∈ A, Z (C.site a)) ≤ ∑ x ∈ s, C.E (X x * x✝ * (C.η ^ b * ∏ a ∈ A, C.ξ a))
  exact ⟨C.cone.sum fun i hi => (h i hi _ _ g).1, fun b A hA => sum_le_sum fun i hi => (h i hi _ _ g).2 b A hA⟩
lemma Dom.smul (h : C.Dom F X) {c : ℝ} (hc : 0 ≤ c) : C.Dom (c • F) (c • X) := fun _ _ g => by
  --> ⊢ C.Good (c • F * x✝¹) (c • X * x✝)
  simp only [Good, smul_mul_assoc, map_smul, smul_eq_mul]
  --> ⊢ C.P (c • (X * x✝)) ∧ ∀ (b : ℕ) (A : Finset ℕ), (∀ a ∈ A, a < C.n) → (-1) ^ b * (c * C.μ (F * x✝¹ * ∏ a ∈ A, Z (C.site a))) ≤ c * C.E (X * x✝ * (C.η ^ b * ∏ a ∈ A, C.ξ a))
  exact ⟨C.cone.smul hc (h _ _ g).1, fun b A hA => by linarith [mul_le_mul_of_nonneg_left ((h _ _ g).2 b A hA) hc]⟩
lemma monoP (b : ℕ) {A : Finset ℕ} (hA : ∀ a ∈ A, a < C.n) : C.P (C.η ^ b * ∏ a ∈ A, C.ξ a) :=
  C.cone.mul (C.cone.pow C.hη b) (C.cone.prod fun a ha => (C.hξ a (hA a ha)).1)
lemma E_le (h : C.P (Y - X)) : C.E X ≤ C.E Y := by simpa using C.pos _ h
lemma Dom.mono (h : C.Dom F X) (l : C.P (Y - X)) : C.Dom F Y := fun _ _ g =>
  ⟨C.cone.mul (C.cone.mono h.good.1 l) g.1, fun b A hA => ((h _ _ g).2 b A hA).trans
    (E_le (C.cone.of_eq (C.cone.mul l (C.cone.mul g.1 (monoP b hA))) (by ring)))⟩
lemma Dom.signed (h : C.Dom F X) {c : ℝ} (k : ℕ) (hc : 0 ≤ (-1) ^ k * c) : C.Dom (c • F) (((-1) ^ k * c) • (C.η ^ k * X)) := by
  have s : C.Dom ((-1 : ℝ) ^ k • 1) (C.η ^ k) := fun G Y g => ⟨C.cone.mul (C.cone.pow C.hη k) g.1, fun b A hA => by
    --> G : Fn V;  Y : ℕ → ℝ;  g : C.Good G Y;  b : ℕ;  A : Finset ℕ;  hA : ∀ a ∈ A, a < C.n
    --> ⊢ (-1) ^ b * C.μ ((-1) ^ k • 1 * G * ∏ a ∈ A, Z (C.site a)) ≤ C.E (C.η ^ k * Y * (C.η ^ b * ∏ a ∈ A, C.ξ a))
    refine le_trans (le_of_eq ?_) ((g.2 (b + k) A hA).trans (le_of_eq (by congr 1; /-> ⊢ Y * (C.η ^ (b + k) * ∏ a ∈ A, C.ξ a) = C.η ^ k * Y * (C.η ^ b * ∏ a ∈ A, C.ξ a) -/ ring)))
    --> ⊢ (-1) ^ b * C.μ ((-1) ^ k • 1 * G * ∏ a ∈ A, Z (C.site a)) = (-1) ^ (b + k) * C.μ (G * ∏ a ∈ A, Z (C.site a))
    simp [pow_add, mul_assoc]⟩
  convert (s.mul h).smul hc using 1
  --> ⊢ c • F = ((-1) ^ k * c) • ((-1) ^ k • 1 * F)
  rw [smul_mul_assoc, smul_smul, mul_right_comm, ← mul_pow]; /-> ⊢ c • F = ((-1 * -1) ^ k * c) • (1 * F) -/ simp
lemma dom_site {a : ℕ} (ha : a < C.n) : C.Dom (Z (C.site a)) (C.ξ a) := fun G Y g => by
  --> ⊢ C.Good (Z (C.site a) * G) (C.ξ a * Y)
  refine ⟨C.cone.mul (C.hξ a ha).1 g.1, fun b A hA => ?_⟩
  --> b : ℕ;  A : Finset ℕ;  hA : ∀ a ∈ A, a < C.n
  --> ⊢ (-1) ^ b * C.μ (Z (C.site a) * G * ∏ a ∈ A, Z (C.site a)) ≤ C.E (C.ξ a * Y * (C.η ^ b * ∏ a ∈ A, C.ξ a))
  by_cases m : a ∈ A
  --> m : a ∈ A
  · have hB (j) (hj : j ∈ A.erase a) := hA j (mem_of_mem_erase hj)
    --> hB : ∀ j ∈ A.erase a, j < C.n
    rw [← mul_prod_erase A _ m, ← mul_prod_erase A _ m, mul_mul_mul_comm, Z_mul_self, one_mul]
    --> ⊢ (-1) ^ b * C.μ (G * ∏ x ∈ A.erase a, Z (C.site x)) ≤ C.E (C.ξ a * Y * (C.η ^ b * (C.ξ a * ∏ x ∈ A.erase a, C.ξ x)))
    exact (g.2 b _ hB).trans (E_le (C.cone.of_eq (C.cone.mul (C.hξ a ha).2 (C.cone.mul g.1 (monoP b hB))) (by ring)))
  --> m : a ∉ A
  · have := g.2 b (insert a A) (by simpa [ha])
    --> this : (-1) ^ b * C.μ (G * ∏ a ∈ insert a A, Z (C.site a)) ≤ C.E (Y * (C.η ^ b * ∏ a ∈ insert a A, C.ξ a))
    rw [prod_insert m, prod_insert m] at this
    --> this : (-1) ^ b * C.μ (G * (Z (C.site a) * ∏ x ∈ A, Z (C.site x))) ≤ C.E (Y * (C.η ^ b * (C.ξ a * ∏ x ∈ A, C.ξ x)))
    exact le_trans (le_of_eq (by congr 2; ring)) (this.trans (le_of_eq (by congr 1; /-> ⊢ Y * (C.η ^ b * (C.ξ a * ∏ x ∈ A, C.ξ x)) = C.ξ a * Y * (C.η ^ b * ∏ a ∈ A, C.ξ a) -/ ring)))
end Cub

/-- Functions of the binary digits of a number below `2 ^ n` whose Walsh coefficients are nonnegative. -/
lemma exists_cone (n : ℕ) : ∃ P : (ℕ → ℝ) → Prop, IsCone P ∧ (∀ X, P X → 0 ≤ ∑ w ∈ range (2 ^ n), X w) ∧
    (∀ b < n, P fun w => (-1) ^ (w / 2 ^ b % 2)) ∧
    ∀ (X : ℕ → ℝ) (e : ℝ), (∀ w < 2 ^ n, |X w - if w = 0 then 2 ^ n * e else 0| ≤ e) → P X := by
  let ι : (Fin n → Bool) ≃ Fin (2 ^ n) := (Equiv.arrowCongr (.refl _) (Equiv.boolNot.trans finTwoEquiv.symm)).trans finFunctionFinEquiv
  have hb (σ) (b : Fin n) : (-1 : ℝ) ^ ((ι σ : ℕ) / 2 ^ (b : ℕ) % 2) = Z b σ := by
    rw [← finFunctionFinEquiv_symm_apply_val]
    --> ⊢ (-1) ^ ↑(finFunctionFinEquiv.symm (ι σ) b) = Z b σ
    simp only [ι, Equiv.trans_apply, Equiv.symm_apply_apply]
    --> ⊢ (-1) ^ ↑(((Equiv.refl (Fin n)).arrowCongr (Equiv.trans Equiv.boolNot finTwoEquiv.symm)) σ b) = Z b σ
    cases c : σ b <;> simp [Z, c, finTwoEquiv]
  let T := pull fun σ => (ι σ : ℕ)
  have cd : (Fintype.card (Fin n → Bool) : ℝ) = 2 ^ n := by simp
  refine ⟨fun X => PD (T X), ⟨fun a b => PD_cone.add a b, fun a b => PD_cone.mul a b, fun c => PD_cone.const c,
    PD_cone.closed.preimage (f := T) (continuous_pi fun _ => continuous_apply _)⟩, fun X h => ?_, fun b h => ?_, fun X e h A => ?_⟩
  --> X : ℕ → ℝ;  h : (fun X => PD (T X)) X  ⊢ 0 ≤ ∑ w ∈ range (2 ^ n), X w
  · rw [sum_range, ← ι.sum_comp]
    --> ⊢ 0 ≤ ∑ i, X ↑(ι i)
    have := h ∅
    --> this : 0 ≤ (co ∅) (T X)
    rwa [co_apply, ZS_empty, mul_one, Ex_apply, le_div_iff₀ card_conf_pos, zero_mul] at this
  --> b : ℕ;  h : b < n  ⊢ (fun X => PD (T X)) fun w => (-1) ^ (w / 2 ^ b % 2)
  · exact PD_cone.of_eq (PD_Z (⟨b, h⟩ : Fin n)) (funext fun σ => hb σ ⟨b, h⟩)
  --> X : ℕ → ℝ;  e : ℝ;  h : ∀ w < 2 ^ n, |X w - if w = 0 then 2 ^ n * e else 0| ≤ e;  A : Finset (Fin n)
  --> ⊢ 0 ≤ (co A) (T X)
  · refine div_nonneg (le_trans ?_ (sum_le_sum (f := fun σ => (if (ι σ : ℕ) = 0 then 2 ^ n * e else 0) - e) fun σ _ => ?_)) card_conf_pos.le
    --> ⊢ 0 ≤ ∑ i, ((if ↑(ι i) = 0 then 2 ^ n * e else 0) - e)
    · rw [ι.sum_comp fun w => (if (w : ℕ) = 0 then 2 ^ n * e else 0) - e]; /-> ⊢ 0 ≤ ∑ i, ((if ↑i = 0 then 2 ^ n * e else 0) - e) -/ simp
    --> σ : Fin n → Bool;  x✝ : σ ∈ univ
    --> ⊢ (if ↑(ι σ) = 0 then 2 ^ n * e else 0) - e ≤ (LinearMap.mulRight ℝ (ZS A)) (T X) σ
    · have a := h _ (ι σ).2
      --> a : |X ↑(ι σ) - if ↑(ι σ) = 0 then 2 ^ n * e else 0| ≤ e
      change _ ≤ X (ι σ) * ZS A σ
      --> ⊢ (if ↑(ι σ) = 0 then 2 ^ n * e else 0) - e ≤ X ↑(ι σ) * ZS A σ
      split_ifs at a ⊢ with z
      --> z : ↑(ι σ) = 0;  a : |X ↑(ι σ) - 2 ^ n * e| ≤ e  ⊢ 2 ^ n * e - e ≤ X ↑(ι σ) * ZS A σ
      · rw [show ZS A σ = 1 by simp [ZS, ← hb, z]]; /-> ⊢ 2 ^ n * e - e ≤ X ↑(ι σ) * 1 -/ linarith [(abs_le.1 a).1]
      --> z : ¬↑(ι σ) = 0;  a : |X ↑(ι σ) - 0| ≤ e  ⊢ 0 - e ≤ X ↑(ι σ) * ZS A σ
      · rw [sub_zero, ← mul_one |X _|, ← abs_ZS A σ, ← abs_mul] at a; /-> a : |X ↑(ι σ) * ZS A σ| ≤ e -/ linarith [(abs_le.1 a).1]
end TF
end
/-! Names for the numerical facts. -/
section
def Facts.basic (F : Facts) := F.1
def Facts.origin (F : Facts) := F.2.1
def Facts.digits (F : Facts) := F.2.2.1
def Facts.additive (F : Facts) := F.2.2.2.1
def Facts.unit (F : Facts) := F.2.2.2.2.1
def Facts.axis (F : Facts) := F.2.2.2.2.2.1
def Facts.rot (F : Facts) := F.2.2.2.2.2.2.1
def Facts.comp (F : Facts) := F.2.2.2.2.2.2.2.1

-- Left out here: 37 repetitive declarations (clusters, odd, signs, …, fin3).
end
noncomputable section
namespace TF
open Finset Numerics
variable {V : Type} [Fintype V] [DecidableEq V] [AddCommGroup V]
/-- The facts, and a lattice that is large enough for the window. -/
structure Geo (V : Type) [Fintype V] [DecidableEq V] [AddCommGroup V] where
  F : Facts
  Λ : Lat V
  site : ℕ → V
  hng : Λ.ng = ng
  vloc : Λ.Vloc = ∑ k ∈ range dim, Z 0 * Z (site (unitsite k))
  zero : site 0 = 0
  vec : ℕ → V
  add : ∀ a < ns, ∀ b < ns, vec (pos a + pos b) = site a + site b
  inj : ∀ a < ns, ∀ b < ns, ∀ c < ns, site a + site b = site c → pos a + pos b = pos c + pos 0
  hrot : ∀ g < ng, ∀ a < ns, site (rot g a) = Λ.π g (site a)
lemma sum_cong {M : Type} [AddCommMonoid M] {n : ℕ} {f g : ℕ → M} (h : ∀ i < n, f i = g i) :
    ∑ i ∈ range n, f i = ∑ i ∈ range n, g i := sum_congr rfl fun i hi => h i (mem_range.1 hi)
lemma prod_cong {M : Type} [CommMonoid M] {n : ℕ} {f g : ℕ → M} (h : ∀ i < n, f i = g i) :
    ∏ i ∈ range n, f i = ∏ i ∈ range n, g i := prod_congr rfl fun i hi => h i (mem_range.1 hi)
lemma sum_mono {n : ℕ} {f g : ℕ → ℝ} (h : ∀ i < n, f i ≤ g i) :
    ∑ i ∈ range n, f i ≤ ∑ i ∈ range n, g i := sum_le_sum fun i hi => h i (mem_range.1 hi)
lemma sum_blocks {M : Type} [AddCommMonoid M] (f : ℕ → M) (a k : ℕ → ℕ) (n : ℕ) (h : ∀ p < n, a (p + 1) = a p + k p) :
    ∑ q ∈ range (a n), f q = ∑ q ∈ range (a 0), f q + ∑ p ∈ range n, ∑ j ∈ range (k p), f (a p + j) := by
  induction n with
  --> h : ∀ p < 0, a (p + 1) = a p + k p
  --> ⊢ ∑ q ∈ range (a 0), f q = ∑ q ∈ range (a 0), f q + ∑ p ∈ range 0, ∑ j ∈ range (k p), f (a p + j)
  | zero => simp
  --> ih : (∀ p < n, a (p + 1) = a p + k p) → ∑ q ∈ range (a n), f q = ∑ q ∈ range (a 0), f q + ∑ p ∈ range n, ∑ j ∈ range (k p), f (a p + j)
  --> h : ∀ p < n + 1, a (p + 1) = a p + k p
  --> ⊢ ∑ q ∈ range (a (n + 1)), f q = ∑ q ∈ range (a 0), f q + ∑ p ∈ range (n + 1), ∑ j ∈ range (k p), f (a p + j)
  | succ n ih => rw [h n (by omega), sum_range_add, ih fun p hp => h p (by omega), sum_range_succ, add_assoc]
lemma kpart_sum (a : ℕ) : ∑ b ∈ range (ne / 1024 + 1), kpart b a = ∑ e ∈ range ne, cbeta (ecls e) * ∑ j ∈ range (elen e), if esite e j = a then 1 else 0 := by
  have := sum_blocks (fun e => cbeta (ecls e) * ∑ j ∈ range (elen e), if esite e j = a then 1 else 0) (fun b => min (1024 * b) ne)
    (fun b => min 1024 (ne - 1024 * b)) (ne / 1024 + 1) fun b _ => by omega
  rw [min_eq_right (by omega), mul_zero, Nat.zero_min, sum_range_zero, zero_add] at this
  --> this : (∑ q ∈ range ne, cbeta (ecls q) * ∑ j ∈ range (elen q), if esite q j = a then 1 else 0) = ∑ p ∈ range (ne / 1024 + 1), ∑ j ∈ range (min 1024 (ne - 1024 * p)), cbeta (ecls (min (1024 * p) ne + j)) * ∑ j_1 ∈ range (elen (min (1024 * p) ne + j)), if esite (min (1024 * p) ne + j) j_1 = a then 1 else 0
  rw [this]; /-> ⊢ … = ∑ p ∈ range (ne / 1024 + 1), ∑ j ∈ range (min 1024 (ne - 1024 * p)), cbeta (ecls (min (1024 * p) ne + j)) * ∑ j_1 ∈ range (elen (min (1024 * p) ne + j)), if esite (min (1024 * p) ne + j) j_1 = a then 1 else 0 -/ exact sum_cong fun b hb => by rw [min_eq_left (b := ne) (by omega), kpart]
lemma of_ite {p : Prop} {_ : Decidable p} (h : (if p then 1 else 0) = 1) : p := by simpa using h
lemma et_eq (e : ℕ) : et e = Real.tanh (ev e) := by simp [et, Real.tanh_eq, Real.exp_neg]
lemma et_lt (e : ℕ) : |et e| < 1 := by rw [et_eq]; /-> ⊢ |Real.tanh (ev e)| < 1 -/ exact Real.abs_tanh_lt_one _
lemma c0_eq : c0 = ∏ e ∈ range ne, Real.cosh (ev e) := prod_cong fun e _ => by
  --> ⊢ 1 / √(1 - et e ^ 2) = Real.cosh (ev e)
  have p := Real.cosh_pos (ev e)
  --> p : 0 < Real.cosh (ev e)
  rw [show 1 - et e ^ 2 = (Real.cosh (ev e))⁻¹ ^ 2 by rw [et_eq, Real.tanh_eq_sinh_div_cosh]; field_simp; /-> ⊢ Real.cosh (ev e) ^ 2 - Real.sinh (ev e) ^ 2 = 1 -/ simp,
    Real.sqrt_sq (by positivity)]; /-> ⊢ 1 / (Real.cosh (ev e))⁻¹ = Real.cosh (ev e) -/ simp
lemma c0_pos : 0 < c0 := c0_eq ▸ prod_pos fun _ _ => Real.cosh_pos _
namespace Geo
variable (G : Geo V)
def mon (n : ℕ) (p : ℕ → ℕ) : Fn V := ∏ i ∈ range n, Z (G.site (p i))
def Cl (t c : ℕ) : Fn V := G.mon (klen t c) (csite t c)
def Rt (t c i : ℕ) : Fn V := G.mon (klen t c) (rs t c i)
def Ze (e : ℕ) : Fn V := G.mon (elen e) (esite e)
def FF (t : ℕ) : Fn V := ∑ c ∈ range (ncl t), cval t c • G.Cl t c
def rt : Fn V := fexp (D (G.Λ.Sym (G.FF 0)))
def Res (t : ℕ) : Fn V := if t = 0 then G.rt + hx⁻¹ • G.Λ.Vloc else G.rt * D (G.Λ.Sym (G.FF 1)) - Numerics.omega • G.FF 1
lemma sites {a b c e} (ha : a < ns) (hb : b < ns) (hc : c < ns) (he : e < ns) (h : pos a + pos b = pos c + pos e) :
    G.site a + G.site b = G.site c + G.site e := by rw [← G.add a ha b hb, h, G.add c hc e he]
lemma act_mon {g n p} (hg : g < ng) (hp : ∀ i < n, p i < ns) : G.Λ.act 0 g (G.mon n p) = G.mon n fun i => rot g (p i) := by
  rw [mon, map_prod]; /-> ⊢ ∏ x ∈ range n, (G.Λ.act 0 g) (Z (G.site (p x))) = G.mon n fun i => rot g (p i) -/ exact prod_cong fun i hi => by simp [G.hrot g hg _ (hp i hi)]
include G in
lemma rs_lt {t c i} (ht : t < 2) (hc : c < ncl t) (hi : i < klen t c) (j) (hj : j < klen t c) : rs t c i j < ns :=
  (((G.F.clusters t ht c hc).2 i hi).2 j hj).2.1
lemma DS_Cl {t c} (ht : t < 2) (hc : c < ncl t) :
    D (G.Λ.Sym (G.Cl t c)) = (ng : ℝ)⁻¹ • ∑ g ∈ range ng, ∑ i ∈ range (klen t c), G.Λ.act 0 g (G.Rt t c i) := by
  have f := (G.F.clusters t ht c hc).2
  --> f : ∀ i < klen t c, csite t c i < ns ∧ ∀ j < klen t c, (pos (csite t c i) ≠ pos (csite t c j) ∨ i = j) ∧ rs t c i j < ns ∧ pos (rs t c i j) + pos (csite t c i) = pos (csite t c j) + pos 0
  have inj : Set.InjOn (fun i => G.site (csite t c i)) (range (klen t c)) := fun i hi j hj e => by
    --> i : ℕ;  hi : i ∈ ↑(range (klen t c));  j : ℕ;  hj : j ∈ ↑(range (klen t c))
    --> e : (fun i => G.site (csite t c i)) i = (fun i => G.site (csite t c i)) j  ⊢ i = j
    rw [mem_coe, mem_range] at hi hj
    --> hi : i < klen t c;  hj : j < klen t c
    refine ((f i hi).2 j hj).1.resolve_left fun n => n ?_
    --> n : pos (csite t c i) ≠ pos (csite t c j)  ⊢ pos (csite t c i) = pos (csite t c j)
    simpa using G.inj _ (f i hi).1 0 G.F.basic.1 _ (f j hj).1 (by simpa [G.zero] using e)
  have e : G.Cl t c = ZS ((range (klen t c)).image fun i => G.site (csite t c i)) := (prod_image inj).symm
  rw [e, Lat.DS_ZS, ← e, G.hng]; congr 1; refine sum_cong fun g hg => ?_
  --> g : ℕ;  hg : g < ng
  --> ⊢ ∑ y ∈ image (fun i => G.site (csite t c i)) (range (klen t c)), (G.Λ.act (-(G.Λ.π g) y) g) (G.Cl t c) = …
  rw [sum_image inj]; refine sum_cong fun i hi => ?_
  --> i : ℕ;  hi : i < klen t c
  --> ⊢ (G.Λ.act (-(G.Λ.π g) (G.site (csite t c i))) g) (G.Cl t c) = (G.Λ.act 0 g) (G.Rt t c i)
  simp only [Cl, Rt, mon, map_prod]; refine prod_cong fun j hj => ?_
  --> j : ℕ;  hj : j < klen t c  ⊢ … (Z (G.site (csite t c j))) = (G.Λ.act 0 g) (Z (G.site (rs t c i j)))
  have := G.sites ((f i hi).2 j hj).2.1 (f i hi).1 (f j hj).1 G.F.basic.1 ((f i hi).2 j hj).2.2
  --> this : G.site (rs t c i j) + G.site (csite t c i) = G.site (csite t c j) + G.site 0
  rw [G.zero, add_zero] at this; /-> this : G.site (rs t c i j) + G.site (csite t c i) = G.site (csite t c j) -/ simp [← this]
lemma nrm_FF (t : ℕ) : nrm (D (G.Λ.Sym (G.FF t))) ≤ ∑ c ∈ range (ncl t), |cval t c| * klen t c := by
  simp only [FF, map_sum, map_smul]
  --> ⊢ nrm (∑ x ∈ range (ncl t), cval t x • D (G.Λ.Sym (G.Cl t x))) ≤ ∑ c ∈ range (ncl t), |cval t c| * ↑(klen t c)
  refine (nrm_sum _ _).trans (sum_mono fun c _ => ?_)
  --> c : ℕ;  x✝ : c < ncl t  ⊢ nrm (cval t c • D (G.Λ.Sym (G.Cl t c))) ≤ |cval t c| * ↑(klen t c)
  obtain ⟨A, e, l⟩ := Light.prod (g := fun _ => 1) (fun _ => zero_le_one) (range (klen t c)) fun i _ => light_Z _ (G.site (csite t c i))
  --> A : Finset V;  e : ∏ i ∈ range (klen t c), Z (G.site (csite t c i)) = ZS A
  --> l : ∑ y ∈ A, (fun x => 1) y ≤ ∑ i ∈ range (klen t c), 1
  rw [nrm_smul, Cl, mon, e]; gcongr; /-> ⊢ nrm (D (G.Λ.Sym (ZS A))) ≤ ↑(klen t c) -/ exact (G.Λ.nrm_DS A).trans (by simpa using l)
lemma nrm_mon (n p) : nrm (G.mon n p) = 1 := by
  obtain ⟨A, e⟩ := prod_Z (range n) fun i => G.site (p i); /-> A : Finset V;  e : ∏ i ∈ range n, Z (G.site (p i)) = ZS A -/ rw [mon, e, nrm_ZS]
lemma FF_near : nrm (G.FF 1 - Z 0) ≤ anorm := by
  obtain ⟨a, b, c, d, -⟩ := G.F.odd
  --> a : 0 < ncl 1;  b : klen 1 0 = 1;  c : csite 1 0 0 = 0;  d : cval 1 0 = 1
  rw [FF, ← Nat.sub_add_cancel a, sum_range_succ', show cval 1 0 • G.Cl 1 0 = Z 0 by simp [Cl, mon, b, c, d, G.zero], add_sub_cancel_right]
  --> ⊢ nrm (∑ k ∈ range (ncl 1 - Nat.succ 0), cval 1 (k + 1) • G.Cl 1 (k + 1)) ≤ anorm
  exact (nrm_sum _ _).trans (sum_mono fun c _ => by rw [nrm_smul, Cl, nrm_mon, mul_one])
lemma FF_odd : gf (G.FF 1) = -G.FF 1 := by
  rw [FF, map_sum, ← sum_neg_distrib]
  --> ⊢ ∑ x ∈ range (ncl 1), gf (cval 1 x • G.Cl 1 x) = ∑ x ∈ range (ncl 1), -(cval 1 x • G.Cl 1 x)
  exact sum_cong fun c hc => by simp [Cl, mon, prod_neg, (Nat.odd_iff.2 (G.F.odd.2.2.2.2 c hc).1).neg_one_pow]
include G in
lemma sum_entries {Ω : Type} (z : ℕ → Ω → ℝ) (w : ℕ → ℝ) :
    ∑ e ∈ range ne, (w (ecls e) * ecount e / ng) • ∏ j ∈ range (elen e), z (esite e j) =
    ∑ c ∈ range (ncl 0), w c • (ng : ℝ)⁻¹ • ∑ g ∈ range ng, ∑ i ∈ range (klen 0 c), ∏ j ∈ range (klen 0 c), z (rot g (rs 0 c i j)) := by
  rw [← sum_fiberwise_of_maps_to (s := range ne) (t := range (ncl 0)) (g := ecls) fun e he => mem_range.2 (G.F.entries e (mem_range.1 he)).1]
  --> ⊢ ∑ j ∈ range (ncl 0), ∑ i ∈ range ne with ecls i = j, (w (ecls i) * ↑(ecount i) / ↑ng) • ∏ j ∈ range (elen i), z (esite i j) = …
  refine sum_cong fun c hc => ?_
  --> c : ℕ;  hc : c < ncl 0  ⊢ ∑ i ∈ range ne with ecls i = c, … = …
  rw [sum_congr rfl (g := fun e => w c • (ng : ℝ)⁻¹ • ∑ i ∈ range (klen 0 c), ∑ g ∈ range ng,
    if eof c i g = e then ∏ j ∈ range (elen e), z (esite e j) else 0), ← smul_sum, ← smul_sum]
  --> ⊢ (w c • (↑ng)⁻¹ • ∑ x ∈ range ne with ecls x = c, ∑ i ∈ range (klen 0 c), ∑ g ∈ range ng, if eof c i g = x then ∏ j ∈ range (elen x), z (esite x j) else 0) = …
  · congr 2; rw [sum_comm, sum_comm (s := range ng)]; refine sum_cong fun i hi => ?_
    --> i : ℕ;  hi : i < klen 0 c
    --> ⊢ (∑ x ∈ range ne with ecls x = c, …) = ∑ x ∈ range ng, ∏ j ∈ range (klen 0 c), z (rot x (rs 0 c i j))
    rw [sum_comm]; refine sum_cong fun g hg => ?_
    --> g : ℕ;  hg : g < ng
    --> ⊢ (∑ x ∈ range ne with ecls x = c, …) = ∏ j ∈ range (klen 0 c), z (rot g (rs 0 c i j))
    obtain ⟨a, b, m⟩ := G.F.eof c hc i hi g hg
    --> a : eof c i g < ne;  b : ecls (eof c i g) = c;  m : isimage (eof c i g) c i g = 1
    rw [sum_ite_eq, if_pos (by simp [a, b]), (G.F.entries _ a).2.1, b]; /-> ⊢ ∏ j ∈ range (klen 0 c), z (esite (eof c i g) j) = ∏ j ∈ range (klen 0 c), z (rot g (rs 0 c i j)) -/ exact prod_counts (of_ite m) z
  --> ⊢ ∀ x ∈ {i ∈ range ne | ecls i = c}, (w (ecls x) * ↑(ecount x) / ↑ng) • ∏ j ∈ range (elen x), z (esite x j) = w c • (↑ng)⁻¹ • ∑ i ∈ range (klen 0 c), ∑ g ∈ range ng, if eof c i g = x then ∏ j ∈ range (elen x), z (esite x j) else 0
  · intro e he
    --> e : ℕ;  he : e ∈ {i ∈ range ne | ecls i = c}
    --> ⊢ (w (ecls e) * ↑(ecount e) / ↑ng) • ∏ j ∈ range (elen e), z (esite e j) = w c • (↑ng)⁻¹ • ∑ i ∈ range (klen 0 c), ∑ g ∈ range ng, if eof c i g = e then ∏ j ∈ range (elen e), z (esite e j) else 0
    rw [ecount, (mem_filter.1 he).2, mul_div_assoc, div_eq_inv_mul, mul_smul, mul_smul]
    --> ⊢ w c • (↑ng)⁻¹ • ↑(∑ i ∈ range (klen 0 c), ∑ g ∈ range ng, if eof c i g = e then 1 else 0) • ∏ j ∈ range (elen e), z (esite e j) = …
    simp only [Nat.cast_sum, sum_smul, Nat.cast_ite, Nat.cast_one, Nat.cast_zero, ite_smul, one_smul, zero_smul]
lemma field_eq : D (G.Λ.Sym (G.FF 0)) = ∑ e ∈ range ne, ev e • G.Ze e := by
    refine Eq.trans ?_ (G.sum_entries (fun a => Z (G.site a)) (cval 0)).symm
    --> ⊢ D (G.Λ.Sym (G.FF 0)) = ∑ c ∈ range (ncl 0), cval 0 c • (↑ng)⁻¹ • ∑ g ∈ range ng, ∑ i ∈ range (klen 0 c), ∏ j ∈ range (klen 0 c), Z (G.site (rot g (rs 0 c i j)))
    rw [FF, map_sum, map_sum]; refine sum_cong fun c hc => ?_
    --> c : ℕ;  hc : c < ncl 0  ⊢ D (G.Λ.Sym (cval 0 c • G.Cl 0 c)) = …
    rw [map_smul, map_smul, G.DS_Cl two_pos hc]; congr 2
    --> ⊢ ∑ g ∈ range ng, ∑ i ∈ range (klen 0 c), (G.Λ.act 0 g) (G.Rt 0 c i) = …
    exact sum_cong fun g hg => sum_cong fun i hi => G.act_mon hg (G.rs_lt two_pos hc hi)
lemma rt_eq : G.rt = c0 • ∏ e ∈ range ne, (1 + et e • G.Ze e) := by
  ext σ
  --> σ : V → Bool  ⊢ G.rt σ = (c0 • ∏ e ∈ range ne, (1 + et e • G.Ze e)) σ
  simp only [rt, field_eq, c0_eq, fexp, Finset.sum_apply, Real.exp_sum, Pi.smul_apply, Finset.prod_apply, smul_eq_mul, ← prod_mul_distrib]
  --> ⊢ ∏ x ∈ range ne, Real.exp (ev x * G.Ze x σ) = ∏ x ∈ range ne, Real.cosh (ev x) * (1 + et x • G.Ze x) σ
  refine prod_cong fun e _ => ?_
  --> e : ℕ;  x✝ : e < ne  ⊢ Real.exp (ev e * G.Ze e σ) = Real.cosh (ev e) * (1 + et e • G.Ze e) σ
  obtain ⟨A, h⟩ := prod_Z (range (elen e)) fun i => G.site (esite e i)
  --> A : Finset V;  h : ∏ i ∈ range (elen e), Z (G.site (esite e i)) = ZS A
  have p := Real.cosh_pos (ev e)
  --> p : 0 < Real.cosh (ev e)
  rw [Ze, mon, h]
  --> ⊢ Real.exp (ev e * ZS A σ) = Real.cosh (ev e) * (1 + et e • ZS A) σ
  rcases abs_eq zero_le_one |>.1 (abs_ZS A σ) with k | k <;> simp [k, et_eq, Real.tanh_eq_sinh_div_cosh] <;> field_simp <;> simp [← sub_eq_add_neg]
lemma rt_mul {μ} (hμ : G.Λ.InvL μ) : μ (G.rt * D (G.Λ.Sym (G.FF 1))) =
    μ (∑ c ∈ range (ncl 1), ∑ i ∈ range (klen 1 c), cval 1 c • G.Rt 1 c i * G.rt) := by
  simp only [FF, map_sum, mul_sum]; refine sum_cong fun c hc => ?_
  --> c : ℕ;  hc : c < ncl 1
  --> ⊢ μ (G.rt * D (G.Λ.Sym (cval 1 c • G.Cl 1 c))) = ∑ x ∈ range (klen 1 c), μ (cval 1 c • G.Rt 1 c x * G.rt)
  simp only [map_smul, G.DS_Cl one_lt_two hc, mul_smul_comm, smul_mul_assoc, ← smul_sum, mul_sum, map_sum]
  --> ⊢ cval 1 c • (↑ng)⁻¹ • ∑ x ∈ range ng, ∑ x_1 ∈ range (klen 1 c), μ (G.rt * (G.Λ.act 0 x) (G.Rt 1 c x_1)) = cval 1 c • ∑ x ∈ range (klen 1 c), μ (G.Rt 1 c x * G.rt)
  congr 1; rw [← G.hng]; refine G.Λ.avg fun g hg => sum_cong fun i _ => ?_
  --> g : ℕ;  hg : g < G.Λ.ng;  i : ℕ;  x✝ : i < klen 1 c
  --> ⊢ μ (G.rt * (G.Λ.act 0 g) (G.Rt 1 c i)) = μ (G.Rt 1 c i * G.rt)
  have : G.Λ.act 0 g G.rt = G.rt := congrArg fexp (show G.Λ.act 0 g (D _) = _ by
    simp only [D_apply, map_smul, map_sub, G.Λ.act_fl 0 hg, G.Λ.inv_Sym _ 0 g hg, map_zero, add_zero])
  rw [← hμ 0 g hg (_ * G.rt), map_mul (G.Λ.act 0 g), this, mul_comm]

variable {μ : ℕ → Fn V →ₗ[ℝ] ℝ}
lemma kappa_nonneg (a) : 0 ≤ kappa a := by unfold kappa; /-> ⊢ 0 ≤ if a = 0 then 0 else ↑(∑ b ∈ range (ne / 1024 + 1), kpart b a) / 1099511627776 -/ positivity
lemma dlr (W : WickSys μ) (b : V) :
    μ 0 (Z b * Z 0) ≤ μ 0 ((1 + D (G.Λ.Sym (G.FF 0))) * (Z 0 * Z b)) + ∑ a ∈ range ns, kappa a * μ 0 (Z b * Z (G.site a)) := by
  let g (y) := μ 0 (Z b * Z y)
  have g0 (y) : 0 ≤ g y := W.pos2 b y
  let w (e) := ∑ j ∈ range (elen e), if esite e j = 0 then 0 else g (G.site (esite e j))
  have w0 (e) : 0 ≤ w e := sum_nonneg fun j _ => by split_ifs; /-> e j : ℕ;  x✝ : j ∈ range (elen e);  h✝ : esite e j = 0  ⊢ 0 ≤ 0 -/ exacts [le_rfl, g0 _]
  have le (e) (he : e < ne) : Light g (Z 0 * G.Ze e) (w e) := by
    rw [← pow_one (Z 0), ← (G.F.entries e he).2.2.2.2, ← prod_pow_eq_pow_sum, Ze, mon, ← prod_mul_distrib]
    --> ⊢ Light g (∏ x ∈ range (elen e), (Z 0 ^ if esite e x = 0 then 1 else 0) * Z (G.site (esite e x))) (w e)
    refine Light.prod g0 _ fun j _ => ?_
    --> j : ℕ;  x✝ : j ∈ range (elen e)
    --> ⊢ Light g ((Z 0 ^ if esite e j = 0 then 1 else 0) * Z (G.site (esite e j))) (if esite e j = 0 then 0 else g (G.site (esite e j)))
    split_ifs with c
    --> c : esite e j = 0  ⊢ Light g (Z 0 ^ 1 * Z (G.site (esite e j))) 0
    · exact ⟨∅, by simp [c, G.zero]⟩
    --> c : ¬esite e j = 0  ⊢ Light g (Z 0 ^ 0 * Z (G.site (esite e j))) (g (G.site (esite e j)))
    · simpa using light_Z g _
  have bd (e) (he : e < ne) : 0 ≤ μ 0 (ev e • G.Ze e * (Z 0 * Z b)) + (cbeta (ecls e) : ℝ) / 1099511627776 * w e := by
    obtain ⟨A, k, l⟩ := le e he
    --> A : Finset V;  k : Z 0 * G.Ze e = ZS A;  l : ∑ y ∈ A, g y ≤ w e
    rw [smul_mul_assoc, map_smul, ← mul_assoc, mul_comm _ (Z 0), k, smul_eq_mul]
    --> ⊢ 0 ≤ ev e * (μ 0) (ZS A * Z b) + ↑(cbeta (ecls e)) / 1099511627776 * w e
    have lo := mul_le_mul_of_nonneg_right (G.F.beta e he) (W.pos' 0 A b)
    --> lo : -ev e * (μ 0) (ZS A * Z b) ≤ ↑(cbeta (ecls e)) / 1099511627776 * (μ 0) (ZS A * Z b)
    have hi := ((W.w0' A b).trans (sum_le_sum fun y _ => mul_le_of_le_one_right (g0 y) (by rw [← ZS_single, ZS_mul]; exact W.le _))).trans l
    --> hi : (μ 0) (Z b * ZS A) ≤ w e
    rw [mul_comm (Z b)] at hi
    --> hi : (μ 0) (ZS A * Z b) ≤ w e
    linarith [mul_le_mul_of_nonneg_left hi (show 0 ≤ (cbeta (ecls e) : ℝ) / 1099511627776 by positivity)]
  have tot := sum_nonneg fun e he => bd e (mem_range.1 he)
  --> tot : 0 ≤ ∑ i ∈ range ne, ((μ 0) (ev i • G.Ze i * (Z 0 * Z b)) + ↑(cbeta (ecls i)) / 1099511627776 * w i)
  rw [sum_add_distrib, ← map_sum, ← sum_mul, ← G.field_eq] at tot
  --> tot : 0 ≤ (μ 0) (D (G.Λ.Sym (G.FF 0)) * (Z 0 * Z b)) + ∑ x ∈ range ne, ↑(cbeta (ecls x)) / 1099511627776 * w x
  suffices ∑ e ∈ range ne, (cbeta (ecls e) : ℝ) / 1099511627776 * w e = ∑ a ∈ range ns, kappa a * μ 0 (Z b * Z (G.site a)) by
    --> this : ∑ e ∈ range ne, ↑(cbeta (ecls e)) / 1099511627776 * w e = ∑ a ∈ range ns, kappa a * (μ 0) (Z b * Z (G.site a))
    rw [add_mul, map_add, one_mul, mul_comm (Z b) (Z 0)]; /-> ⊢ (μ 0) (Z 0 * Z b) ≤ (μ 0) (Z 0 * Z b) + (μ 0) (D (G.Λ.Sym (G.FF 0)) * (Z 0 * Z b)) + … -/ linarith
  rw [sum_cong (n := ns) (g := fun a => ∑ e ∈ range ne, (cbeta (ecls e) : ℝ) / 1099511627776 *
    ∑ j ∈ range (elen e), if esite e j = a then (if a = 0 then 0 else g (G.site a)) else 0), sum_comm]
  --> ⊢ … = ∑ y ∈ range ne, ∑ x ∈ range ns, ↑(cbeta (ecls y)) / 1099511627776 * ∑ j ∈ range (elen y), if esite y j = x then if x = 0 then 0 else g (G.site x) else 0
  · refine sum_cong fun e he => ?_
    --> e : ℕ;  he : e < ne
    --> ⊢ … = ∑ x ∈ range ns, ↑(cbeta (ecls e)) / 1099511627776 * ∑ j ∈ range (elen e), if esite e j = x then if x = 0 then 0 else g (G.site x) else 0
    rw [← mul_sum, sum_comm]; congr 1
    --> ⊢ w e = ∑ y ∈ range (elen e), ∑ x ∈ range ns, if esite e y = x then if x = 0 then 0 else g (G.site x) else 0
    exact sum_cong fun j hj => by rw [sum_ite_eq, if_pos (mem_range.2 ((G.F.entries e he).2.2.2.1 j hj))]
  --> ⊢ ∀ i < ns, kappa i * (μ 0) (Z b * Z (G.site i)) = ∑ e ∈ range ne, ↑(cbeta (ecls e)) / 1099511627776 * ∑ j ∈ range (elen e), if esite e j = i then if i = 0 then 0 else g (G.site i) else 0
  · intro a _
    --> a : ℕ;  a✝ : a < ns
    --> ⊢ kappa a * (μ 0) (Z b * Z (G.site a)) = ∑ e ∈ range ne, ↑(cbeta (ecls e)) / 1099511627776 * ∑ j ∈ range (elen e), if esite e j = a then if a = 0 then 0 else g (G.site a) else 0
    by_cases c : a = 0
    --> c : a = 0
    · simp [kappa, c, G.zero, g]
    --> c : ¬a = 0
    rw [kappa, kpart_sum]
    --> ⊢ (if a = 0 then 0 else ↑(∑ e ∈ range ne, cbeta (ecls e) * ∑ j ∈ range (elen e), if esite e j = a then 1 else 0) / 1099511627776) * (μ 0) (Z b * Z (G.site a)) = …
    simp only [c, if_false, zero_add, Nat.cast_sum, Nat.cast_mul, mul_sum, sum_div, sum_mul]
    --> ⊢ ∑ x ∈ range ne, ∑ i ∈ range (elen x), ↑(cbeta (ecls x)) * ↑(if esite x i = a then 1 else 0) / 1099511627776 * (μ 0) (Z b * Z (G.site a)) = ∑ x ∈ range ne, ∑ i ∈ range (elen x), ↑(cbeta (ecls x)) / 1099511627776 * if esite x i = a then g (G.site a) else 0
    refine sum_cong fun e _ => sum_cong fun j _ => ?_
    --> e : ℕ;  x✝¹ : e < ne;  j : ℕ;  x✝ : j < elen e
    --> ⊢ ↑(cbeta (ecls e)) * ↑(if esite e j = a then 1 else 0) / 1099511627776 * (μ 0) (Z b * Z (G.site a)) = ↑(cbeta (ecls e)) / 1099511627776 * if esite e j = a then g (G.site a) else 0
    split_ifs <;> simp [g]
lemma two_point (W : WickSys μ) (inv : G.Λ.InvL (μ 0)) (hd : ∀ b ≠ 0, μ 0 ((1 + D (G.Λ.Sym (G.FF 0))) * (Z 0 * Z b)) ≤ eps) {a b} (ha : a < ns) (hb : b < ns) :
    μ 0 (Z (G.site a) * Z (G.site b)) * 16777216 ≤ corr a b := by
  obtain ⟨-, -, -, k1, g1, lk⟩ := G.F.fin1
  --> k1 : ksum < 1;  g1 : 16777216 ≤ green 0;  lk : eps * 16777216 + leak ≤ (1 - ksum) * ↑far
  have n0 := G.F.basic.1
  --> n0 : 0 < ns
  have tr (x y) : μ 0 (Z x * Z y) = μ 0 (Z (x - y) * Z 0) := by rw [← inv.shift y (_ * Z 0)]; /-> ⊢ (μ 0) (Z x * Z y) = (μ 0) ((mv fun x => x + y) (Z (x - y) * Z 0)) -/ simp
  let B (x) : ℝ := ∑ s ∈ range ns, if G.site s = x then (green s : ℝ) else 0
  obtain ⟨x, hx⟩ := Finite.exists_max fun x => μ 0 (Z x * Z 0) * 16777216 - B x
  --> x : V;  hx : ∀ (x_1 : V), (μ 0) (Z x_1 * Z 0) * 16777216 - B x_1 ≤ (μ 0) (Z x * Z 0) * 16777216 - B x
  set M := μ 0 (Z x * Z 0) * 16777216 - B x with hM
  have top : M ≤ far := by
    by_cases z : x = 0
    --> z : x = 0
    · have : 16777216 ≤ B 0 := le_trans (by simpa [G.zero] using g1) (single_le_sum (fun _ _ => by positivity) (mem_range.2 n0))
      rw [hM, z, Z_mul_self, W.one]; /-> ⊢ 1 * 16777216 - B 0 ≤ ↑far -/ linarith [far.cast_nonneg (α := ℝ)]
    --> z : ¬x = 0
    have conv : ∑ a ∈ range ns, kappa a * B (x - G.site a) ≤ B x + leak := by
      trans (∑ s ∈ range ns, (if G.site s = x then 1 else 0) * ∑ a ∈ range ns, kappa a * (∑ b ∈ range ns, if plus a b = s then green b else 0 : ℕ)) + leak
      --> ⊢ … ≤ ∑ s ∈ range ns, (if G.site s = x then 1 else 0) * ∑ a ∈ range ns, kappa a * ↑(∑ b ∈ range ns, if plus a b = s then green b else 0) + leak
      · simp only [leak, B, Nat.cast_sum, mul_sum]
        --> ⊢ (∑ x_1 ∈ range ns, ∑ i ∈ range ns, kappa x_1 * if G.site i = x - G.site x_1 then ↑(green i) else 0) ≤ ∑ x_1 ∈ range ns, ∑ x_2 ∈ range ns, ∑ i ∈ range ns, (if G.site x_1 = x then 1 else 0) * (kappa x_2 * ↑(if plus x_2 i = x_1 then green i else 0)) + ∑ x ∈ range ns, ∑ i ∈ range ns, kappa x * ↑(if ns ≤ plus x i then green i else 0)
        conv_rhs => rw [sum_comm, ← sum_add_distrib]
        --> ⊢ … ≤ ∑ x_1 ∈ range ns, (∑ x_2 ∈ range ns, ∑ i ∈ range ns, (if G.site x_2 = x then 1 else 0) * (kappa x_1 * ↑(if plus x_1 i = x_2 then green i else 0)) + ∑ i ∈ range ns, kappa x_1 * ↑(if ns ≤ plus x_1 i then green i else 0))
        refine sum_mono fun a ha => ?_
        --> ha✝ : a✝ < ns
        --> ⊢ (∑ i ∈ range ns, kappa a * if G.site i = x - G.site a then ↑(green i) else 0) ≤ ∑ x_1 ∈ range ns, ∑ i ∈ range ns, (if G.site x_1 = x then 1 else 0) * (kappa a * ↑(if plus a i = x_1 then green i else 0)) + ∑ i ∈ range ns, kappa a * ↑(if ns ≤ plus a i then green i else 0)
        rw [sum_comm, ← sum_add_distrib]; refine sum_mono fun b hb => ?_
        --> hb✝ : b✝ < ns
        --> ⊢ (kappa a * if G.site b = x - G.site a then ↑(green b) else 0) ≤ ∑ x_1 ∈ range ns, (if G.site x_1 = x then 1 else 0) * (kappa a * ↑(if plus a b = x_1 then green b else 0)) + kappa a * ↑(if ns ≤ plus a b then green b else 0)
        simp only [Nat.cast_ite, Nat.cast_zero, mul_ite, mul_zero, sum_ite_eq, mem_range]
        --> ⊢ (if G.site b = x - G.site a then kappa a * ↑(green b) else 0) ≤ (if plus a b < ns then (if G.site (plus a b) = x then 1 else 0) * (kappa a * ↑(green b)) else 0) + if ns ≤ plus a b then kappa a * ↑(green b) else 0
        rcases le_or_gt ns (plus a b) with c | c
        --> c : ns ≤ plus a b
        · rw [if_neg c.not_gt, if_pos c, zero_add]; split_ifs; /-> h✝ : G.site b = x - G.site a  ⊢ kappa a * ↑(green b) ≤ kappa a * ↑(green b) -/ exacts [le_rfl, mul_nonneg (kappa_nonneg a) (by positivity)]
        --> c : plus a b < ns
        · have := G.sites c n0 ha hb ((G.F.plus a ha b hb).resolve_left c.not_ge)
          --> this : G.site (plus a b) + G.site 0 = G.site a + G.site b
          rw [G.zero, add_zero] at this
          --> this : G.site (plus a b) = G.site a + G.site b
          simp [c, c.not_ge, this, eq_sub_iff_add_eq']
      --> ⊢ ∑ s ∈ range ns, (if G.site s = x then 1 else 0) * ∑ a ∈ range ns, kappa a * ↑(∑ b ∈ range ns, if plus a b = s then green b else 0) + leak ≤ B x + leak
      refine add_le_add (sum_mono fun s hs => ?_) le_rfl
      --> s : ℕ;  hs : s < ns  ⊢ … ≤ if G.site s = x then ↑(green s) else 0
      split_ifs with c
      --> c : G.site s = x
      --> ⊢ 1 * ∑ a ∈ range ns, kappa a * ↑(∑ b ∈ range ns, if plus a b = s then green b else 0) ≤ ↑(green s)
      · rw [one_mul]; /-> ⊢ ∑ a ∈ range ns, kappa a * ↑(∑ b ∈ range ns, if plus a b = s then green b else 0) ≤ ↑(green s) -/ exact (G.F.green s hs).resolve_left fun k => z (by rw [← c, k, G.zero])
      --> c : ¬G.site s = x
      --> ⊢ 0 * ∑ a ∈ range ns, kappa a * ↑(∑ b ∈ range ns, if plus a b = s then green b else 0) ≤ 0
      · rw [zero_mul]
    have a1 := G.dlr W x
    --> a1 : (μ 0) (Z x * Z 0) ≤ (μ 0) ((1 + D (G.Λ.Sym (G.FF 0))) * (Z 0 * Z x)) + ∑ a ∈ range ns, kappa a * (μ 0) (Z x * Z (G.site a))
    have a2 := hd x z
    --> a2 : (μ 0) ((1 + D (G.Λ.Sym (G.FF 0))) * (Z 0 * Z x)) ≤ eps
    have a3 : (∑ a ∈ range ns, kappa a * μ 0 (Z x * Z (G.site a))) * 16777216 ≤ ksum * M + ∑ a ∈ range ns, kappa a * B (x - G.site a) := by
      rw [ksum, sum_mul, sum_mul, ← sum_add_distrib]
      --> ⊢ ∑ i ∈ range ns, kappa i * (μ 0) (Z x * Z (G.site i)) * 16777216 ≤ ∑ x_1 ∈ range ns, (kappa x_1 * M + kappa x_1 * B (x - G.site x_1))
      exact sum_mono fun a _ => by rw [tr]; /-> ha : a✝ < ns  ⊢ kappa a * (μ 0) (Z (x - G.site a) * Z 0) * 16777216 ≤ kappa a * M + kappa a * B (x - G.site a) -/ linarith [mul_le_mul_of_nonneg_left (hx (x - G.site a)) (kappa_nonneg a)]
    exact le_of_mul_le_mul_left (by linarith) (sub_pos.2 k1)
  have : B (G.site a - G.site b) ≤ (∑ s ∈ range ns, if pos s + pos b = pos a + pos 0 then green s else 0 : ℕ) := by
    rw [Nat.cast_sum]; refine sum_mono fun s hs => ?_
    --> s : ℕ;  hs : s < ns
    --> ⊢ (if G.site s = G.site a - G.site b then ↑(green s) else 0) ≤ ↑(if pos s + pos b = pos a + pos 0 then green s else 0)
    by_cases c : G.site s = G.site a - G.site b
    --> c : G.site s = G.site a - G.site b
    · rw [if_pos c, if_pos (G.inj s hs b hb a ha (eq_sub_iff_add_eq.1 c))]
    --> c : ¬G.site s = G.site a - G.site b
    · rw [if_neg c]; /-> ⊢ 0 ≤ ↑(if pos s + pos b = pos a + pos 0 then green s else 0) -/ positivity
  rw [tr, corr, Nat.cast_add]; /-> ⊢ (μ 0) (Z (G.site a - G.site b) * Z 0) * 16777216 ≤ ↑far + ↑(∑ s ∈ range ns, if pos s + pos b = pos a + pos 0 then green s else 0) -/ linarith [hx (G.site a - G.site b)]
end Geo

def hl (gm : ℕ → ℕ → ℕ) (m : ℕ) : ℕ → ℕ → ℕ → ℕ
  | 0, _, _ => 4294967296
  | f + 1, d, s => if m ≤ 2 * d then 4294967296 else
    ((∑ i ∈ range (m - 2 * d - 1), gm (member m d s (m - 2 * d - 1)) (member m d s i) * hl gm m f (d + 1) (child m d s i)) + 16777215) / 16777216
lemma hl_bound (F : Facts) {gm : ℕ → ℕ → ℕ} {m : ℕ} (hm : m < 17) {ν : Finset ℕ → ℝ} (n0 : ν ∅ = 1)
    (step : ∀ a < m, ∀ A : Finset ℕ, (∀ j ∈ A, j < a) → ν (insert a A) * 16777216 ≤ ∑ j ∈ A, gm a j * ν (A.erase j))
    (f d s : ℕ) (h : f + d = 8) (hs : s < states m d) : ν ((range (m - 2 * d)).image (member m d s)) * 4294967296 ≤ hl gm m f d s := by
  induction f generalizing d s with
  --> h : 0 + d = 8  ⊢ ν (image (member m d s) (range (m - 2 * d))) * 4294967296 ≤ ↑(hl gm m 0 d s)
  | zero => simp [hl, show m - 2 * d = 0 by omega, n0]
  | succ f ih =>
    --> ih : ∀ (d s : ℕ), f + d = 8 → s < states m d → ν (image (member m d s) (range (m - 2 * d))) * 4294967296 ≤ ↑(hl gm m f d s)
    --> h : f + 1 + d = 8
    --> ⊢ ν (image (member m d s) (range (m - 2 * d))) * 4294967296 ≤ ↑(hl gm m (f + 1) d s)
    rw [hl]; split_ifs with c
    --> c : m ≤ 2 * d  ⊢ ν (image (member m d s) (range (m - 2 * d))) * 4294967296 ≤ ↑4294967296
    · simp [show m - 2 * d = 0 by omega, n0]
    --> c : ¬m ≤ 2 * d
    --> ⊢ … ≤ ↑((∑ i ∈ range (m - 2 * d - 1), gm (member m d s (m - 2 * d - 1)) (member m d s i) * hl gm m f (d + 1) (child m d s i) + 16777215) / 16777216)
    obtain ⟨a, b⟩ := F.states m hm d (by omega) s hs
    --> a : ∀ i < m - 2 * d, member m d s i < m ∧ ∀ j < i, member m d s j < member m d s i
    --> b : ∀ i < m - 2 * d - 1, child m d s i < states m (d + 1) ∧ ∀ j < m - 2 * d - 2, member m (d + 1) (child m d s i) j = member m d s (if j < i then j else j + 1)
    obtain ⟨n, hn⟩ : ∃ n, m - 2 * d = n + 1 := ⟨m - 2 * d - 1, by omega⟩
    simp only [hn, Nat.add_sub_cancel] at a b ⊢
    --> a : ∀ i < n + 1, member m d s i < m ∧ ∀ j < i, member m d s j < member m d s i
    --> b : ∀ i < n, child m d s i < states m (d + 1) ∧ ∀ j < n + 1 - 2, …
    --> ⊢ ν (image (member m d s) (range (n + 1))) * 4294967296 ≤ ↑((∑ x ∈ range n, gm (member m d s n) (member m d s x) * hl gm m f (d + 1) (child m d s x) + 16777215) / 16777216)
    have inj (i) (hi : i < n) (j) (hj : j < n) (e : member m d s i = member m d s j) : i = j := by
      have := (a i (by omega)).2 j; have := (a j (by omega)).2 i; /-> this✝ : j < i → member m d s j < member m d s i;  this : i < j → member m d s i < member m d s j -/ omega
    have st := step _ (a n (by omega)).1 ((range n).image (member m d s)) (by simpa using (a n (by omega)).2)
    --> st : ν (insert (member m d s n) (image (member m d s) (range n))) * 16777216 ≤ ∑ j ∈ image (member m d s) (range n), ↑(gm (member m d s n) j) * ν ((image (member m d s) (range n)).erase j)
    rw [sum_image fun i hi j hj => inj i (by simpa using hi) j (by simpa using hj), ← image_insert, ← range_add_one] at st
    --> st : ν (image (member m d s) (range (n + 1))) * 16777216 ≤ ∑ x ∈ range n, ↑(gm (member m d s n) (member m d s x)) * ν (… (member m d s x))
    have ceil (x : ℕ) : (x : ℝ) ≤ ((x + 16777215) / 16777216 : ℕ) * 16777216 := by norm_cast; /-> ⊢ x ≤ (x + 16777215) / 16777216 * 16777216 -/ omega
    refine le_of_mul_le_mul_right (le_trans ?_ (ceil _)) (by norm_num : (0 : ℝ) < 16777216)
    --> ⊢ … * 16777216 ≤ ↑(∑ x ∈ range n, …)
    rw [mul_right_comm]; refine (mul_le_mul_of_nonneg_right st (by norm_num)).trans ?_
    --> ⊢ (∑ x ∈ range n, ↑(gm (member m d s n) (member m d s x)) * ν ((image (member m d s) (range n)).erase (member m d s x))) * 4294967296 ≤ …
    rw [Nat.cast_sum, sum_mul]; refine sum_mono fun i hi => ?_
    --> i : ℕ;  hi : i < n
    --> ⊢ ↑(gm (member m d s n) (member m d s i)) * ν (… (member m d s i)) * 4294967296 ≤ ↑(gm (member m d s n) (member m d s i) * hl gm m f (d + 1) (child m d s i))
    rw [Nat.cast_mul, mul_assoc]; gcongr
    --> ⊢ … * 4294967296 ≤ ↑(hl gm m f (d + 1) (child m d s i))
    refine le_trans (le_of_eq (congrArg (ν · * 4294967296) ?_)) (ih (d + 1) _ (by omega) (b i hi).1)
    --> ⊢ … (member m d s i) = image (member m (d + 1) (child m d s i)) (range (m - 2 * (d + 1)))
    refine Finset.ext fun x => ?_
    --> x : ℕ
    --> ⊢ x ∈ (image (member m d s) (range n)).erase (member m d s i) ↔ x ∈ image (member m (d + 1) (child m d s i)) (range (m - 2 * (d + 1)))
    simp only [mem_erase, mem_image, mem_range]
    --> ⊢ (x ≠ member m d s i ∧ ∃ a < n, member m d s a = x) ↔ ∃ a < m - 2 * (d + 1), member m (d + 1) (child m d s i) a = x
    constructor
    --> ⊢ (x ≠ member m d s i ∧ ∃ a < n, member m d s a = x) → ∃ a < m - 2 * (d + 1), member m (d + 1) (child m d s i) a = x
    · rintro ⟨ne, j, hj, rfl⟩
      --> j : ℕ;  hj : j < n;  ne : member m d s j ≠ member m d s i
      --> ⊢ ∃ a < m - 2 * (d + 1), member m (d + 1) (child m d s i) a = member m d s j
      have : j ≠ i := fun e => ne (e ▸ rfl)
      refine ⟨if j < i then j else j - 1, by split_ifs <;> omega, ?_⟩
      --> ⊢ member m (d + 1) (child m d s i) (if j < i then j else j - 1) = member m d s j
      rw [(b i hi).2 _ (by split_ifs <;> omega)]; congr 1; /-> ⊢ (if (if j < i then j else j - 1) < i then if j < i then j else j - 1 else (if j < i then j else j - 1) + 1) = j -/ split_ifs <;> omega
    --> ⊢ (∃ a < m - 2 * (d + 1), …) → x ≠ member m d s i ∧ ∃ a < n, member m d s a = x
    · rintro ⟨j, hj, rfl⟩
      --> j : ℕ;  hj : j < m - 2 * (d + 1)
      --> ⊢ member m (d + 1) (child m d s i) j ≠ member m d s i ∧ ∃ a < n, member m d s a = member m (d + 1) (child m d s i) j
      have l : (if j < i then j else j + 1) < n := by split_ifs <;> omega
      rw [(b i hi).2 j (by omega)]
      --> ⊢ member m d s (if j < i then j else j + 1) ≠ member m d s i ∧ ∃ a < n, member m d s a = member m d s (if j < i then j else j + 1)
      exact ⟨fun e => by have := inj _ l i hi e; split_ifs at this <;> omega, _, l, rfl⟩
lemma clamp_lt (x : ℕ) {n : ℕ} (h : 0 < n) : clamp x n < n := by unfold clamp; /-> ⊢ (if x < n then x else 0) < n -/ split_ifs <;> omega
/-- Gaussian moments whose two-point function is at most `corr`. -/
structure Geo.Mom (G : Geo V) (μ : ℕ → Fn V →ₗ[ℝ] ℝ) : Prop where
  W : WickSys μ
  two : ∀ a < ns, ∀ b < ns, μ 0 (Z (G.site a) * Z (G.site b)) * 16777216 ≤ corr a b
lemma Geo.Mom.haf_le {G : Geo V} {μ} (M : G.Mom μ) {k J : ℕ} (hk : k ≤ 14) (hJ : J ≤ 2) (w0 w1 w2 : ℕ) :
    μ J (G.mon k (unpack w0 w1 w2)) * 4294967296 ≤ haf k (k + J) w0 w1 w2 := by
  let gm (a b) := if b < k ∧ b < a then if a < k then corr (unpack w0 w1 w2 a) (unpack w0 w1 w2 b) else 16777216 else 0
  have e : haf k (k + J) w0 w1 w2 = hl gm (k + J) 8 0 0 := rfl
  have top := G.F.top (k + J) (by omega)
  --> top : 0 < states (k + J) 0 ∧ ∀ i < k + J, member (k + J) 0 0 i = i
  have := hl_bound G.F (gm := gm) (m := k + J) (by omega) (M.W.mom_empty 1 k fun i => G.site (unpack w0 w1 w2 i)) (fun a ha A hA => by
    --> a : ℕ;  ha : a < k + J;  A : Finset ℕ;  hA : ∀ j ∈ A, j < a
    --> ⊢ mom μ 1 k (fun i => G.site (unpack w0 w1 w2 i)) (insert a A) * 16777216 ≤ ∑ j ∈ A, ↑(gm a j) * mom μ 1 k (fun i => G.site (unpack w0 w1 w2 i)) (A.erase j)
    refine (mul_le_mul_of_nonneg_right (M.W.step zero_le_one k _ (by omega) hA) (by norm_num)).trans ?_
    --> ⊢ (∑ j ∈ A, (if j < k then if a < k then (μ 0) (Z (G.site (unpack w0 w1 w2 a)) * Z (G.site (unpack w0 w1 w2 j))) else 1 else 0) * …) * 16777216 ≤ ∑ j ∈ A, ↑(gm a j) * mom μ 1 k (fun i => G.site (unpack w0 w1 w2 i)) (A.erase j)
    rw [sum_mul]; refine sum_le_sum fun j hj => ?_
    --> j : ℕ;  hj : j ∈ A  ⊢ … * 16777216 ≤ …
    rw [mul_right_comm]; refine mul_le_mul_of_nonneg_right ?_ (M.W.mom_pos zero_le_one _ _ _)
    --> ⊢ … * 16777216 ≤ ↑(gm a j)
    simp only [gm, hA j hj, and_true]; split_ifs
    --> h✝¹ : j < k;  h✝ : a < k  ⊢ … * 16777216 ≤ ↑(corr (unpack w0 w1 w2 a) (unpack w0 w1 w2 j))
    · exact M.two _ (clamp_lt _ G.F.basic.1) _ (clamp_lt _ G.F.basic.1)
    --> h✝¹ : j < k;  h✝ : ¬a < k  ⊢ 1 * 16777216 ≤ ↑16777216
    all_goals simp) 8 0 0 rfl top.1
  --> this : mom μ 1 k (fun i => G.site (unpack w0 w1 w2 i)) (image (member (k + J) 0 0) (range (k + J - 2 * 0))) * 4294967296 ≤ ↑(hl gm (k + J) 8 0 0)
  rw [mul_zero, Nat.sub_zero, image_congr (g := id) fun i hi => top.2 i (by simpa using hi), image_id,
    show range (k + J) = range k ∪ Ico k (k + J) by ext; simp; omega, mom_union _ _ (by simp), one_pow, one_mul] at this
  --> this : (μ J) (∏ i ∈ range k, Z (G.site (unpack w0 w1 w2 i))) * 4294967296 ≤ ↑(hl gm (k + J) 8 0 0)
  rw [e]; /-> ⊢ (μ J) (G.mon k (unpack w0 w1 w2)) * 4294967296 ≤ ↑(hl gm (k + J) 8 0 0) -/ exact this
end TF
end
/-! The tree of products, and their collection into clusters. -/
noncomputable section
namespace TF
open Finset Numerics
variable {V : Type} [Fintype V] [DecidableEq V] [AddCommGroup V]
def wt (f o : ℕ) (S : Finset ℕ) : ℝ := (if S = ∅ then (o : ℝ) else 1) +
  ∑ e ∈ S, if f ≤ ecls e ∧ ∀ j ∈ S, j ≠ e → ecls j < ecls e then (mult e : ℝ) - 1 else 0
lemma ecls_mono (F : Facts) {a b : ℕ} (h : a ≤ b) (hb : b < ne) : ecls a ≤ ecls b := by
  induction b, h using Nat.le_induction with
  --> hb : a < ne  ⊢ ecls a ≤ ecls a
  | base => rfl
  --> ih : b < ne → ecls a ≤ ecls b;  hb : b + 1 < ne  ⊢ ecls a ≤ ecls (b + 1)
  | succ b _ ih => exact (ih (by omega)).trans (F.mult _ hb).2.1
lemma wt_insert (F : Facts) (f o : ℕ) {j : ℕ} {S : Finset ℕ} (hS : S ⊆ Ico (j + 1) ne) :
    wt f o (insert j S) = wt (max f (ecls j + 1)) (if f ≤ ecls j then mult j else 1) S := by
  have m (e) (he : e ∈ S) : j ≠ e ∧ ecls j ≤ ecls e := by
    have := mem_Ico.1 (hS he); /-> this : j + 1 ≤ e ∧ e < ne -/ exact ⟨by omega, ecls_mono F (by omega) this.2⟩
  rcases S.eq_empty_or_nonempty with rfl | ⟨e, he⟩
  --> hS : ∅ ⊆ Ico (j + 1) ne;  m : ∀ e ∈ ∅, j ≠ e ∧ ecls j ≤ ecls e
  --> ⊢ wt f o (insert j ∅) = wt (max f (ecls j + 1)) (if f ≤ ecls j then mult j else 1) ∅
  · simp [wt]; /-> ⊢ (1 + if f ≤ ecls j then ↑(mult j) - 1 else 0) = if f ≤ ecls j then ↑(mult j) else 1 -/ split_ifs <;> ring
  --> e : ℕ;  he : e ∈ S
  rw [wt, wt, if_neg (insert_ne_empty _ _), if_neg (ne_empty_of_mem he), sum_insert fun c => (m j c).1 rfl,
    if_neg fun c => (c.2 e (mem_insert_of_mem he) (m e he).1.symm).not_ge (m e he).2, zero_add]
  --> ⊢ (1 + ∑ x ∈ S, if f ≤ ecls x ∧ ∀ j_1 ∈ insert j S, j_1 ≠ x → ecls j_1 < ecls x then ↑(mult x) - 1 else 0) = 1 + ∑ e ∈ S, if max f (ecls j + 1) ≤ ecls e ∧ ∀ j ∈ S, j ≠ e → ecls j < ecls e then ↑(mult e) - 1 else 0
  congr 1; refine sum_congr rfl fun e he => if_congr ?_ rfl rfl
  --> he✝ : e✝ ∈ S  ⊢ (f ≤ ecls e ∧ ∀ j_1 ∈ insert j S, j_1 ≠ e → ecls j_1 < ecls e) ↔ …
  simp only [forall_mem_insert, max_le_iff, Nat.add_one_le_iff, and_assoc, ne_eq, (m e he).1, not_false_eq_true, forall_const]
namespace Geo
variable (G : Geo V)
def xx (e : ℕ) : Fn V := et e • G.Ze e
def tl (b : ℕ) : Fn V := graded ne elev G.xx (from' (b + 1))
def head (b : ℕ) : Fn V := graded ne elev G.xx fun n => if n ≤ b then 1 else 0
def HW (a b f o : ℕ) : Fn V := ∑ S ∈ (Ico a ne).powerset, (if ∑ e ∈ S, elev e ≤ b then wt f o S else 0) • ∏ e ∈ S, G.xx e
lemma rt_split (b) : G.rt = c0 • (G.head b + G.tl b) := by
  rw [rt_eq, prod_one_add, head, tl, graded, graded, ← sum_add_distrib]; congr 1
  --> ⊢ ∑ t ∈ (range ne).powerset, ∏ i ∈ t, et i • G.Ze i = ∑ x ∈ (range ne).powerset, ((if ∑ e ∈ x, elev e ≤ b then 1 else 0) • ∏ e ∈ x, G.xx e + from' (b + 1) (∑ e ∈ x, elev e) • ∏ e ∈ x, G.xx e)
  refine sum_congr rfl fun S _ => ?_
  --> S : Finset ℕ;  x✝ : S ∈ (range ne).powerset
  --> ⊢ ∏ i ∈ S, et i • G.Ze i = (if ∑ e ∈ S, elev e ≤ b then 1 else 0) • ∏ e ∈ S, G.xx e + from' (b + 1) (∑ e ∈ S, elev e) • ∏ e ∈ S, G.xx e
  simp only [from', xx]; /-> ⊢ ∏ i ∈ S, et i • G.Ze i = … • ∏ i ∈ S, et i • G.Ze i + (if b + 1 ≤ ∑ e ∈ S, elev e then 1 else 0) • ∏ i ∈ S, et i • G.Ze i -/ split_ifs <;> first | omega | simp
lemma HW_rec (a b f o) : G.HW a b f o = (o : ℝ) • 1 + ∑ j ∈ Ico a ne,
    if elev j ≤ b then G.xx j * G.HW (j + 1) (b - elev j) (max f (ecls j + 1)) (if f ≤ ecls j then mult j else 1) else 0 := by
  rw [HW, sum_subsets]; congr 1; /-> ⊢ (if ∑ e ∈ ∅, elev e ≤ b then wt f o ∅ else 0) • ∏ e ∈ ∅, G.xx e = ↑o • 1 -/ · simp [wt]
  --> ⊢ ∑ j ∈ Ico a ne, ∑ S ∈ (Ico (j + 1) ne).powerset, (if ∑ e ∈ insert j S, elev e ≤ b then wt f o (insert j S) else 0) • ∏ e ∈ insert j S, G.xx e = …
  refine sum_congr rfl fun j _ => ?_
  --> j : ℕ;  x✝ : j ∈ Ico a ne
  --> ⊢ ∑ S ∈ (Ico (j + 1) ne).powerset, (if ∑ e ∈ insert j S, elev e ≤ b then wt f o (insert j S) else 0) • ∏ e ∈ insert j S, G.xx e = if elev j ≤ b then G.xx j * G.HW (j + 1) (b - elev j) (max f (ecls j + 1)) (if f ≤ ecls j then mult j else 1) else 0
  rw [HW, mul_sum, ite_sum_zero]; refine sum_congr rfl fun S hS => ?_
  --> S : Finset ℕ;  hS : S ∈ (Ico (j + 1) ne).powerset
  --> ⊢ … = if elev j ≤ b then G.xx j * (if ∑ e ∈ S, elev e ≤ b - elev j then wt (max f (ecls j + 1)) (if f ≤ ecls j then mult j else 1) S else 0) • ∏ e ∈ S, G.xx e else 0
  rw [mem_powerset] at hS
  --> hS : S ⊆ Ico (j + 1) ne
  have n : j ∉ S := fun c => by simpa using hS c
  rw [sum_insert n, prod_insert n, wt_insert G.F f o hS, mul_smul_comm]
  --> ⊢ (if elev j + ∑ x ∈ S, elev x ≤ b then … else 0) • (G.xx j * ∏ x ∈ S, G.xx x) = if elev j ≤ b then (if ∑ e ∈ S, elev e ≤ b - elev j then wt (max f (ecls j + 1)) (if f ≤ ecls j then mult j else 1) S else 0) • (G.xx j * ∏ e ∈ S, G.xx e) else 0
  generalize wt _ _ _ = w
  --> w : ℝ
  --> ⊢ (if elev j + ∑ x ∈ S, elev x ≤ b then w else 0) • (G.xx j * ∏ x ∈ S, G.xx x) = if elev j ≤ b then (if ∑ e ∈ S, elev e ≤ b - elev j then w else 0) • (G.xx j * ∏ e ∈ S, G.xx e) else 0
  split_ifs <;> first | omega | simp
lemma HW_end (b f) : G.HW ne b f 1 = 1 := by rw [HW_rec]; /-> ⊢ (↑1 • 1 + ∑ j ∈ Ico ne ne, if elev j ≤ b then G.xx j * G.HW (j + 1) (b - elev j) (max f (ecls j + 1)) (if f ≤ ecls j then mult j else 1) else 0) = 1 -/ simp
lemma HW_plain (b) : G.HW 0 b (ncl 0) 1 = G.head b := by
  rw [HW, head, graded, range_eq_Ico]; refine sum_congr rfl fun S hS => ?_
  --> S : Finset ℕ;  hS : S ∈ (Ico 0 ne).powerset
  --> ⊢ (if ∑ e ∈ S, elev e ≤ b then wt (ncl 0) 1 S else 0) • ∏ e ∈ S, G.xx e = (if ∑ e ∈ S, elev e ≤ b then 1 else 0) • ∏ e ∈ S, G.xx e
  have : wt (ncl 0) 1 S = 1 := by
    rw [wt, sum_eq_zero fun e he => if_neg fun c => c.1.not_gt (G.F.entries e (mem_Ico.1 (mem_powerset.1 hS he)).2).1]; /-> ⊢ (if S = ∅ then ↑1 else 1) + 0 = 1 -/ simp
  rw [this]
lemma HW_symm {μ : Fn V →ₗ[ℝ] ℝ} (hμ : ∀ g < G.Λ.ng, ∀ F, μ (G.Λ.act 0 g F) = μ F) (b f) : μ (G.HW 0 b f 1) = μ (G.head b) := by
  let v (S : Finset ℕ) := (if ∑ e ∈ S, elev e ≤ b then 1 else 0) * μ (∏ e ∈ S, G.xx e)
  have e1 : μ (G.HW 0 b f 1) = ∑ S ∈ (range ne).powerset, wt f 1 S * v S := by
    rw [HW, map_sum, range_eq_Ico]; /-> ⊢ ∑ x ∈ (Ico 0 ne).powerset, μ ((if ∑ e ∈ x, elev e ≤ b then wt f 1 x else 0) • ∏ e ∈ x, G.xx e) = ∑ S ∈ (Ico 0 ne).powerset, wt f 1 S * v S -/ exact sum_congr rfl fun S _ => by rw [map_smul]; /-> S : Finset ℕ;  x✝ : S ∈ (Ico 0 ne).powerset  ⊢ (if ∑ e ∈ S, elev e ≤ b then wt f 1 S else 0) • μ (∏ e ∈ S, G.xx e) = wt f 1 S * v S -/ simp [v]
  have e2 (g) (hg : g < G.Λ.ng) : ∑ S ∈ (range ne).powerset, (1 + ∑ e ∈ S,
      if f ≤ ecls e ∧ ∀ j ∈ S, j ≠ e → ecls j < ecls e then (mult (erot g e) : ℝ) - 1 else 0) * v S = μ (G.HW 0 b f 1) := by
    have hg' : g < ng := G.hng ▸ hg
    have R (e) (he : e ∈ range ne) := G.F.erot e (mem_range.1 he) g hg'
    --> R : ∀ e ∈ range ne, erot g e < ne ∧ erot (inverse g) (erot g e) = e ∧ ecls (erot g e) = ecls e ∧ ecount (erot g e) = ecount e ∧ isturned (erot g e) e g (elen e) = 1
    have inj : Set.InjOn (erot g) (range ne) := fun a ha c hc h => by rw [← (R a ha).2.1, h, (R c hc).2.1]
    have im : (range ne).image (erot g) = range ne :=
      eq_of_subset_of_card_le (image_subset_iff.2 fun e he => mem_range.2 (R e he).1) (card_image_of_injOn inj).ge
    rw [e1]; conv_rhs => rw [← im, powerset_image, sum_image (image_injOn_powerset_of_injOn inj)]
    --> ⊢ … = ∑ x ∈ (range ne).powerset, wt f 1 (image (erot g) x) * v (image (erot g) x)
    refine sum_congr rfl fun S hS => ?_
    --> S : Finset ℕ;  hS : S ∈ (range ne).powerset  ⊢ … = wt f 1 (image (erot g) S) * v (image (erot g) S)
    rw [mem_powerset] at hS
    --> hS : S ⊆ range ne
    have inj := inj.mono (coe_subset.2 hS)
    --> inj : Set.InjOn (erot g) ↑S
    have cl (e) (he : e ∈ S) := (R e (hS he)).2.2.1
    --> cl : ∀ e ∈ S, ecls (erot g e) = ecls e
    congr 1
    --> ⊢ … = wt f 1 (image (erot g) S)
    · rw [wt, sum_image inj]; congr 1; /-> ⊢ 1 = if image (erot g) S = ∅ then ↑1 else 1 -/ · simp
      --> ⊢ (∑ e ∈ S, …) = ∑ x ∈ S, if f ≤ ecls (erot g x) ∧ ∀ j ∈ image (erot g) S, j ≠ erot g x → ecls j < ecls (erot g x) then ↑(mult (erot g x)) - 1 else 0
      refine sum_congr rfl fun e he => if_congr ?_ rfl rfl
      --> e : ℕ;  he : e ∈ S
      --> ⊢ (f ≤ ecls e ∧ ∀ j ∈ S, j ≠ e → ecls j < ecls e) ↔ f ≤ ecls (erot g e) ∧ ∀ j ∈ image (erot g) S, j ≠ erot g e → ecls j < ecls (erot g e)
      rw [cl e he, forall_mem_image]
      --> ⊢ … ↔ f ≤ ecls e ∧ ∀ ⦃x : ℕ⦄, x ∈ S → erot g x ≠ erot g e → ecls (erot g x) < ecls e
      exact and_congr_right' (forall₂_congr fun j hj => by rw [cl j hj, inj.ne_iff hj he])
    --> ⊢ v S = v (image (erot g) S)
    · simp only [v]; rw [sum_image inj, prod_image inj, ← hμ g hg, map_prod, sum_congr rfl (f := fun e => elev (erot g e)) (g := elev)
        fun e he => by rw [elev, elev, cl e he]]
      --> ⊢ (if ∑ e ∈ S, elev e ≤ b then 1 else 0) * μ (∏ x ∈ S, (G.Λ.act 0 g) (G.xx x)) = (if S.sum elev ≤ b then 1 else 0) * μ (∏ x ∈ S, G.xx (erot g x))
      congr 2; refine prod_congr rfl fun e he => ?_
      --> e : ℕ;  he : e ∈ S  ⊢ (G.Λ.act 0 g) (G.xx e) = G.xx (erot g e)
      obtain ⟨a, -, -, c, d⟩ := R e (hS he)
      --> a : erot g e < ne;  c : ecount (erot g e) = ecount e;  d : isturned (erot g e) e g (elen e) = 1
      have E := G.F.entries e (mem_range.1 (hS he))
      --> E : ecls e < ncl 0 ∧ elen e = klen 0 (ecls e) ∧ 0 < elev e ∧ (∀ j < elen e, esite e j < ns) ∧ (∑ j ∈ range (elen e), if esite e j = 0 then 1 else 0) = 1
      rw [xx, xx, map_smul, et_eq, et_eq, ev, ev, cl e he, c, Ze, Ze, G.act_mon hg' E.2.2.2.1, (G.F.entries _ a).2.1, cl e he, ← E.2.1]
      --> ⊢ (Real.tanh (cval 0 (ecls e) * ↑(ecount e) / ↑ng) • G.mon (elen e) fun i => rot g (esite e i)) = Real.tanh (cval 0 (ecls e) * ↑(ecount e) / ↑ng) • G.mon (elen e) (esite (erot g e))
      congr 1; /-> ⊢ (G.mon (elen e) fun i => rot g (esite e i)) = G.mon (elen e) (esite (erot g e)) -/ exact (prod_counts (of_ite d) fun a => Z (G.site a)).symm
  rw [← G.Λ.avg e2, sum_comm, smul_sum, head, graded, map_sum, G.hng]
  --> ⊢ ∑ x ∈ (range ne).powerset, (↑ng)⁻¹ • ∑ x_1 ∈ range ng, (1 + ∑ e ∈ x, if f ≤ ecls e ∧ ∀ j ∈ x, j ≠ e → ecls j < ecls e then ↑(mult (erot x_1 e)) - 1 else 0) * v x = ∑ x ∈ (range ne).powerset, μ ((if ∑ e ∈ x, elev e ≤ b then 1 else 0) • ∏ e ∈ x, G.xx e)
  refine sum_congr rfl fun S hS => ?_
  --> S : Finset ℕ;  hS : S ∈ (range ne).powerset
  --> ⊢ (↑ng)⁻¹ • ∑ x ∈ range ng, (1 + ∑ e ∈ S, if f ≤ ecls e ∧ ∀ j ∈ S, j ≠ e → ecls j < ecls e then ↑(mult (erot x e)) - 1 else 0) * v S = μ ((if ∑ e ∈ S, elev e ≤ b then 1 else 0) • ∏ e ∈ S, G.xx e)
  rw [← sum_mul, sum_add_distrib, sum_comm, sum_eq_zero (s := S), map_smul]
  --> ⊢ (↑ng)⁻¹ • ((∑ x ∈ range ng, 1 + 0) * v S) = (if ∑ e ∈ S, elev e ≤ b then 1 else 0) • μ (∏ e ∈ S, G.xx e)
  · have : (ng : ℝ) ≠ 0 := Nat.cast_ne_zero.2 G.F.basic.2.1.ne'
    simp [v, this]
  --> ⊢ ∀ x ∈ S, (∑ x_1 ∈ range ng, if f ≤ ecls x ∧ ∀ j ∈ S, j ≠ x → ecls j < ecls x then ↑(mult (erot x_1 x)) - 1 else 0) = 0
  · intro e he
    --> e : ℕ;  he : e ∈ S
    --> ⊢ (∑ x ∈ range ng, if f ≤ ecls e ∧ ∀ j ∈ S, j ≠ e → ecls j < ecls e then ↑(mult (erot x e)) - 1 else 0) = 0
    split_ifs
    --> h✝ : f ≤ ecls e ∧ ∀ j ∈ S, j ≠ e → ecls j < ecls e  ⊢ ∑ x ∈ range ng, (↑(mult (erot x e)) - 1) = 0
    · rw [sum_sub_distrib, ← Nat.cast_sum, (G.F.mult e (mem_range.1 (mem_powerset.1 hS he))).1]; /-> ⊢ ↑ng - ∑ x ∈ range ng, 1 = 0 -/ simp
    --> h✝ : ¬(f ≤ ecls e ∧ ∀ j ∈ S, j ≠ e → ecls j < ecls e)  ⊢ ∑ x ∈ range ng, 0 = 0
    · simp
def Zn (p : ℕ) : Fn V := G.mon (nlen p) (nsite p)
def Zi (p j : ℕ) : Fn V := G.mon (ilen p j) (joined p (leaf p (j - 1)))
def Tr (p : ℕ) : Fn V := ncoef p • G.Zn p * G.HW (nstart p) (nbud p) (nfree p) (nown p)
lemma mon_congr {n p q} (h : ∀ i < n, p i = q i) : G.mon n p = G.mon n q := prod_cong fun i hi => by rw [h i hi]
lemma mon_joined (p e n) : G.mon (nlen p + n) (joined p e) = G.Zn p * G.mon n (esite e) := by
  rw [mon, prod_range_add]; /-> ⊢ (∏ x ∈ range (nlen p), Z (G.site (joined p e x))) * ∏ x ∈ range n, Z (G.site (joined p e (nlen p + x))) = G.Zn p * G.mon n (esite e) -/ congr 1 <;> exact prod_cong fun i hi => by simp [joined, hi]
lemma Tr_eq {p} (hp : p < nn) : G.Tr p = ∑ j ∈ range (leaves p + 1), icoef p j • G.Zi p j + ∑ j ∈ range (kids p), G.Tr (noff p + j) := by
  obtain ⟨-, hb, K⟩ := G.F.kids p hp
  --> hb : nbud p < nl
  obtain ⟨s0, s1, s2, s3, s4, s5, s6⟩ := G.F.span p hp
  --> s0 : nspan p 0 = nstart p + kids p;  s1 : nspan p 0 ≤ nspan p 1;  s2 : nspan p 1 ≤ nspan p 2
  --> s3 : nspan p 2 ≤ ne;  s4 : nspan p 2 = max (nspan p 0) (upto (nbud p))
  --> s5 : nspan p 1 = nspan p 2 ∨ nfree p ≤ ecls (nspan p 1)
  --> s6 : ∀ j < nspan p 2 - nspan p 0, upto (nbud p - elev (nspan p 0 + j)) ≤ nspan p 0 + j + 1
  have U {b e} (hb : b < nl) (he : e < ne) : elev e ≤ b ↔ e < upto b := by
    have := (G.F.upto b hb).2 e he; /-> this : if e < upto b then elev e ≤ b else b < elev e -/ split_ifs at this <;> omega
  let lf (e) := (ncoef p * (et e * own p e)) • (G.Zn p * G.Ze e)
  rw [Tr, HW_rec, mul_add, mul_sum, sum_range_succ', add_right_comm, add_comm]; congr 1; swap
  --> ⊢ ncoef p • G.Zn p * ↑(nown p) • 1 = icoef p 0 • G.Zi p 0
  · rw [Zi, ilen, mon_joined]; /-> ⊢ ncoef p • G.Zn p * ↑(nown p) • 1 = icoef p 0 • (G.Zn p * G.mon (if 0 < 0 then elen (leaf p (0 - 1)) else 0) (esite (leaf p (0 - 1)))) -/ simp [icoef, mon, smul_smul, mul_comm]
  --> ⊢ (∑ i ∈ Ico (nstart p) ne, ncoef p • G.Zn p * if elev i ≤ nbud p then G.xx i * G.HW (i + 1) (nbud p - elev i) (max (nfree p) (ecls i + 1)) (if nfree p ≤ ecls i then mult i else 1) else 0) = ∑ k ∈ range (leaves p), icoef p (k + 1) • G.Zi p (k + 1) + …
  rw [← sum_Ico_consecutive _ (by omega : nstart p ≤ nspan p 2) s3, sum_eq_zero (s := Ico _ ne) fun e he => by
    --> e : ℕ;  he : e ∈ Ico (nspan p 2) ne
    --> ⊢ (ncoef p • G.Zn p * if elev e ≤ nbud p then G.xx e * G.HW (e + 1) (nbud p - elev e) (max (nfree p) (ecls e + 1)) (if nfree p ≤ ecls e then mult e else 1) else 0) = 0
    rw [mem_Ico] at he; rw [if_neg (by rw [U hb he.2]; omega), mul_zero], add_zero,
    ← sum_Ico_consecutive _ (by omega : nstart p ≤ nspan p 0) (s1.trans s2), add_comm]
  --> ⊢ ((∑ i ∈ Ico (nspan p 0) (nspan p 2), …) + ∑ i ∈ Ico (nstart p) (nspan p 0), ncoef p • G.Zn p * if elev i ≤ nbud p then G.xx i * G.HW (i + 1) (nbud p - elev i) (max (nfree p) (ecls i + 1)) (if nfree p ≤ ecls i then mult i else 1) else 0) = …
  congr 1
  --> ⊢ (∑ i ∈ Ico (nspan p 0) (nspan p 2), ncoef p • G.Zn p * if elev i ≤ nbud p then G.xx i * G.HW (i + 1) (nbud p - elev i) (max (nfree p) (ecls i + 1)) (if nfree p ≤ ecls i then mult i else 1) else 0) = ∑ k ∈ range (leaves p), icoef p (k + 1) • G.Zi p (k + 1)
  · trans ∑ e ∈ Ico (nspan p 0) (nspan p 2), lf e
    --> ⊢ … = ∑ e ∈ Ico (nspan p 0) (nspan p 2), lf e
    · refine sum_congr rfl fun e he => ?_
      --> e : ℕ;  he : e ∈ Ico (nspan p 0) (nspan p 2)
      --> ⊢ (ncoef p • G.Zn p * if elev e ≤ nbud p then G.xx e * G.HW (e + 1) (nbud p - elev e) (max (nfree p) (ecls e + 1)) (if nfree p ≤ ecls e then mult e else 1) else 0) = lf e
      rw [mem_Ico] at he
      --> he : nspan p 0 ≤ e ∧ e < nspan p 2
      have := s6 (e - nspan p 0) (by omega)
      --> this : upto (nbud p - elev (nspan p 0 + (e - nspan p 0))) ≤ nspan p 0 + (e - nspan p 0) + 1
      rw [Nat.add_sub_cancel' he.1] at this
      --> this : upto (nbud p - elev e) ≤ e + 1
      rw [if_pos ((U hb (by omega)).2 (by omega)), HW_rec, sum_eq_zero fun j hj => by
        --> j : ℕ;  hj : j ∈ Ico (e + 1) ne
        --> ⊢ (if elev j ≤ nbud p - elev e then G.xx j * G.HW (j + 1) (nbud p - elev e - elev j) (max (max (nfree p) (ecls e + 1)) (ecls j + 1)) (if max (nfree p) (ecls e + 1) ≤ ecls j then mult j else 1) else 0) = 0
        rw [mem_Ico] at hj; /-> hj : e + 1 ≤ j ∧ j < ne -/ exact if_neg (by rw [U (by omega) hj.2]; /-> ⊢ ¬j < upto (nbud p - elev e) -/ omega)]
      --> ⊢ ncoef p • G.Zn p * (G.xx e * (↑(if nfree p ≤ ecls e then mult e else 1) • 1 + 0)) = lf e
      simp only [lf, own, xx, Algebra.smul_def, map_mul]; /-> ⊢ (algebraMap ℝ (Fn V)) (ncoef p) * G.Zn p * ((algebraMap ℝ (Fn V)) (et e) * G.Ze e * ((algebraMap ℝ (Fn V)) … * 1 + 0)) = (algebraMap ℝ (Fn V)) (ncoef p) * ((algebraMap ℝ (Fn V)) (et e) * (algebraMap ℝ (Fn V)) ↑(if nfree p ≤ ecls e then mult e else 1)) * (G.Zn p * G.Ze e) -/ ring
    --> ⊢ ∑ e ∈ Ico (nspan p 0) (nspan p 2), lf e = ∑ k ∈ range (leaves p), icoef p (k + 1) • G.Zi p (k + 1)
    have reps (b) (h1 : nspan p 1 ≤ b) (h2 : b ≤ nspan p 2) : rank (nspan p 1) ≤ rank b ∧
        ∑ e ∈ Ico (nspan p 1) b, lf e = ∑ r ∈ Ico (rank (nspan p 1)) (rank b), lf (rep r) := by
      induction b, h1 using Nat.le_induction with
      --> h2 : nspan p 1 ≤ nspan p 2
      --> ⊢ rank (nspan p 1) ≤ rank (nspan p 1) ∧ ∑ e ∈ Ico (nspan p 1) (nspan p 1), lf e = ∑ r ∈ Ico (rank (nspan p 1)) (rank (nspan p 1)), lf (rep r)
      | base => simp
      | succ b h1 ih =>
        --> ih : b ≤ nspan p 2 → rank (nspan p 1) ≤ rank b ∧ ∑ e ∈ Ico (nspan p 1) b, lf e = ∑ r ∈ Ico (rank (nspan p 1)) (rank b), lf (rep r)
        --> h2 : b + 1 ≤ nspan p 2
        --> ⊢ rank (nspan p 1) ≤ rank (b + 1) ∧ ∑ e ∈ Ico (nspan p 1) (b + 1), lf e = ∑ r ∈ Ico (rank (nspan p 1)) (rank (b + 1)), lf (rep r)
        obtain ⟨i1, i2⟩ := ih (by omega)
        --> i1 : rank (nspan p 1) ≤ rank b
        --> i2 : ∑ e ∈ Ico (nspan p 1) b, lf e = ∑ r ∈ Ico (rank (nspan p 1)) (rank b), lf (rep r)
        have m := (G.F.mult b (by omega)).2.2
        --> m : if mult b = 0 then rank (b + 1) = rank b else rank (b + 1) = rank b + 1 ∧ rep (rank b) = b
        have := ecls_mono G.F h1 (by omega)
        --> this : ecls (nspan p 1) ≤ ecls b
        rw [sum_Ico_succ_top h1, i2]
        --> ⊢ rank (nspan p 1) ≤ rank (b + 1) ∧ ∑ r ∈ Ico (rank (nspan p 1)) (rank b), lf (rep r) + lf b = …
        split_ifs at m with c
        --> c : mult b = 0;  m : rank (b + 1) = rank b
        · simp [m, i1, lf, own, c, show nfree p ≤ ecls b by omega]
        --> c : ¬mult b = 0;  m : rank (b + 1) = rank b + 1 ∧ rep (rank b) = b
        · rw [m.1, sum_Ico_succ_top i1, m.2]; /-> ⊢ rank (nspan p 1) ≤ rank b + 1 ∧ … = ∑ k ∈ Ico (rank (nspan p 1)) (rank b), lf (rep k) + lf b -/ exact ⟨by omega, rfl⟩
    rw [← sum_Ico_consecutive _ s1 s2, (reps _ s2 le_rfl).2, sum_Ico_eq_sum_range, sum_Ico_eq_sum_range, leaves, sum_range_add]
    --> ⊢ ∑ k ∈ range (nspan p 1 - nspan p 0), lf (nspan p 0 + k) + ∑ k ∈ range (rank (nspan p 2) - rank (nspan p 1)), lf (rep (rank (nspan p 1) + k)) = ∑ x ∈ range (nspan p 1 - nspan p 0), icoef p (x + 1) • G.Zi p (x + 1) + ∑ x ∈ range (rank (nspan p 2) - rank (nspan p 1)), icoef p (nspan p 1 - nspan p 0 + x + 1) • G.Zi p (nspan p 1 - nspan p 0 + x + 1)
    congr 1 <;> refine sum_cong fun j hj => ?_ <;> rw [Zi, ilen, mon_joined] <;> simp [icoef, lcoef, eweighted, own, leaf, hj, lf, Ze]
  --> ⊢ (∑ i ∈ Ico (nstart p) (nspan p 0), …) = …
  · rw [sum_Ico_eq_sum_range, s0, Nat.add_sub_cancel_left]
    --> ⊢ (∑ k ∈ range (kids p), ncoef p • G.Zn p * if elev (nstart p + k) ≤ nbud p then G.xx (nstart p + k) * G.HW (nstart p + k + 1) (nbud p - elev (nstart p + k)) (max (nfree p) (ecls (nstart p + k) + 1)) (if nfree p ≤ ecls (nstart p + k) then mult (nstart p + k) else 1) else 0) = …
    refine sum_cong fun j hj => ?_
    --> j : ℕ;  hj : j < kids p
    --> ⊢ (ncoef p • G.Zn p * if elev (nstart p + j) ≤ nbud p then G.xx (nstart p + j) * G.HW (nstart p + j + 1) (nbud p - elev (nstart p + j)) (max (nfree p) (ecls (nstart p + j) + 1)) (if nfree p ≤ ecls (nstart p + j) then mult (nstart p + j) else 1) else 0) = G.Tr (noff p + j)
    obtain ⟨a1, a2, a3, a4, a5, a6, -, a7, a8, a9, a10⟩ := K j hj
    --> a1 : nr ≤ noff p + j;  a2 : p < noff p + j;  a3 : parent (noff p + j) = p
    --> a4 : nstart p + j < upto (nbud p);  a5 : nstart (noff p + j) = nstart p + j + 1
    --> a6 : nbud (noff p + j) = nbud p - elev (nstart p + j)
    --> a7 : nlen (noff p + j) = nlen p + elen (nstart p + j)
    --> a8 : ∀ i < nlen (noff p + j), nsite (noff p + j) i = joined p (nstart p + j) i
    --> a9 : nfree (noff p + j) = max (nfree p) (ecls (nstart p + j) + 1)
    --> a10 : nown (noff p + j) = own p (nstart p + j)
    have : ncoef (noff p + j) = ncoef p * et (nstart p + j) := by
      conv_lhs => rw [ncoef, if_neg (by omega), if_pos a1, a3, min_eq_left (by omega), a5, Nat.add_sub_cancel]
    rw [if_pos ((U hb (by omega)).2 a4), Tr, this, show G.Zn (noff p + j) = _ from G.mon_congr a8, a7, mon_joined, a5, a6, a9, a10]
    --> ⊢ ncoef p • G.Zn p * (G.xx (nstart p + j) * …) = (ncoef p * et (nstart p + j)) • (G.Zn p * G.mon (elen (nstart p + j)) (esite (nstart p + j))) * G.HW (nstart p + j + 1) (nbud p - elev (nstart p + j)) (max (nfree p) (ecls (nstart p + j) + 1)) (own p (nstart p + j))
    simp only [own, xx, Ze, Algebra.smul_def, map_mul]; ring
def Tail (t : ℕ) : Fn V := if t = 0 then G.tl (budget 0) else
  ∑ c ∈ range (ncl 1), ∑ i ∈ range (klen 1 c), cval 1 c • G.Rt 1 c i * G.tl (budget 1 - cshell 1 c / 2)
lemma items_eq {m : ℕ → Fn V →ₗ[ℝ] ℝ} (hm : ∀ t, G.Λ.InvL (m t)) :
    ∑ p ∈ range nn, ∑ j ∈ range (leaves p + 1), icoef p j * m (ntype p) (G.Zi p j) =
    m 0 (G.Res 0 - c0 • G.Tail 0) + m 1 (G.Res 1 - c0 • G.Tail 1) := by
  obtain ⟨r1, r2, r3, r4, r5, r6⟩ := G.F.root0
  --> r1 : noff 0 = nr;  r2 : noff nn = nn;  r3 : nstart 0 = 0;  r4 : nbud 0 = budget 0;  r5 : nlen 0 = 0
  --> r6 : ntype 0 = 0
  have a := sum_blocks (fun p => m (ntype p) (G.Tr p)) noff kids nn fun p hp => (G.F.kids p hp).1
  --> a : ∑ q ∈ range (noff nn), (m (ntype q)) (G.Tr q) = ∑ q ∈ range (noff 0), (m (ntype q)) (G.Tr q) + ∑ p ∈ range nn, ∑ j ∈ range (kids p), (m (ntype (noff p + j))) (G.Tr (noff p + j))
  rw [r1, r2, ← sub_eq_iff_eq_add, ← sum_sub_distrib] at a
  --> a : ∑ x ∈ range nn, ((m (ntype x)) (G.Tr x) - ∑ j ∈ range (kids x), (m (ntype (noff x + j))) (G.Tr (noff x + j))) = ∑ q ∈ range nr, (m (ntype q)) (G.Tr q)
  refine Eq.trans (sum_cong fun p hp => ?_) (a.trans ?_)
  --> p : ℕ;  hp : p < nn
  --> ⊢ … = (m (ntype p)) (G.Tr p) - ∑ j ∈ range (kids p), (m (ntype (noff p + j))) (G.Tr (noff p + j))
  · rw [G.Tr_eq hp, eq_sub_iff_add_eq]; simp only [map_add, map_sum, map_smul, smul_eq_mul]
    --> ⊢ … + … = ∑ j ∈ range (leaves p + 1), icoef p j * (m (ntype p)) (G.Zi p j) + ∑ x ∈ range (kids p), (m (ntype p)) (G.Tr (noff p + x))
    congr 1; /-> ⊢ ∑ j ∈ range (kids p), (m (ntype (noff p + j))) (G.Tr (noff p + j)) = ∑ x ∈ range (kids p), (m (ntype p)) (G.Tr (noff p + x)) -/ exact sum_cong fun j hj => by rw [((G.F.kids p hp).2.2 j hj).2.2.2.2.2.2.1]
  --> ⊢ ∑ q ∈ range nr, (m (ntype q)) (G.Tr q) = (m 0) (G.Res 0 - c0 • G.Tail 0) + (m 1) (G.Res 1 - c0 • G.Tail 1)
  have hnr : nr = 1 + dim + ncl 1 * 10 := rfl
  have co (p) (h0 : p ≠ 0) (h1 : p < nr) : ncoef p = rootcoef p := by rw [ncoef, if_neg h0, if_neg h1.not_ge]
  have O := G.F.own
  --> O : (∀ p < nr, nown p = 1) ∧ ∀ c < ncl 1, ∀ i < klen 1 c, c = 0 ∨ nfree (root c i) = ncl 0
  rw [hnr, sum_blocks _ (fun c => 1 + dim + c * 10) (fun _ => 10) (ncl 1) (by intros; ring)]; congr 1
  --> ⊢ ∑ q ∈ range (1 + dim + 0 * 10), (m (ntype q)) (G.Tr q) = (m 0) (G.Res 0 - c0 • G.Tail 0)
  · rw [zero_mul, add_zero, sum_range_add, sum_range_one, Tr, r3, r4, r6, O.1 0 (by omega), Zn, r5, ncoef, if_pos rfl,
      sum_cong (g := fun k => hx⁻¹ * m 0 (Z 0 * Z (G.site (unitsite k))))]
    --> ⊢ (m 0) (c0 • G.mon 0 (nsite 0) * G.HW 0 (budget 0) (nfree 0) 1) + ∑ i ∈ range dim, hx⁻¹ * (m 0) (Z 0 * Z (G.site (unitsite i))) = (m 0) (G.Res 0 - c0 • G.Tail 0)
    · simp [Res, Tail, mon, G.HW_symm (hm 0 0), G.rt_split (budget 0), G.vloc, mul_sum]; /-> ⊢ c0 * (m 0) (G.head (budget 0)) + … = c0 * (m 0) (G.head (budget 0)) + c0 * (m 0) (G.tl (budget 0)) + ∑ i ∈ range dim, hx⁻¹ * (m 0) (Z 0 * Z (G.site (unitsite i))) - c0 * (m 0) (G.tl (budget 0)) -/ ring
    --> ⊢ ∀ i < dim, (m (ntype (1 + i))) (G.Tr (1 + i)) = hx⁻¹ * (m 0) (Z 0 * Z (G.site (unitsite i)))
    intro k hk
    --> k : ℕ;  hk : k < dim
    --> ⊢ (m (ntype (1 + k))) (G.Tr (1 + k)) = hx⁻¹ * (m 0) (Z 0 * Z (G.site (unitsite k)))
    obtain ⟨a, b, c, d, e⟩ := G.F.rootV k hk
    --> a : nstart (1 + k) = ne;  b : ntype (1 + k) = 0;  c : nlen (1 + k) = 2;  d : nsite (1 + k) 0 = 0
    --> e : nsite (1 + k) 1 = unitsite k
    rw [Tr, a, b, O.1 _ (by omega), HW_end, Zn, c, co _ (by omega) (by omega), rootcoef, if_pos (by omega)]
    --> ⊢ (m 0) ((1 / hx) • G.mon 2 (nsite (1 + k)) * 1) = hx⁻¹ * (m 0) (Z 0 * Z (G.site (unitsite k)))
    simp [mon, prod_range_succ, d, e, G.zero]
  --> ⊢ ∑ p ∈ range (ncl 1), ∑ j ∈ range 10, (m (ntype (1 + dim + p * 10 + j))) (G.Tr (1 + dim + p * 10 + j)) = (m 1) (G.Res 1 - c0 • G.Tail 1)
  simp only [Res, Tail, one_ne_zero, if_false, map_sub, G.rt_mul (hm 1)]
  --> ⊢ … = (m 1) (∑ c ∈ range (ncl 1), ∑ i ∈ range (klen 1 c), cval 1 c • G.Rt 1 c i * G.rt) - (m 1) (omega • G.FF 1) - (m 1) (c0 • ∑ c ∈ range (ncl 1), ∑ i ∈ range (klen 1 c), cval 1 c • G.Rt 1 c i * G.tl (budget 1 - cshell 1 c / 2))
  simp only [FF, smul_sum, map_sum, ← sum_sub_distrib]
  --> ⊢ … = ∑ x ∈ range (ncl 1), (∑ x_1 ∈ range (klen 1 x), (m 1) (cval 1 x • G.Rt 1 x x_1 * G.rt) - (m 1) (omega • cval 1 x • G.Cl 1 x) - ∑ x_1 ∈ range (klen 1 x), (m 1) (c0 • (cval 1 x • G.Rt 1 x x_1 * G.tl (budget 1 - cshell 1 x / 2))))
  refine sum_cong fun c hc => ?_
  --> c : ℕ;  hc : c < ncl 1
  --> ⊢ ∑ j ∈ range 10, (m (ntype (1 + dim + c * 10 + j))) (G.Tr (1 + dim + c * 10 + j)) = ∑ x ∈ range (klen 1 c), (m 1) (cval 1 c • G.Rt 1 c x * G.rt) - (m 1) (omega • cval 1 c • G.Cl 1 c) - ∑ x ∈ range (klen 1 c), (m 1) (c0 • (cval 1 c • G.Rt 1 c x * G.tl (budget 1 - cshell 1 c / 2)))
  obtain ⟨a, b, d, e⟩ := G.F.rootF c hc
  --> a : ntype (root c 9) = 1;  b : nstart (root c 9) = ne;  d : nlen (root c 9) = klen 1 c
  --> e : ∀ i < klen 1 c, nsite (root c 9) i = csite 1 c i ∧ ntype (root c i) = 1 ∧ nstart (root c i) = 0 ∧ nbud (root c i) = budget 1 - cshell 1 c / 2 ∧ nlen (root c i) = klen 1 c ∧ ∀ j < klen 1 c, nsite (root c i) j = rs 1 c i j
  have k9 := (G.F.clusters 1 one_lt_two c hc).1
  --> k9 : klen 1 c ≤ 9
  have rr (i) : 1 + dim + c * 10 + i = root c i := add_assoc _ _ _
  have rc (i) (hi : i < 10) : nown (root c i) = 1 ∧
      ncoef (root c i) = if i < klen 1 c then c0 * cval 1 c else if i = 9 then -Numerics.omega * cval 1 c else 0 := by
    have := rr i
    --> this : 1 + dim + c * 10 + i = root c i
    rw [co _ (by omega) (by omega), rootcoef, if_neg (by omega), show rootc (root c i) = c by unfold rootc; /-> ⊢ (root c i - (1 + dim)) / 10 = c -/ omega,
      show rooti (root c i) = i by unfold rooti; /-> ⊢ (root c i - (1 + dim)) % 10 = i -/ omega]
    --> ⊢ nown (root c i) = 1 ∧ (if i < klen 1 c then c0 * cval 1 c else …) = if i < klen 1 c then c0 * cval 1 c else if i = 9 then -omega * cval 1 c else 0
    exact ⟨O.1 _ (by omega), rfl⟩
  simp only [rr]
  --> ⊢ ∑ x ∈ range 10, (m (ntype (root c x))) (G.Tr (root c x)) = …
  rw [sum_range_succ, ← sum_subset (range_subset_range.2 k9) fun i h1 h2 => by
    --> i : ℕ;  h1 : i ∈ range 9;  h2 : i ∉ range (klen 1 c)  ⊢ (m (ntype (root c i))) (G.Tr (root c i)) = 0
    rw [mem_range] at h1 h2; simp [Tr, (rc i (by omega)).2, h2, h1.ne], sub_right_comm, ← sum_sub_distrib, sub_eq_add_neg]
  --> ⊢ ∑ x ∈ range (klen 1 c), … + (m (ntype (root c 9))) (G.Tr (root c 9)) = ∑ x ∈ range (klen 1 c), (… - …) + -(m 1) (omega • cval 1 c • G.Cl 1 c)
  congr 1
  --> ⊢ ∑ x ∈ range (klen 1 c), (m (ntype (root c x))) (G.Tr (root c x)) = ∑ x ∈ range (klen 1 c), ((m 1) (cval 1 c • G.Rt 1 c x * G.rt) - (m 1) (c0 • (cval 1 c • G.Rt 1 c x * G.tl (budget 1 - cshell 1 c / 2))))
  · refine sum_cong fun i hi => ?_
    --> i : ℕ;  hi : i < klen 1 c
    --> ⊢ (m (ntype (root c i))) (G.Tr (root c i)) = (m 1) (cval 1 c • G.Rt 1 c i * G.rt) - (m 1) (c0 • (cval 1 c • G.Rt 1 c i * G.tl (budget 1 - cshell 1 c / 2)))
    obtain ⟨-, e1, e2, e3, e4, e5⟩ := e i hi
    --> e1 : ntype (root c i) = 1;  e2 : nstart (root c i) = 0
    --> e3 : nbud (root c i) = budget 1 - cshell 1 c / 2;  e4 : nlen (root c i) = klen 1 c
    --> e5 : ∀ j < klen 1 c, nsite (root c i) j = rs 1 c i j
    have : m 1 (G.Rt 1 c i * G.HW 0 (budget 1 - cshell 1 c / 2) (nfree (root c i)) 1) = m 1 (G.Rt 1 c i * G.head (budget 1 - cshell 1 c / 2)) := by
      rcases O.2 c hc i hi with rfl | z
      --> hc : 0 < ncl 1;  a : ntype (root 0 9) = 1;  b : nstart (root 0 9) = ne
      --> d : nlen (root 0 9) = klen 1 0
      --> e : ∀ i < klen 1 0, nsite (root 0 9) i = csite 1 0 i ∧ ntype (root 0 i) = 1 ∧ nstart (root 0 i) = 0 ∧ nbud (root 0 i) = budget 1 - cshell 1 0 / 2 ∧ nlen (root 0 i) = klen 1 0 ∧ ∀ j < klen 1 0, nsite (root 0 i) j = rs 1 0 i j
      --> k9 : klen 1 0 ≤ 9;  rr : ∀ (i : ℕ), 1 + dim + 0 * 10 + i = root 0 i
      --> rc : ∀ i < 10, nown (root 0 i) = 1 ∧ ncoef (root 0 i) = if i < klen 1 0 then c0 * cval 1 0 else if i = 9 then -omega * cval 1 0 else 0
      --> hi : i < klen 1 0;  e1 : ntype (root 0 i) = 1;  e2 : nstart (root 0 i) = 0
      --> e3 : nbud (root 0 i) = budget 1 - cshell 1 0 / 2;  e4 : nlen (root 0 i) = klen 1 0
      --> e5 : ∀ j < klen 1 0, nsite (root 0 i) j = rs 1 0 i j
      --> ⊢ (m 1) (G.Rt 1 0 i * G.HW 0 (budget 1 - cshell 1 0 / 2) (nfree (root 0 i)) 1) = (m 1) (G.Rt 1 0 i * G.head (budget 1 - cshell 1 0 / 2))
      · have k1 := G.F.odd.2.1
        --> k1 : klen 1 0 = 1
        obtain rfl : i = 0 := by omega
        --> ⊢ (m 1) (G.Rt 1 0 0 * G.HW 0 (budget 1 - cshell 1 0 / 2) (nfree (root 0 0)) 1) = (m 1) (G.Rt 1 0 0 * G.head (budget 1 - cshell 1 0 / 2))
        obtain ⟨x, y⟩ := (G.F.clusters 1 one_lt_two 0 hc).2 0 hi
        --> x : csite 1 0 0 < ns
        --> y : ∀ j < klen 1 0, (pos (csite 1 0 0) ≠ pos (csite 1 0 j) ∨ 0 = j) ∧ rs 1 0 0 j < ns ∧ pos (rs 1 0 0 j) + pos (csite 1 0 0) = pos (csite 1 0 j) + pos 0
        have := G.sites (y 0 hi).2.1 x x G.F.basic.1 (y 0 hi).2.2
        --> this : G.site (rs 1 0 0 0) + G.site (csite 1 0 0) = G.site (csite 1 0 0) + G.site 0
        rw [G.zero, add_zero, add_eq_right] at this
        --> this : G.site (rs 1 0 0 0) = 0
        rw [Rt, k1, mon, prod_range_one, this]
        --> ⊢ (m 1) (Z 0 * …) = (m 1) (Z 0 * G.head (budget 1 - cshell 1 0 / 2))
        exact G.HW_symm (μ := m 1 ∘ₗ LinearMap.mulLeft ℝ (Z 0)) (fun g hg F => by
          --> g : ℕ;  hg : g < G.Λ.ng;  F : Fn V
          --> ⊢ (m 1 ∘ₗ LinearMap.mulLeft ℝ (Z 0)) ((G.Λ.act 0 g) F) = (m 1 ∘ₗ LinearMap.mulLeft ℝ (Z 0)) F
          have := hm 1 0 g hg (Z 0 * F); rwa [map_mul (G.Λ.act 0 g), Lat.act_Z, map_zero, add_zero] at this) _ _
      --> z : nfree (root c i) = ncl 0
      · rw [z, HW_plain]
    rw [Tr, (rc i (by omega)).1, (rc i (by omega)).2, if_pos hi, e1, e2, e3, Zn, e4, G.mon_congr e5, ← Rt, G.rt_split (budget 1 - cshell 1 c / 2)]
    --> ⊢ (m 1) ((c0 * cval 1 c) • G.Rt 1 c i * G.HW 0 (budget 1 - cshell 1 c / 2) (nfree (root c i)) 1) = (m 1) (cval 1 c • G.Rt 1 c i * c0 • (G.head (budget 1 - cshell 1 c / 2) + G.tl (budget 1 - cshell 1 c / 2))) - …
    simp [this, mul_add]; /-> ⊢ c0 * cval 1 c * (m 1) (G.Rt 1 c i * G.head (budget 1 - cshell 1 c / 2)) = c0 * (cval 1 c * (m 1) (G.Rt 1 c i * G.head (budget 1 - cshell 1 c / 2))) -/ ring
  --> ⊢ (m (ntype (root c 9))) (G.Tr (root c 9)) = -(m 1) (omega • cval 1 c • G.Cl 1 c)
  · rw [Tr, (rc 9 (by omega)).1, (rc 9 (by omega)).2, if_neg k9.not_gt, a, b, HW_end, Zn, d, G.mon_congr fun i hi => (e i hi).1]
    --> ⊢ (m 1) ((if 9 = 9 then -omega * cval 1 c else 0) • G.mon (klen 1 c) (csite 1 c) * 1) = …
    simp [Cl]; /-> ⊢ omega * cval 1 c * (m 1) (G.mon (klen 1 c) (csite 1 c)) = omega * (cval 1 c * (m 1) (G.mon (klen 1 c) (csite 1 c))) -/ ring
lemma paired {μ} (hμ : G.Λ.InvL μ) {p j h k w0 w1 w2} (ok : ∀ i < ilen p j, joined p (leaf p (j - 1)) i < ns) (z : unpaired p j h k w0 w1 w2 = 0) :
    μ (G.Zi p j) = μ (G.mon k (unpack w0 w1 w2)) := by
  have n0 := G.F.basic.1
  --> n0 : 0 < ns
  have hg := clamp_lt (h / 4096 % 64) G.F.basic.2.1
  --> hg : clamp (h / 4096 % 64) ng < ng
  have := prod_even (n := ilen p j + k) (p := fun i => if i < ilen p j then rotpos (clamp (h / 4096 % 64) ng) (joined p (leaf p (j - 1)) i) + pos (clamp (h % 4096) ns)
    else pos (unpack w0 w1 w2 (i - ilen p j)) + pos 0) z G.vec
  --> this : ∏ i ∈ range (ilen p j + k), Z (G.vec (if i < ilen p j then rotpos (clamp (h / 4096 % 64) ng) (joined p (leaf p (j - 1)) i) + pos (clamp (h % 4096) ns) else pos (unpack w0 w1 w2 (i - ilen p j)) + pos 0)) = 1
  rw [prod_range_add] at this
  rw [← hμ (G.site (clamp (h % 4096) ns)) _ (hg.trans_eq G.hng.symm)]; congr 1
  --> ⊢ (G.Λ.act (G.site (clamp (h % 4096) ns)) (clamp (h / 4096 % 64) ng)) (G.Zi p j) = G.mon k (unpack w0 w1 w2)
  refine left_inv_eq_right_inv (a := G.mon k (unpack w0 w1 w2)) (Eq.trans ?_ this) (by simp [mon, ← prod_mul_distrib])
  rw [Zi, mon, map_prod]; congr 1 <;> refine prod_cong fun i hi => ?_
  --> i : ℕ;  hi : i < ilen p j
  --> ⊢ … (Z (G.site (joined p (leaf p (j - 1)) i))) = Z (G.vec (if i < ilen p j then rotpos (clamp (h / 4096 % 64) ng) (joined p (leaf p (j - 1)) i) + pos (clamp (h % 4096) ns) else pos (unpack w0 w1 w2 (i - ilen p j)) + pos 0))
  · rw [if_pos hi, rotpos, G.add _ (G.F.rot _ hg _ (ok i hi)).1 _ (clamp_lt _ n0), G.hrot _ hg _ (ok i hi)]; /-> ⊢ … = Z ((G.Λ.π (clamp (h / 4096 % 64) ng)) (G.site (joined p (leaf p (j - 1)) i)) + G.site (clamp (h % 4096) ns)) -/ rfl
  --> i : ℕ;  hi : i < k
  --> ⊢ Z (G.site (unpack w0 w1 w2 i)) = Z (G.vec (if ilen p j + i < ilen p j then rotpos (clamp (h / 4096 % 64) ng) (joined p (leaf p (j - 1)) (ilen p j + i)) + pos (clamp (h % 4096) ns) else pos (unpack w0 w1 w2 (ilen p j + i - ilen p j)) + pos 0))
  · rw [if_neg (by omega), G.add (unpack _ _ _ _) (clamp_lt _ n0) _ n0]; /-> ⊢ Z (G.site (unpack w0 w1 w2 i)) = Z (G.site (unpack w0 w1 w2 (ilen p j + i - ilen p j)) + G.site 0) -/ simp [G.zero]
def zn (n : ℕ) : Fn V := (n.primeFactorsList.map fun f => Z (G.site (siteof f))).prod
lemma zn_mul {a x} (ha : a < ns) (hx : x ≠ 0) : G.zn (x * prime a) = G.zn x * Z (G.site a) := by
  obtain ⟨h1, h2, h3⟩ := G.F.prime a ha
  --> h1 : 2 ≤ prime a;  h2 : siteof (prime a) = a;  h3 : ∀ i < prime a, i < 2 ∨ prime a % i ≠ 0
  have p : (prime a).Prime := Nat.prime_def_lt'.2 ⟨h1, fun i a b c => (h3 i b).elim (by omega) (· (Nat.mod_eq_zero_of_dvd c))⟩
  rw [zn, ((Nat.perm_primeFactorsList_mul hx p.ne_zero).map _).prod_eq, Nat.primeFactorsList_prime p]; /-> ⊢ (List.map (fun f => Z (G.site (siteof f))) (x.primeFactorsList ++ [prime a])).prod = G.zn x * Z (G.site a) -/ simp [zn, h2]
lemma zn_div {a x} (ha : a < ns) (h : x % prime a = 0) (hx : x / prime a ≠ 0) : x ≠ 0 ∧ G.zn x = G.zn (x / prime a) * Z (G.site a) :=
  ⟨by rintro rfl; simp at hx, by rw [← G.zn_mul ha hx, Nat.div_mul_cancel (Nat.dvd_of_mod_eq_zero h)]⟩
lemma zn_fold {f p : ℕ → ℕ} (hp : ∀ i, p i < ns) (f0 : f 0 = 1) (f1 : ∀ n, f (n + 1) = toggle (f n) (prime (p n))) (n) (h : f n ≠ 0) :
    G.zn (f n) = G.mon n p := by
  induction n with
  --> h : f 0 ≠ 0  ⊢ G.zn (f 0) = G.mon 0 p
  | zero => simp [f0, zn, mon]
  | succ n ih =>
    --> ih : f n ≠ 0 → G.zn (f n) = G.mon n p;  h : f (n + 1) ≠ 0  ⊢ G.zn (f (n + 1)) = G.mon (n + 1) p
    rw [mon, prod_range_succ, ← mon]
    --> ⊢ G.zn (f (n + 1)) = G.mon n p * Z (G.site (p n))
    rw [f1, toggle] at h ⊢
    --> h : (if f n % prime (p n) = 0 then f n / prime (p n) else if f n ≤ 18446744073709551615 / prime (p n) then f n * prime (p n) else 0) ≠ 0
    --> ⊢ G.zn (if f n % prime (p n) = 0 then f n / prime (p n) else if f n ≤ 18446744073709551615 / prime (p n) then f n * prime (p n) else 0) = G.mon n p * Z (G.site (p n))
    split_ifs at h ⊢ with c
    --> c : f n % prime (p n) = 0;  h : f n / prime (p n) ≠ 0
    --> ⊢ G.zn (f n / prime (p n)) = G.mon n p * Z (G.site (p n))
    · obtain ⟨a, b⟩ := G.zn_div (hp n) c h
      --> a : f n ≠ 0;  b : G.zn (f n) = G.zn (f n / prime (p n)) * Z (G.site (p n))
      rw [← ih a, b, mul_assoc]; /-> ⊢ G.zn (f n / prime (p n)) = G.zn (f n / prime (p n)) * (Z (G.site (p n)) * Z (G.site (p n))) -/ simp
    --> c : ¬f n % prime (p n) = 0;  h✝ : f n ≤ 18446744073709551615 / prime (p n);  h : f n * prime (p n) ≠ 0
    --> ⊢ G.zn (f n * prime (p n)) = G.mon n p * Z (G.site (p n))
    · rw [G.zn_mul (hp n) (left_ne_zero_of_mul h), ih (left_ne_zero_of_mul h)]
    --> c : ¬f n % prime (p n) = 0;  h✝ : ¬f n ≤ 18446744073709551615 / prime (p n);  h : 0 ≠ 0
    --> ⊢ G.zn 0 = G.mon n p * Z (G.site (p n))
    · exact absurd rfl h
lemma zn_strip {g t w0 w1 w2} (hg : g < ng) (ht : t < ns) (k x y) (h : strip k x y g t w0 w1 w2 = 1) :
    x ≠ 0 ∧ y ≠ 0 ∧ G.zn x * G.zn y = G.Λ.act (G.Λ.π g (G.site t)) g (G.mon k (unpack w0 w1 w2)) := by
  induction k generalizing x y with
  | zero =>
    --> h : strip 0 x y g t w0 w1 w2 = 1
    --> ⊢ x ≠ 0 ∧ y ≠ 0 ∧ G.zn x * G.zn y = (G.Λ.act ((G.Λ.π g) (G.site t)) g) (G.mon 0 (unpack w0 w1 w2))
    rw [strip] at h
    obtain ⟨rfl, p⟩ : x = y ∧ 0 < x := of_ite h
    --> ⊢ x ≠ 0 ∧ x ≠ 0 ∧ G.zn x * G.zn x = (G.Λ.act ((G.Λ.π g) (G.site t)) g) (G.mon 0 (unpack w0 w1 w2))
    exact ⟨p.ne', p.ne', by simp [zn, mon, ← List.prod_map_mul]⟩
  | succ k ih =>
    --> ih : ∀ (x y : ℕ), strip k x y g t w0 w1 w2 = 1 → x ≠ 0 ∧ y ≠ 0 ∧ G.zn x * G.zn y = (G.Λ.act ((G.Λ.π g) (G.site t)) g) (G.mon k (unpack w0 w1 w2))
    --> h : strip (k + 1) x y g t w0 w1 w2 = 1
    --> ⊢ x ≠ 0 ∧ y ≠ 0 ∧ G.zn x * G.zn y = (G.Λ.act ((G.Λ.π g) (G.site t)) g) (G.mon (k + 1) (unpack w0 w1 w2))
    rw [strip] at h; simp only [Nat.add_sub_cancel, if_neg k.add_one_ne_zero] at h
    have n0 := G.F.basic.1
    --> n0 : 0 < ns
    have hu : unpack w0 w1 w2 k < ns := clamp_lt _ n0
    rw [mon, prod_range_succ, ← mon, map_mul, Lat.act_Z, ← map_add]
    --> ⊢ x ≠ 0 ∧ y ≠ 0 ∧ G.zn x * G.zn y = (G.Λ.act ((G.Λ.π g) (G.site t)) g) (G.mon k (unpack w0 w1 w2)) * Z ((G.Λ.π g) (G.site (unpack w0 w1 w2 k) + G.site t))
    generalize unpack w0 w1 w2 k = u at h hu
    --> u : ℕ
    --> h : (if plus t u < ns ∧ min (x % prime (rot g (clamp (plus t u) ns))) (y % prime (rot g (clamp (plus t u) ns))) = 0 then strip k (if x % prime (rot g (clamp (plus t u) ns)) = 0 then x / prime (rot g (clamp (plus t u) ns)) else x) (if x % prime (rot g (clamp (plus t u) ns)) = 0 then y else y / prime (rot g (clamp (plus t u) ns))) g t w0 w1 w2 else 0) = 1
    --> hu : u < ns  ⊢ x ≠ 0 ∧ y ≠ 0 ∧ G.zn x * G.zn y = … * Z ((G.Λ.π g) (G.site u + G.site t))
    obtain ⟨⟨c, d⟩, h⟩ := (ite_eq_iff.1 h).resolve_right (by simp)
    --> h : strip k (if x % prime (rot g (clamp (plus t u) ns)) = 0 then x / prime (rot g (clamp (plus t u) ns)) else x) (if x % prime (rot g (clamp (plus t u) ns)) = 0 then y else y / prime (rot g (clamp (plus t u) ns))) g t w0 w1 w2 = 1
    --> c : plus t u < ns
    --> d : min (x % prime (rot g (clamp (plus t u) ns))) (y % prime (rot g (clamp (plus t u) ns))) = 0
    have e := G.sites c n0 ht hu ((G.F.plus t ht u hu).resolve_left c.not_ge)
    --> e : G.site (plus t u) + G.site 0 = G.site t + G.site u
    rw [add_comm, ← e, G.zero, add_zero, ← G.hrot g hg _ c]
    --> ⊢ x ≠ 0 ∧ y ≠ 0 ∧ G.zn x * G.zn y = … * Z (G.site (rot g (plus t u)))
    rw [show clamp (plus t u) ns = plus t u from if_pos c] at h d
    --> h : strip k (if x % prime (rot g (plus t u)) = 0 then x / prime (rot g (plus t u)) else x) (if x % prime (rot g (plus t u)) = 0 then y else y / prime (rot g (plus t u))) g t w0 w1 w2 = 1
    --> d : min (x % prime (rot g (plus t u))) (y % prime (rot g (plus t u))) = 0
    have r := (G.F.rot g hg _ c).1
    --> r : rot g (plus t u) < ns
    split_ifs at h with z <;> obtain ⟨i1, i2, i3⟩ := ih _ _ h
    --> z : x % prime (rot g (plus t u)) = 0;  h : strip k (x / prime (rot g (plus t u))) y g t w0 w1 w2 = 1
    --> i1 : x / prime (rot g (plus t u)) ≠ 0;  i2 : y ≠ 0
    --> i3 : G.zn (x / prime (rot g (plus t u))) * G.zn y = (G.Λ.act ((G.Λ.π g) (G.site t)) g) (G.mon k (unpack w0 w1 w2))
    · obtain ⟨a, b⟩ := G.zn_div r z i1
      --> a : x ≠ 0;  b : G.zn x = G.zn (x / prime (rot g (plus t u))) * Z (G.site (rot g (plus t u)))
      exact ⟨a, i2, by rw [← i3, b]; /-> ⊢ G.zn (x / prime (rot g (plus t u))) * Z (G.site (rot g (plus t u))) * G.zn y = G.zn (x / prime (rot g (plus t u))) * G.zn y * Z (G.site (rot g (plus t u))) -/ ring⟩
    --> z : ¬x % prime (rot g (plus t u)) = 0;  h : strip k x (y / prime (rot g (plus t u))) g t w0 w1 w2 = 1
    --> i1 : x ≠ 0;  i2 : y / prime (rot g (plus t u)) ≠ 0
    --> i3 : G.zn x * G.zn (y / prime (rot g (plus t u))) = (G.Λ.act ((G.Λ.π g) (G.site t)) g) (G.mon k (unpack w0 w1 w2))
    · obtain ⟨a, b⟩ := G.zn_div r (by omega) i2
      --> a : y ≠ 0;  b : G.zn y = G.zn (y / prime (rot g (plus t u))) * Z (G.site (rot g (plus t u)))
      exact ⟨i1, a, by rw [← i3, b]; /-> ⊢ G.zn x * (G.zn (y / prime (rot g (plus t u))) * Z (G.site (rot g (plus t u)))) = G.zn x * G.zn (y / prime (rot g (plus t u))) * Z (G.site (rot g (plus t u))) -/ ring⟩
lemma matched {μ} (hμ : G.Λ.InvL μ) {p j h k w0 w1 w2} (z : mismatch p j h k w0 w1 w2 (nprod p) (iprod p j) = 0) :
    μ (G.Zi p j) = μ (G.mon k (unpack w0 w1 w2)) := by
  have n0 := G.F.basic.1
  --> n0 : 0 < ns
  simp only [mismatch] at z; split_ifs at z with c; swap
  --> c : ¬strip k (nprod p) (iprod p j) (clamp (inverse (h / 4096 % 64)) ng) (clamp (rot (par 17) (clamp (h % 4096) ns)) ns) w0 w1 w2 = 1
  --> z : unpaired p j h k w0 w1 w2 = 0
  · exact G.paired hμ (fun _ _ => by unfold joined; split_ifs <;> exact clamp_lt _ n0) z
  --> c : strip k (nprod p) (iprod p j) (clamp (inverse (h / 4096 % 64)) ng) (clamp (rot (par 17) (clamp (h % 4096) ns)) ns) w0 w1 w2 = 1
  --> z : 0 = 0
  obtain ⟨a, b, e⟩ := G.zn_strip (clamp_lt _ G.F.basic.2.1) (clamp_lt _ n0) _ _ _ c
  --> a : nprod p ≠ 0;  b : iprod p j ≠ 0
  --> e : G.zn (nprod p) * G.zn (iprod p j) = (G.Λ.act ((G.Λ.π (clamp (inverse (h / 4096 % 64)) ng)) (G.site (clamp (rot (par 17) (clamp (h % 4096) ns)) ns))) (clamp (inverse (h / 4096 % 64)) ng)) (G.mon k (unpack w0 w1 w2))
  refine Eq.trans (congrArg μ (Eq.trans ?_ e)) (hμ _ _ ((clamp_lt _ G.F.basic.2.1).trans_eq G.hng.symm) _)
  --> ⊢ G.Zi p j = G.zn (nprod p) * G.zn (iprod p j)
  rw [Zi, ilen, mon_joined]; congr 1
  --> ⊢ G.Zn p = G.zn (nprod p)
  · exact (G.zn_fold (f := nfold p) (p := nsite p) (fun _ => clamp_lt _ n0) (by rw [nfold]; rfl) (fun n => by rw [nfold]; simp) _ a).symm
  --> ⊢ G.mon (if 0 < j then elen (leaf p (j - 1)) else 0) (esite (leaf p (j - 1))) = G.zn (iprod p j)
  unfold iprod at b ⊢; split_ifs at b ⊢
  --> h✝ : 0 < j;  b : eprod (leaf p (j - 1)) ≠ 0
  --> ⊢ G.mon (elen (leaf p (j - 1))) (esite (leaf p (j - 1))) = G.zn (eprod (leaf p (j - 1)))
  · exact (G.zn_fold (f := efold _) (p := esite (leaf p (j - 1))) (fun _ => clamp_lt _ n0) (by rw [efold]; rfl) (fun n => by rw [efold]; simp) _ b).symm
  --> h✝ : ¬0 < j;  b : 1 ≠ 0  ⊢ G.mon 0 (esite (leaf p (j - 1))) = G.zn 1
  · simp [zn, mon]
end Geo

def cst (node slot gstart : ℕ → ℕ) (gword : ℕ → ℕ → ℕ) (ngr t j : ℕ) : ℝ :=
  let gsum (g) := ∑ i ∈ range (gstart (g + 1) - gstart g), icoef (node (gstart g + i)) (slot (gstart g + i))
  let stray (g i) := if ntype (node i) = gword g 4 ∧ mismatch (node i) (slot i) (key (ioff (node i) + slot i)) (gword g 3) (gword g 0) (gword g 1) (gword g 2)
    (nprod (node i)) (iprod (node i) (slot i)) = 0 then 0 else |icoef (node i) (slot i)|
  ((∑ g ∈ range ngr, if gword g 4 = t then (if j = 2 then |gsum g| * (min 1 (gword g 3) : ℕ) else
    max ((-1) ^ j * gsum g) 0 * ((haf (gword g 3) (gword g 3 + (2 - gword g 4)) (gword g 0) (gword g 1) (gword g 2) : ℝ) / 4294967296)) else 0) +
    2 * cap * ∑ g ∈ range ngr, ∑ i ∈ range (gstart (g + 1) - gstart g), stray g (gstart g + i)) / scale t j
def chunkOf (c : ℕ) (node slot gstart : ℕ → ℕ) (gword : ℕ → ℕ → ℕ) (ngr : ℕ) : ℝ :=
  let x := cst node slot gstart gword ngr
  let q (i) := ioff (node i) + slot i
  if gstart 0 = 0 ∧ gstart ngr = csize c ∧ (∀ g < ngr, gstart g ≤ gstart (g + 1) ∧ gword g 3 ≤ 14) ∧
    (∀ i < csize c, node i < nn ∧ slot i ≤ leaves (node i) ∧ key (q i) / 72057594037927936 = c) ∧
    ∀ i < csize c - 1, key (q i) / 262144 < key (q (i + 1)) / 262144 ∨ key (q i) / 262144 = key (q (i + 1)) / 262144 ∧ q i < q (i + 1)
  then max (max (x 0 0) (max (x 0 1) (x 0 2))) (max (x 1 0) (max (x 1 1) (x 1 2))) else -1
lemma chunk_eq (c : ℕ) : ∃ node slot gstart gword ngr, chunk c = chunkOf c node slot gstart gword ngr := by
  unfold chunk
  extract_lets -merge
  --> few✝ several✝ sofar✝ blocknear✝ : ℕ → ℕ;  skip✝ : ℕ → ℕ → ℕ → ℕ
  --> listed✝ lnode✝ lslot✝ lkey✝ m0✝ : ℕ → ℕ;  take0✝ : ℕ → ℕ → ℕ → ℕ → ℕ;  way0✝ m1✝ : ℕ → ℕ
  --> take1✝ : ℕ → ℕ → ℕ → ℕ → ℕ;  way1✝ m2✝ : ℕ → ℕ;  take2✝ : ℕ → ℕ → ℕ → ℕ → ℕ;  way2✝ m3✝ : ℕ → ℕ
  --> take3✝ : ℕ → ℕ → ℕ → ℕ → ℕ;  way3✝ m4✝ : ℕ → ℕ;  take4✝ : ℕ → ℕ → ℕ → ℕ → ℕ;  way4✝ m5✝ : ℕ → ℕ
  --> take5✝ : ℕ → ℕ → ℕ → ℕ → ℕ;  road5✝ path5✝ way5✝ m6✝ : ℕ → ℕ;  take6✝ : ℕ → ℕ → ℕ → ℕ → ℕ
  --> road6✝ path6✝ way6✝ m7✝ : ℕ → ℕ;  take7✝ : ℕ → ℕ → ℕ → ℕ → ℕ;  road7✝ path7✝ way7✝ m8✝ : ℕ → ℕ
  --> take8✝ : ℕ → ℕ → ℕ → ℕ → ℕ;  road8✝ path8✝ way8✝ m9✝ : ℕ → ℕ;  take9✝ : ℕ → ℕ → ℕ → ℕ → ℕ
  --> road9✝ path9✝ way9✝ m10✝ : ℕ → ℕ;  take10✝ : ℕ → ℕ → ℕ → ℕ → ℕ;  road10✝ path10✝ way10✝ m11✝ : ℕ → ℕ
  --> take11✝ : ℕ → ℕ → ℕ → ℕ → ℕ;  road11✝ path11✝ way11✝ m12✝ : ℕ → ℕ;  take12✝ : ℕ → ℕ → ℕ → ℕ → ℕ
  --> road12✝ path12✝ way12✝ m13✝ : ℕ → ℕ;  take13✝ : ℕ → ℕ → ℕ → ℕ → ℕ
  --> road13✝ path13✝ way13✝ m14✝ : ℕ → ℕ;  take14✝ : ℕ → ℕ → ℕ → ℕ → ℕ
  --> road14✝ path14✝ way14✝ m15✝ : ℕ → ℕ;  take15✝ : ℕ → ℕ → ℕ → ℕ → ℕ
  --> road15✝ path15✝ way15✝ m16✝ : ℕ → ℕ;  take16✝ : ℕ → ℕ → ℕ → ℕ → ℕ
  --> road16✝ path16✝ way16✝ m17✝ : ℕ → ℕ;  take17✝ : ℕ → ℕ → ℕ → ℕ → ℕ
  --> road17✝ path17✝ way17✝ m18✝ : ℕ → ℕ;  take18✝ : ℕ → ℕ → ℕ → ℕ → ℕ
  --> road18✝ path18✝ way18✝ m19✝ : ℕ → ℕ;  take19✝ : ℕ → ℕ → ℕ → ℕ → ℕ
  --> road19✝ path19✝ way19✝ m20✝ : ℕ → ℕ;  take20✝ : ℕ → ℕ → ℕ → ℕ → ℕ
  --> road20✝ path20✝ way20✝ m21✝ : ℕ → ℕ;  take21✝ : ℕ → ℕ → ℕ → ℕ → ℕ
  --> road21✝ path21✝ way21✝ m22✝ : ℕ → ℕ;  take22✝ : ℕ → ℕ → ℕ → ℕ → ℕ
  --> road22✝ path22✝ way22✝ m23✝ changes✝ node✝ slot✝ fresh✝ runs✝ runsbefore✝ runsnear✝ : ℕ → ℕ
  --> hop✝ : ℕ → ℕ → ℕ → ℕ;  gstart✝ : ℕ → ℕ;  gword✝ : ℕ → ℕ → ℕ;  index✝ ikey✝ : ℕ → ℕ
  --> value✝ gsum✝ : ℕ → ℝ;  gweight✝ px✝ py✝ itype✝ : ℕ → ℕ;  stray✝ : ℕ → ℕ → ℝ;  strays✝ : ℝ
  --> cost✝ : ℕ → ℕ → ℝ;  worst✝ : ℕ → ℝ
  --> ⊢ ∃ node slot gstart gword ngr, (if gstart✝ 0 = 0 ∧ gstart✝ ngr✝ = n✝ ∧ (∀ g < ngr✝, gstart✝ g ≤ gstart✝ (g + 1) ∧ gword✝ g 3 ≤ 14) ∧ (∀ i < n✝, node✝ i < nn ∧ slot✝ i ≤ leaves (node✝ i) ∧ ikey✝ i / 72057594037927936 = c) ∧ ∀ i < n✝ - 1, ikey✝ i / 262144 < ikey✝ (i + 1) / 262144 ∨ ikey✝ i / 262144 = ikey✝ (i + 1) / 262144 ∧ index✝ i < index✝ (i + 1) then max (worst✝ 0) (worst✝ 1) else -1) = …
  rename_i node slot _ _ _ _ ngr _ gstart gword _ _ _ _ _ _ _ _ _ _ _ _
  --> node slot : ℕ → ℕ;  ngr : ℕ;  gstart : ℕ → ℕ;  gword : ℕ → ℕ → ℕ
  --> ⊢ ∃ node_1 slot_1 gstart_1 gword_1 ngr_1, (if gstart 0 = 0 ∧ gstart ngr = n✝ ∧ (∀ g < ngr, gstart g ≤ gstart (g + 1) ∧ gword g 3 ≤ 14) ∧ (∀ i < n✝, node i < nn ∧ slot i ≤ leaves (node i) ∧ ikey✝ i / 72057594037927936 = c) ∧ … then max (worst✝ 0) (worst✝ 1) else -1) = chunkOf c node_1 slot_1 gstart_1 gword_1 ngr_1
  exact ⟨node, slot, gstart, gword, ngr, rfl⟩
lemma Geo.collect (G : Geo V) {m : ℕ → Fn V →ₗ[ℝ] ℝ} (hm : ∀ t, G.Λ.InvL (m t)) (hb : ∀ t, Bdd (m t) cap) {t j : ℕ} (ht : t < 2) (hj : j < 3)
    (hw : ∀ τ, ∀ k ≤ 14, ∀ w0 w1 w2 (x : ℝ), x * m τ (G.mon k (unpack w0 w1 w2)) ≤ if τ = t then (if j = 2 then |x| * (min 1 k : ℕ) else
      max ((-1) ^ j * x) 0 * ((haf k (k + (2 - τ)) w0 w1 w2 : ℝ) / 4294967296)) else 0) :
    m 0 (G.Res 0 - c0 • G.Tail 0) + m 1 (G.Res 1 - c0 • G.Tail 1) ≤ scale t j * collected := by
  let It (p j) := icoef p j * m (ntype p) (G.Zi p j)
  have one (c) (hc : c < nch) : ∃ f : ℕ → (_ : ℕ) × ℕ, (∀ i < csize c, (f i).1 < nn ∧ (f i).2 ≤ leaves (f i).1 ∧ key (ioff (f i).1 + (f i).2) / 72057594037927936 = c) ∧
      (∀ b < csize c, ∀ a < b, f a ≠ f b) ∧ ∑ i ∈ range (csize c), It (f i).1 (f i).2 ≤ scale t j * chunk c := by
    have l := G.F.chunks.1 c hc
    --> l : -1 < chunk c
    obtain ⟨node, slot, gstart, gword, ngr, e⟩ := chunk_eq c
    --> node slot gstart : ℕ → ℕ;  gword : ℕ → ℕ → ℕ;  ngr : ℕ
    --> e : chunk c = chunkOf c node slot gstart gword ngr
    rw [e] at l ⊢; simp only [chunkOf] at l ⊢
    split_ifs at l ⊢ with h; swap; /-> l : -1 < -1  ⊢ ∃ f, … ∧ (∀ b < csize c, ∀ a < b, f a ≠ f b) ∧ … ≤ scale t j * -1 -/ · exact absurd l (lt_irrefl _)
    --> l : -1 < max (max (cst node slot gstart gword ngr 0 0) (max (cst node slot gstart gword ngr 0 1) (cst node slot gstart gword ngr 0 2))) (max (cst node slot gstart gword ngr 1 0) (max (cst node slot gstart gword ngr 1 1) (cst node slot gstart gword ngr 1 2)))
    --> ⊢ ∃ f, … ∧ (∀ b < csize c, ∀ a < b, f a ≠ f b) ∧ … ≤ scale t j * max (max (cst node slot gstart gword ngr 0 0) (max (cst node slot gstart gword ngr 0 1) (cst node slot gstart gword ngr 0 2))) (max (cst node slot gstart gword ngr 1 0) (max (cst node slot gstart gword ngr 1 1) (cst node slot gstart gword ngr 1 2)))
    obtain ⟨h1, h2, h3, h4, h5⟩ := h
    --> h1 : gstart 0 = 0;  h2 : gstart ngr = csize c
    --> h3 : ∀ g < ngr, gstart g ≤ gstart (g + 1) ∧ gword g 3 ≤ 14
    --> h4 : ∀ i < csize c, node i < nn ∧ slot i ≤ leaves (node i) ∧ key (ioff (node i) + slot i) / 72057594037927936 = c
    --> h5 : ∀ i < csize c - 1, key (ioff (node i) + slot i) / 262144 < key (ioff (node (i + 1)) + slot (i + 1)) / 262144 ∨ key (ioff (node i) + slot i) / 262144 = key (ioff (node (i + 1)) + slot (i + 1)) / 262144 ∧ ioff (node i) + slot i < ioff (node (i + 1)) + slot (i + 1)
    refine ⟨fun i => ⟨node i, slot i⟩, h4, fun b hb a ha e => ?_, ?_⟩
    --> b : ℕ;  hb : b < csize c;  a : ℕ;  ha : a < b
    --> e : (fun i => ⟨node i, slot i⟩) a = (fun i => ⟨node i, slot i⟩) b  ⊢ False
    · have : key (ioff (node a) + slot a) / 262144 < key (ioff (node b) + slot b) / 262144 ∨
          key (ioff (node a) + slot a) / 262144 = key (ioff (node b) + slot b) / 262144 ∧ ioff (node a) + slot a < ioff (node b) + slot b := by
        clear e
        --> e : chunk c = chunkOf c node slot gstart gword ngr
        induction b, ha using Nat.le_induction with
        --> hb : a.succ < csize c
        --> ⊢ … < key (ioff (node a.succ) + slot a.succ) / 262144 ∨ … = key (ioff (node a.succ) + slot a.succ) / 262144 ∧ ioff (node a) + slot a < ioff (node a.succ) + slot a.succ
        | base => exact h5 a (by omega)
        --> hmn✝ : a.succ ≤ b
        --> ih : b < csize c → key (ioff (node a) + slot a) / 262144 < key (ioff (node b) + slot b) / 262144 ∨ key (ioff (node a) + slot a) / 262144 = key (ioff (node b) + slot b) / 262144 ∧ ioff (node a) + slot a < ioff (node b) + slot b
        --> hb : b + 1 < csize c
        --> ⊢ … < key (ioff (node (b + 1)) + slot (b + 1)) / 262144 ∨ … = key (ioff (node (b + 1)) + slot (b + 1)) / 262144 ∧ ioff (node a) + slot a < ioff (node (b + 1)) + slot (b + 1)
        | succ b _ ih => have := ih (by omega); have := h5 b (by omega); omega
      simp only [Sigma.mk.injEq, heq_eq_eq] at e
      --> e : node a = node b ∧ slot a = slot b
      simp [e.1, e.2] at this
    --> ⊢ ∑ i ∈ range (csize c), It ((fun i => ⟨node i, slot i⟩) i).fst ((fun i => ⟨node i, slot i⟩) i).snd ≤ …
    have : cst node slot gstart gword ngr t j ≤ max (max (cst node slot gstart gword ngr 0 0) (max (cst node slot gstart gword ngr 0 1) (cst node slot gstart gword ngr 0 2)))
        (max (cst node slot gstart gword ngr 1 0) (max (cst node slot gstart gword ngr 1 1) (cst node slot gstart gword ngr 1 2))) := by
      interval_cases t <;> interval_cases j <;> simp
    refine le_trans ?_ ((div_le_iff₀' ((G.F.basic.2.2.2 t ht).2 j hj)).1 this)
    rw [← h2, sum_blocks _ gstart (fun g => gstart (g + 1) - gstart g) ngr fun g hg => by have := h3 g hg; /-> g : ℕ;  hg : g < ngr;  this : gstart g ≤ gstart (g + 1) ∧ gword g 3 ≤ 14  ⊢ gstart (g + 1) = gstart g + (gstart (g + 1) - gstart g) -/ omega,
      h1, sum_range_zero, zero_add, mul_sum, ← sum_add_distrib]
    refine sum_mono fun g hg => le_trans ?_ (add_le_add (hw _ _ (h3 g hg).2 _ _ _ _) le_rfl)
    --> g : ℕ;  hg : g < ngr  ⊢ (long)
    rw [sum_mul, mul_sum, ← sum_add_distrib]
    refine sum_mono fun i _ => ?_
    --> i : ℕ;  x✝ : i < gstart (g + 1) - gstart g  ⊢ (long)
    simp only [It]; split_ifs with z
    --> z : ntype (node (gstart g + i)) = gword g 4 ∧ mismatch (node (gstart g + i)) (slot (gstart g + i)) (key (ioff (node (gstart g + i)) + slot (gstart g + i))) (gword g 3) (gword g 0) (gword g 1) (gword g 2) (nprod (node (gstart g + i))) (iprod (node (gstart g + i)) (slot (gstart g + i))) = 0
    --> ⊢ icoef (node (gstart g + i)) (slot (gstart g + i)) * (m (ntype (node (gstart g + i)))) (G.Zi (node (gstart g + i)) (slot (gstart g + i))) ≤ icoef (node (gstart g + i)) (slot (gstart g + i)) * (m (gword g 4)) (G.mon (gword g 3) (unpack (gword g 0) (gword g 1) (gword g 2))) + 2 * cap * 0
    · rw [z.1, G.matched (hm _) z.2]; /-> ⊢ … ≤ icoef (node (gstart g + i)) (slot (gstart g + i)) * (m (gword g 4)) (G.mon (gword g 3) (unpack (gword g 0) (gword g 1) (gword g 2))) + 2 * cap * 0 -/ simp
    --> z : ¬(ntype (node (gstart g + i)) = gword g 4 ∧ mismatch (node (gstart g + i)) (slot (gstart g + i)) (key (ioff (node (gstart g + i)) + slot (gstart g + i))) (gword g 3) (gword g 0) (gword g 1) (gword g 2) (nprod (node (gstart g + i))) (iprod (node (gstart g + i)) (slot (gstart g + i))) = 0)
    --> ⊢ icoef (node (gstart g + i)) (slot (gstart g + i)) * (m (ntype (node (gstart g + i)))) (G.Zi (node (gstart g + i)) (slot (gstart g + i))) ≤ icoef (node (gstart g + i)) (slot (gstart g + i)) * (m (gword g 4)) (G.mon (gword g 3) (unpack (gword g 0) (gword g 1) (gword g 2))) + 2 * cap * |icoef (node (gstart g + i)) (slot (gstart g + i))|
    have bd (τ n p) : |m τ (G.mon n p)| ≤ cap := by
      obtain ⟨A, e⟩ := prod_Z (range n) fun i => G.site (p i); rw [Geo.mon, e]; /-> A : Finset V;  e : ∏ i ∈ range n, Z (G.site (p i)) = ZS A  ⊢ |(m τ) (ZS A)| ≤ cap -/ exact hb τ A
    have k (x a b : ℝ) (ha : |a| ≤ cap) (hb : |b| ≤ cap) : x * a ≤ x * b + 2 * cap * |x| := by
      rw [abs_le] at ha hb; /-> ha : -cap ≤ a ∧ a ≤ cap;  hb : -cap ≤ b ∧ b ≤ cap -/ rcases abs_cases x with ⟨e, p⟩ | ⟨e, p⟩ <;> rw [e] <;> nlinarith
    exact k _ _ _ (bd _ _ _) (bd _ _ _)
  --> one : ∀ c < nch, ∃ f, (∀ i < csize c, (f i).fst < nn ∧ (f i).snd ≤ leaves (f i).fst ∧ key (ioff (f i).fst + (f i).snd) / 72057594037927936 = c) ∧ (∀ b < csize c, ∀ a < b, f a ≠ f b) ∧ ∑ i ∈ range (csize c), It (f i).fst (f i).snd ≤ scale t j * chunk c
  choose! f f1 f2 f3 using one
  --> f : ℕ → ℕ → (_ : ℕ) × ℕ
  --> f1 : ∀ c < nch, ∀ i < csize c, (f c i).fst < nn ∧ (f c i).snd ≤ leaves (f c i).fst ∧ key (ioff (f c i).fst + (f c i).snd) / 72057594037927936 = c
  --> f2 : ∀ c < nch, ∀ b < csize c, ∀ a < b, f c a ≠ f c b
  --> f3 : ∀ c < nch, ∑ i ∈ range (csize c), It (f c i).fst (f c i).snd ≤ scale t j * chunk c
  rw [← G.items_eq hm, collected, mul_sum]
  --> ⊢ ∑ p ∈ range nn, ∑ j ∈ range (leaves p + 1), icoef p j * (m (ntype p)) (G.Zi p j) ≤ ∑ i ∈ range nch, scale t j * chunk i
  refine le_trans (le_of_eq ?_) (sum_mono f3)
  --> ⊢ … = ∑ i ∈ range nch, ∑ i_1 ∈ range (csize i), It (f i i_1).fst (f i i_1).snd
  have inj : Set.InjOn (fun x : (_ : ℕ) × ℕ => f x.1 x.2) ((range nch).sigma fun c => range (csize c)) := by
    rintro ⟨c, a⟩ h ⟨c', b⟩ h' (e : f c a = f c' b)
    --> c a : ℕ;  h : ⟨c, a⟩ ∈ ↑((range nch).sigma fun c => range (csize c));  c' b : ℕ
    --> h' : ⟨c', b⟩ ∈ ↑((range nch).sigma fun c => range (csize c));  e : f c a = f c' b  ⊢ ⟨c, a⟩ = ⟨c', b⟩
    simp only [mem_coe, mem_sigma, mem_range] at h h'
    --> h : c < nch ∧ a < csize c;  h' : c' < nch ∧ b < csize c'
    obtain rfl : c = c' := by have := (f1 c h.1 a h.2).2.2; rw [e, (f1 c' h'.1 b h'.2).2.2] at this; /-> this : c' = c -/ exact this.symm
    --> ⊢ ⟨c, a⟩ = ⟨c, b⟩
    rcases lt_trichotomy a b with l | rfl | l
    --> l : a < b
    exacts [absurd e (f2 c h.1 b h'.2 a l), rfl, absurd e.symm (f2 c h.1 a h.2 b l)]
  --> inj : Set.InjOn (fun x => f x.fst x.snd) ↑((range nch).sigma fun c => range (csize c))
  rw [sum_sigma', sum_sigma', ← sum_image (f := fun x => It x.1 x.2) inj]
  --> ⊢ ∑ x ∈ (range nn).sigma fun p => range (leaves p + 1), icoef x.fst x.snd * (m (ntype x.fst)) (G.Zi x.fst x.snd) = ∑ x ∈ image (fun x => f x.fst x.snd) ((range nch).sigma fun c => range (csize c)), It x.fst x.snd
  refine sum_congr (eq_of_subset_of_card_le (image_subset_iff.2 fun x h => ?_) ?_).symm fun _ _ => rfl
  --> x : (_ : ℕ) × ℕ;  h : x ∈ (range nch).sigma fun c => range (csize c)
  --> ⊢ f x.fst x.snd ∈ (range nn).sigma fun p => range (leaves p + 1)
  · simp only [mem_sigma, mem_range] at h ⊢; have := f1 _ h.1 _ h.2; /-> h : x.fst < nch ∧ x.snd < csize x.fst;  this : (f x.fst x.snd).fst < nn ∧ (f x.fst x.snd).snd ≤ leaves (f x.fst x.snd).fst ∧ key (ioff (f x.fst x.snd).fst + (f x.fst x.snd).snd) / 72057594037927936 = x.fst  ⊢ (f x.fst x.snd).fst < nn ∧ (f x.fst x.snd).snd < leaves (f x.fst x.snd).fst + 1 -/ omega
  --> ⊢ #((range nn).sigma fun p => range (leaves p + 1)) ≤ #(image (fun x => f x.fst x.snd) …)
  · rw [card_image_of_injOn inj]; simp only [card_sigma, card_range]; /-> ⊢ ∑ x ∈ range nn, (leaves x + 1) ≤ ∑ x ∈ range nch, csize x -/ exact G.F.chunks.2.ge
end TF
end
/-! The products beyond the budget, bounded by cubature. -/
noncomputable section
namespace TF
open Finset Numerics
def dec (x : ℕ) : ℝ := (-1) ^ x * (x / 2 : ℕ)
lemma abs_dec (x : ℕ) : |dec x| = (x / 2 : ℕ) := by simp [dec]
lemma floor_err (k x : ℕ) {n : ℕ} (h : 0 < n) : |(-1 : ℝ) ^ k * (x / n : ℕ) * n - (-1) ^ k * x| ≤ n := by
  have a : (n : ℝ) * (x / n : ℕ) + (x % n : ℕ) = x := by exact_mod_cast Nat.div_add_mod x n
  rw [show (-1 : ℝ) ^ k * (x / n : ℕ) * n - (-1) ^ k * x = -(-1) ^ k * (x % n : ℕ) by linear_combination (-1) ^ k * a]
  --> ⊢ |-(-1) ^ k * ↑(x % n)| ≤ ↑n
  simpa using (Nat.mod_lt x h).le
lemma four_spec (F : Facts) {a b c d : ℕ} (ha : a / 2 ≤ xmax) (hb : b / 2 ≤ xmax) (hc : c / 2 ≤ xmax) (hd : d / 2 ≤ xmax) :
    four a b c d / 2 ≤ xmax ^ 4 / xdiv ∧ |dec (four a b c d) * ulp| ≤ ((xmax : ℝ) / xs) ^ 4 ∧
    |dec a / xs * (dec b / xs) * (dec c / xs) * (dec d / xs)| ≤ ((xmax : ℝ) / xs) ^ 4 ∧
    |dec (four a b c d) * ulp - dec a / xs * (dec b / xs) * (dec c / xs) * (dec d / xs)| ≤ ulp := by
  have x0 : (0 : ℝ) < xs ^ 4 := pow_pos (Nat.cast_pos.2 F.code.1) 4
  have le : a / 2 * (b / 2) * (c / 2) * (d / 2) ≤ xmax ^ 4 := by rw [show xmax ^ 4 = xmax * xmax * xmax * xmax by ring]; /-> ⊢ a / 2 * (b / 2) * (c / 2) * (d / 2) ≤ xmax * xmax * xmax * xmax -/ gcongr
  have e : dec a / xs * (dec b / xs) * (dec c / xs) * (dec d / xs) = (-1) ^ (a + b + c + d) * (a / 2 * (b / 2) * (c / 2) * (d / 2) : ℕ) / xs ^ 4 := by
    simp only [dec, Nat.cast_mul]; /-> ⊢ (-1) ^ a * ↑(a / 2) / ↑xs * ((-1) ^ b * ↑(b / 2) / ↑xs) * ((-1) ^ c * ↑(c / 2) / ↑xs) * ((-1) ^ d * ↑(d / 2) / ↑xs) = (-1) ^ (a + b + c + d) * (↑(a / 2) * ↑(b / 2) * ↑(c / 2) * ↑(d / 2)) / ↑xs ^ 4 -/ ring
  rw [e, four]
  generalize a / 2 * (b / 2) * (c / 2) * (d / 2) = x at le
  --> x : ℕ;  le : x ≤ xmax ^ 4
  --> ⊢ (2 * (x / xdiv) + (a + b + c + d) % 2) / 2 ≤ xmax ^ 4 / xdiv ∧ |dec (2 * (x / xdiv) + (a + b + c + d) % 2) * ulp| ≤ (↑xmax / ↑xs) ^ 4 ∧ |(-1) ^ (a + b + c + d) * ↑x / ↑xs ^ 4| ≤ (↑xmax / ↑xs) ^ 4 ∧ |dec (2 * (x / xdiv) + (a + b + c + d) % 2) * ulp - (-1) ^ (a + b + c + d) * ↑x / ↑xs ^ 4| ≤ ulp
  generalize a + b + c + d = k
  --> k : ℕ
  --> ⊢ (2 * (x / xdiv) + k % 2) / 2 ≤ xmax ^ 4 / xdiv ∧ |dec (2 * (x / xdiv) + k % 2) * ulp| ≤ (↑xmax / ↑xs) ^ 4 ∧ |(-1) ^ k * ↑x / ↑xs ^ 4| ≤ (↑xmax / ↑xs) ^ 4 ∧ |dec (2 * (x / xdiv) + k % 2) * ulp - (-1) ^ k * ↑x / ↑xs ^ 4| ≤ ulp
  have h : (2 * (x / xdiv) + k % 2) / 2 = x / xdiv := by omega
  rw [dec, h, show (-1 : ℝ) ^ (2 * (x / xdiv) + k % 2) = (-1) ^ k by simp [pow_add, pow_mul, ← neg_one_pow_eq_pow_mod_two]]
  --> ⊢ x / xdiv ≤ xmax ^ 4 / xdiv ∧ |(-1) ^ k * ↑(x / xdiv) * ulp| ≤ (↑xmax / ↑xs) ^ 4 ∧ … ∧ |(-1) ^ k * ↑(x / xdiv) * ulp - (-1) ^ k * ↑x / ↑xs ^ 4| ≤ ulp
  simp only [ulp, ← mul_div_assoc, ← sub_div, abs_div, abs_of_pos x0, div_pow, div_le_div_iff_of_pos_right x0]
  --> ⊢ x / xdiv ≤ xmax ^ 4 / xdiv ∧ |(-1) ^ k * ↑(x / xdiv) * ↑xdiv| ≤ ↑xmax ^ 4 ∧ |(-1) ^ k * ↑x| ≤ ↑xmax ^ 4 ∧ |(-1) ^ k * ↑(x / xdiv) * ↑xdiv - (-1) ^ k * ↑x| ≤ ↑xdiv
  refine ⟨Nat.div_le_div_right le, ?_, ?_, floor_err k x F.code.2.1⟩ <;> simp <;> norm_cast
  --> ⊢ x / xdiv * xdiv ≤ xmax ^ 4
  exact (Nat.div_mul_le_self _ _).trans le
lemma two_spec {x y : ℕ} {p q B : ℝ} (hx : x / 2 ≤ xmax ^ 4 / xdiv ∧ |dec x * ulp| ≤ B ∧ |p| ≤ B ∧ |dec x * ulp - p| ≤ ulp)
    (hy : y / 2 ≤ xmax ^ 4 / xdiv ∧ |dec y * ulp| ≤ B ∧ |q| ≤ B ∧ |dec y * ulp - q| ≤ ulp) :
    |((two x y : ℝ) - offset) * quantum - p * q| ≤ 2 * B * ulp + quantum := by
  have le : x / 2 * (y / 2) / 536870912 ≤ offset := Nat.div_le_div_right (Nat.mul_le_mul hx.1 hy.1)
  have e : (two x y : ℝ) - offset = (-1) ^ (x + y) * (x / 2 * (y / 2) / 536870912 : ℕ) := by
    rw [neg_one_pow_eq_pow_mod_two]; simp only [two]
    --> ⊢ ↑(offset + x / 2 * (y / 2) / 536870912 - 2 * (x / 2 * (y / 2) / 536870912) * ((x + y) % 2)) - ↑offset = (-1) ^ ((x + y) % 2) * ↑(x / 2 * (y / 2) / 536870912)
    generalize x / 2 * (y / 2) / 536870912 = v at le
    --> v : ℕ;  le : v ≤ offset
    --> ⊢ ↑(offset + v - 2 * v * ((x + y) % 2)) - ↑offset = (-1) ^ ((x + y) % 2) * ↑v
    rcases Nat.mod_two_eq_zero_or_one (x + y) with h | h <;> rw [h, Nat.cast_sub (by omega)] <;> push_cast <;> ring
  have a := mul_le_mul_of_nonneg_right (floor_err (x + y) (x / 2 * (y / 2)) (n := 536870912) (by norm_num)) (abs_nonneg (ulp ^ 2))
  --> a : |(-1) ^ (x + y) * ↑(x / 2 * (y / 2) / 536870912) * ↑536870912 - (-1) ^ (x + y) * ↑(x / 2 * (y / 2))| * |ulp ^ 2| ≤ ↑536870912 * |ulp ^ 2|
  have b := mul_le_mul hx.2.1 hy.2.2.2 (abs_nonneg _) ((abs_nonneg _).trans hx.2.1)
  --> b : |dec x * ulp| * |dec y * ulp - q| ≤ B * ulp
  have c := mul_le_mul hy.2.2.1 hx.2.2.2 (abs_nonneg _) ((abs_nonneg _).trans hx.2.1)
  --> c : |q| * |dec x * ulp - p| ≤ B * ulp
  rw [← abs_mul, abs_le] at a b c
  --> a : -(↑536870912 * |ulp ^ 2|) ≤ (… - (-1) ^ (x + y) * ↑(x / 2 * (y / 2))) * ulp ^ 2 ∧ ((-1) ^ (x + y) * ↑(x / 2 * (y / 2) / 536870912) * ↑536870912 - (-1) ^ (x + y) * ↑(x / 2 * (y / 2))) * ulp ^ 2 ≤ ↑536870912 * |ulp ^ 2|
  --> b : -(B * ulp) ≤ dec x * ulp * (dec y * ulp - q) ∧ dec x * ulp * (dec y * ulp - q) ≤ B * ulp
  --> c : -(B * ulp) ≤ q * (dec x * ulp - p) ∧ q * (dec x * ulp - p) ≤ B * ulp
  rw [abs_of_nonneg (sq_nonneg ulp), Nat.cast_mul, Nat.cast_ofNat, pow_add] at a
  --> a : -(536870912 * ulp ^ 2) ≤ ((-1) ^ x * (-1) ^ y * ↑(x / 2 * (y / 2) / 536870912) * 536870912 - (-1) ^ x * (-1) ^ y * (↑(x / 2) * ↑(y / 2))) * ulp ^ 2 ∧ ((-1) ^ x * (-1) ^ y * ↑(x / 2 * (y / 2) / 536870912) * 536870912 - (-1) ^ x * (-1) ^ y * (↑(x / 2) * ↑(y / 2))) * ulp ^ 2 ≤ 536870912 * ulp ^ 2
  rw [e, quantum, abs_le, pow_add]; simp only [dec] at b c
  --> b : -(B * ulp) ≤ (-1) ^ x * ↑(x / 2) * ulp * ((-1) ^ y * ↑(y / 2) * ulp - q) ∧ (-1) ^ x * ↑(x / 2) * ulp * ((-1) ^ y * ↑(y / 2) * ulp - q) ≤ B * ulp
  --> c : -(B * ulp) ≤ q * ((-1) ^ x * ↑(x / 2) * ulp - p) ∧ q * ((-1) ^ x * ↑(x / 2) * ulp - p) ≤ B * ulp
  --> ⊢ -(2 * B * ulp + 536870912 * ulp ^ 2) ≤ (-1) ^ x * (-1) ^ y * ↑(x / 2 * (y / 2) / 536870912) * (536870912 * ulp ^ 2) - p * q ∧ (-1) ^ x * (-1) ^ y * ↑(x / 2 * (y / 2) / 536870912) * (536870912 * ulp ^ 2) - p * q ≤ 2 * B * ulp + 536870912 * ulp ^ 2
  constructor <;> linarith
def approx (o t s v g : ℕ) : ℝ := sunit t s * (((shellsum o t s v g : ℝ) - (offset * smass t s : ℕ)) * quantum)
def shellL (r t s g : ℕ) : ℝ := if r = 0 then Numerics.size t s else if r = 1 then approx (orbit 0) t s 0 g + (8 * np : ℕ) * (rounding * Numerics.size t s)
  else (if r * s % 2 = 0 then 1 else -1) * approx (r / 6 - 1) t s (r / 2 % 3) g
lemma shell_eq (w t s g : ℕ) : shell (row w) t s g = thin (orbit (w / 8)) (keep t s) * shellL (row w) t s g := by
  have e (o v) : sampled o t s v g = thin o (keep t s) * approx o t s v g := by
    unfold sampled stored; split_ifs with c; /-> c : thin o (keep t s) = 0  ⊢ 0 = ↑(thin o (keep t s)) * approx o t s v g -/ exacts [by simp [c], rfl]
  by_cases z : w = 0
  --> z : w = 0
  · simp [z, row, shell, shellL, e, mul_add]
  --> z : ¬w = 0
  have r : row w = 6 * (orbit (w / 8) + 1) + 2 * (w / 2 % 2 + w / 4 % 2) + w % 2 := if_neg z
  simp [shell, shellL, e, show row w ≠ 0 by omega, show row w ≠ 1 by omega, show row w / 6 - 1 = orbit (w / 8) by omega]
def CW (t s c : ℕ) : ℝ := if cshell t c = s then sunit t s * cw t c else 0
def Sh (z : ℕ → ℝ) (t s : ℕ) : ℝ := ∑ c ∈ range (ncl t), CW t s c * ∑ i ∈ range (klen t c), ∏ j ∈ range (klen t c), z (rs t c i j)
def XI (o v a : ℕ) : ℝ := dec (xi o v a) / xs
lemma XI_eq (o v a : ℕ) : XI o v a = (∑ b ∈ range ns, blend a b * (-1 : ℝ) ^ obit o b + ghost a * (2 - 2 * v)) / xs := by
  have e (p m : ℕ) : dec (if m ≤ p then 2 * (p - m) else 2 * (m - p) + 1) = p - m := by
    split_ifs with h
    --> h : m ≤ p  ⊢ dec (2 * (p - m)) = ↑p - ↑m
    · simp [dec, h]
    --> h : ¬m ≤ p  ⊢ dec (2 * (m - p) + 1) = ↑p - ↑m
    · simp [dec, show (2 * (m - p) + 1) / 2 = m - p by omega, (not_le.1 h).le, pow_succ]
  rw [sum_cong (g := fun b => blend a b - 2 * ((blend a b : ℝ) * obit o b)) fun b _ => by
    --> b : ℕ;  x✝ : b < ns
    --> ⊢ ↑(blend a b) * (-1) ^ obit o b = ↑(blend a b) - 2 * (↑(blend a b) * ↑(obit o b))
    have : obit o b = 0 ∨ obit o b = 1 := Nat.mod_two_eq_zero_or_one _
    rcases this with h | h <;> rw [h] <;> push_cast <;> ring]
  --> ⊢ XI o v a = (∑ i ∈ range ns, (↑(blend a i) - 2 * (↑(blend a i) * ↑(obit o i))) + ↑(ghost a) * (2 - 2 * ↑v)) / ↑xs
  simp only [XI, xi, e]; simp only [blended, minus, sum_sub_distrib, ← mul_sum]; push_cast; /-> ⊢ (∑ x ∈ range ns, ↑(blend a x) + 2 * ↑(ghost a) - 2 * (∑ x ∈ range ns, ↑(blend a x) * ↑(obit o x) + ↑v * ↑(ghost a))) / ↑xs = (∑ x ∈ range ns, ↑(blend a x) - 2 * ∑ i ∈ range ns, ↑(blend a i) * ↑(obit o i) + ↑(ghost a) * (2 - 2 * ↑v)) / ↑xs -/ ring
variable {V : Type} [Fintype V] [DecidableEq V] [AddCommGroup V]
lemma sum_shell (F : Facts) {t s} (ht : t < 2) (hs : s < 2 * nl) (f : ℕ → ℝ) :
    sunit t s * ∑ c ∈ range (scount t s), cw t (soff t s + c) * f (soff t s + c) = ∑ c ∈ range (ncl t), CW t s c * f c := by
  obtain ⟨a, b⟩ := F.shells t ht s hs
  --> a : soff t s + scount t s ≤ ncl t
  --> b : ∀ c < ncl t, if soff t s ≤ c ∧ c < soff t s + scount t s then cshell t c = s else cshell t c ≠ s
  have : (range (ncl t)).filter (cshell t · = s) = Ico (soff t s) (soff t s + scount t s) := by
    ext c; have := b c; simp only [mem_filter, mem_range, mem_Ico]; /-> c : ℕ;  this : c < ncl t → if soff t s ≤ c ∧ c < soff t s + scount t s then cshell t c = s else cshell t c ≠ s  ⊢ c < ncl t ∧ cshell t c = s ↔ soff t s ≤ c ∧ c < soff t s + scount t s -/ split_ifs at this <;> omega
  simp only [CW, ite_mul, zero_mul, ← sum_filter, this, sum_Ico_eq_sum_range, Nat.add_sub_cancel_left, mul_sum, mul_assoc]
lemma size_eq (F : Facts) {t s} (ht : t < 2) (hs : s < 2 * nl) : Numerics.size t s = Sh 1 t s := by
  rw [Sh, ← sum_shell F ht hs]; /-> ⊢ size t s = sunit t s * ∑ c ∈ range (scount t s), ↑(cw t (soff t s + c)) * ∑ i ∈ range (klen t (soff t s + c)), ∏ j ∈ range (klen t (soff t s + c)), 1 (rs t (soff t s + c) i j) -/ simp [Numerics.size, smass]
lemma Sh_congr (G : Geo V) {z z' : ℕ → ℝ} (h : ∀ a < ns, z a = z' a) {t} (ht : t < 2) (s) : Sh z t s = Sh z' t s :=
  sum_cong fun _ hc => congrArg _ (sum_cong fun _ hi => prod_cong fun j hj => h _ (G.rs_lt ht hc hi j hj))
lemma approx_err (F : Facts) {o t s v g} (ho : o < no) (ht : t < 2) (hs : s < 2 * nl) (hv : v < 3) (hg : g < ng) :
    |approx o t s v g - Sh (fun a => XI o v (rot g a)) t s| ≤ rounding * Numerics.size t s := by
  let x (a) := xi o v (rot g a)
  let mon (m) := four (x (leg (mword (moff t s + m)) 0)) (x (leg (mword (moff t s + m)) 1)) (x (leg (mword (moff t s + m)) 2)) (x (leg (mword (moff t s + m)) 3))
  have e : approx o t s v g = ∑ c ∈ range (ncl t), CW t s c * ∑ i ∈ range (klen t c),
      ((two (mon (halves t c i / 4294967296)) (mon (halves t c i % 4294967296)) : ℝ) - offset) * quantum := by
    rw [← sum_shell F ht hs, approx]; congr 1
    --> ⊢ (↑(shellsum o t s v g) - ↑(offset * smass t s)) * quantum = ∑ c ∈ range (scount t s), ↑(cw t (soff t s + c)) * ∑ i ∈ range (klen t (soff t s + c)), (↑(two (mon (halves t (soff t s + c) i / 4294967296)) (mon (halves t (soff t s + c) i % 4294967296))) - ↑offset) * quantum
    have flat (n) (hn : soff t s + n ≤ ncl t) : toff t (soff t s) ≤ toff t (soff t s + n) ∧
        ∑ q ∈ range (toff t (soff t s + n) - toff t (soff t s)), packed (toff t (soff t s) + q) / 4294967296 % 65536 *
          two (mon (packed (toff t (soff t s) + q) / 281474976710656)) (mon (packed (toff t (soff t s) + q) % 4294967296)) =
        ∑ c ∈ range n, cw t (soff t s + c) * ∑ i ∈ range (klen t (soff t s + c)),
          two (mon (halves t (soff t s + c) i / 4294967296)) (mon (halves t (soff t s + c) i % 4294967296)) := by
      induction n with
      --> hn : soff t s + 0 ≤ ncl t
      --> ⊢ toff t (soff t s) ≤ toff t (soff t s + 0) ∧ ∑ q ∈ range (toff t (soff t s + 0) - toff t (soff t s)), … = ∑ c ∈ range 0, …
      | zero => simp
      | succ n ih =>
        --> hn : soff t s + (n + 1) ≤ ncl t
        --> ⊢ toff t (soff t s) ≤ toff t (soff t s + (n + 1)) ∧ ∑ q ∈ range (toff t (soff t s + (n + 1)) - toff t (soff t s)), … = ∑ c ∈ range (n + 1), …
        obtain ⟨a, b⟩ := ih (by omega)
        --> a : toff t (soff t s) ≤ toff t (soff t s + n)
        --> b : ∑ q ∈ range (toff t (soff t s + n) - toff t (soff t s)), packed (toff t (soff t s) + q) / 4294967296 % 65536 * two (mon (packed (toff t (soff t s) + q) / 281474976710656)) (mon (packed (toff t (soff t s) + q) % 4294967296)) = ∑ c ∈ range n, cw t (soff t s + c) * ∑ i ∈ range (klen t (soff t s + c)), two (mon (halves t (soff t s + c) i / 4294967296)) (mon (halves t (soff t s + c) i % 4294967296))
        obtain ⟨c, d⟩ := F.packed t ht (soff t s + n) hn
        --> c : toff t (soff t s + n + 1) = toff t (soff t s + n) + klen t (soff t s + n)
        --> d : ∀ i < klen t (soff t s + n), packed (toff t (soff t s + n) + i) / 281474976710656 = halves t (soff t s + n) i / 4294967296 ∧ packed (toff t (soff t s + n) + i) % 4294967296 = halves t (soff t s + n) i % 4294967296 ∧ packed (toff t (soff t s + n) + i) / 4294967296 % 65536 = cw t (soff t s + n)
        rw [← add_assoc, c, Nat.sub_add_comm a, sum_range_add, b, sum_range_succ, mul_sum]
        refine ⟨by omega, congrArg _ (sum_cong fun i hi => ?_)⟩
        --> i : ℕ;  hi : i < klen t (soff t s + n)  ⊢ (long)
        rw [← add_assoc, Nat.add_sub_cancel' a, (d i hi).1, (d i hi).2.1, (d i hi).2.2]
    rw [show shellsum o t s v g = _ from (flat _ (F.shells t ht s hs).1).2]
    --> ⊢ (↑(∑ c ∈ range (scount t s), cw t (soff t s + c) * ∑ i ∈ range (klen t (soff t s + c)), two … …) - ↑(offset * smass t s)) * quantum = ∑ c ∈ range (scount t s), ↑(cw t (soff t s + c)) * ∑ i ∈ range (klen t (soff t s + c)), (↑(two (mon (halves t (soff t s + c) i / 4294967296)) (mon (halves t (soff t s + c) i % 4294967296))) - ↑offset) * quantum
    simp only [smass, Nat.cast_sum, Nat.cast_mul]
    --> ⊢ (∑ x ∈ range (scount t s), ↑(cw t (soff t s + x)) * ∑ x_1 ∈ range (klen t (soff t s + x)), ↑(two (mon (halves t (soff t s + x) x_1 / 4294967296)) (mon (halves t (soff t s + x) x_1 % 4294967296))) - ↑offset * ∑ x ∈ range (scount t s), ↑(cw t (soff t s + x)) * ↑(klen t (soff t s + x))) * quantum = …
    rw [mul_sum, ← sum_sub_distrib, sum_mul]; refine sum_cong fun c _ => ?_
    --> c : ℕ;  x✝ : c < scount t s
    --> ⊢ (↑(cw t (soff t s + c)) * ∑ x ∈ range (klen t (soff t s + c)), ↑(two (mon (halves t (soff t s + c) x / 4294967296)) (mon (halves t (soff t s + c) x % 4294967296))) - ↑offset * (↑(cw t (soff t s + c)) * ↑(klen t (soff t s + c)))) * quantum = …
    simp only [← sum_mul, sum_sub_distrib, sum_const, card_range, nsmul_eq_mul, mon, x]; ring
  have one : XI o v (rot g 0) = 1 := by
    obtain ⟨a, -, b, c, d⟩ := F.code
    --> a : 0 < xs;  b : 0 < th;  c : ∀ b < nb, mask 0 b = 0
    --> d : ∀ b < ns, blend 0 b = if b = 0 then xs else 0
    have : rot g 0 = 0 := by have := (F.blendrot g hg 0 F.basic.1).1; /-> this : ghost (rot g 0) = ghost 0 -/ simpa [ghost, b.ne'] using this
    have z : obit o 0 = 0 := by rw [obit, sbit, sum_eq_zero fun b hb => by simp [c b (mem_range.1 hb)]]; /-> ⊢ 0 % 2 = 0 -/ rfl
    rw [this, XI_eq, sum_eq_single_of_mem 0 (mem_range.2 F.basic.1) fun b hb n => by simp [d b (mem_range.1 hb), n]]
    --> ⊢ (↑(blend 0 0) * (-1) ^ obit o 0 + ↑(ghost 0) * (2 - 2 * ↑v)) / ↑xs = 1
    simp [d 0 F.basic.1, z, ghost, a.ne']
  rw [e, size_eq F ht hs, Sh, Sh, ← sum_sub_distrib, mul_sum]
  --> ⊢ |∑ x ∈ range (ncl t), (CW t s x * ∑ i ∈ range (klen t x), (↑(two (mon (halves t x i / 4294967296)) (mon (halves t x i % 4294967296))) - ↑offset) * quantum - CW t s x * ∑ i ∈ range (klen t x), ∏ j ∈ range (klen t x), XI o v (rot g (rs t x i j)))| ≤ ∑ i ∈ range (ncl t), rounding * (CW t s i * ∑ i_1 ∈ range (klen t i), ∏ j ∈ range (klen t i), 1 (rs t i i_1 j))
  refine (abs_sum_le_sum_abs _ _).trans (sum_mono fun c hc => ?_)
  --> c : ℕ;  hc : c < ncl t
  --> ⊢ |CW t s c * ∑ i ∈ range (klen t c), (↑(two (mon (halves t c i / 4294967296)) (mon (halves t c i % 4294967296))) - ↑offset) * quantum - CW t s c * ∑ i ∈ range (klen t c), ∏ j ∈ range (klen t c), XI o v (rot g (rs t c i j))| ≤ rounding * (CW t s c * ∑ i ∈ range (klen t c), ∏ j ∈ range (klen t c), 1 (rs t c i j))
  by_cases k : cshell t c = s; swap; /-> k : ¬cshell t c = s -/ · simp [CW, k]
  --> k : cshell t c = s
  have w0 : 0 ≤ CW t s c := by rw [CW, if_pos k, ← k]; /-> ⊢ 0 ≤ sunit t (cshell t c) * ↑(cw t c) -/ exact (F.signs t ht c hc).2.1.trans (F.signs t ht c hc).2.2
  rw [← mul_sub, abs_mul, abs_of_nonneg w0, mul_left_comm]; gcongr
  --> ⊢ |… - …| ≤ rounding * …
  rw [← sum_sub_distrib, mul_sum]
  --> ⊢ |∑ x ∈ range (klen t c), ((↑(two (mon (halves t c x / 4294967296)) (mon (halves t c x % 4294967296))) - ↑offset) * quantum - ∏ j ∈ range (klen t c), XI o v (rot g (rs t c x j)))| ≤ ∑ i ∈ range (klen t c), rounding * …
  refine (abs_sum_le_sum_abs _ _).trans (sum_mono fun i hi => ?_)
  --> i : ℕ;  hi : i < klen t c
  --> ⊢ |(↑(two (mon (halves t c i / 4294967296)) (mon (halves t c i % 4294967296))) - ↑offset) * quantum - ∏ j ∈ range (klen t c), XI o v (rot g (rs t c i j))| ≤ …
  have L := F.legs t ht c hc i hi
  --> L : ∀ a < 9, legs t c i a < ns ∧ (∑ b ∈ range 9, if legs t c i b = legs t c i a then 1 else 0) = ∑ b ∈ range 9, if (if b < klen t c then rs t c i b else 0) = legs t c i a then 1 else 0
  have p := prod_counts (p := legs t c i) (q := fun b => if b < klen t c then rs t c i b else 0) (fun a ha => (L a ha).2) fun a => XI o v (rot g a)
  --> p : ∏ i_1 ∈ range 9, XI o v (rot g (legs t c i i_1)) = ∏ i_1 ∈ range 9, XI o v (rot g (if i_1 < klen t c then rs t c i i_1 else 0))
  conv_rhs at p => rw [← prod_subset (range_subset_range.2 (F.clusters t ht c hc).1) fun j _ hj => by rw [if_neg (mem_range.not.1 hj), one],
    prod_cong (g := fun j => XI o v (rot g (rs t c i j))) fun j hj => by rw [if_pos hj]]
  --> p : ∏ i_1 ∈ range 9, XI o v (rot g (legs t c i i_1)) = ∏ i_1 ∈ range (klen t c), XI o v (rot g (rs t c i i_1))
  have b (a) (ha : a < 9 := by norm_num) : x (legs t c i a) / 2 ≤ xmax := F.xmax o ho v hv _ (F.rot g hg _ (L a ha).1).1
  rw [← p, prod_eq_one (f := fun j => (1 : ℕ → ℝ) (rs t c i j)) fun _ _ => rfl, mul_one]
  --> ⊢ |… - ∏ i_1 ∈ range 9, XI o v (rot g (legs t c i i_1))| ≤ rounding
  refine le_trans (le_of_eq ?_) (two_spec (four_spec F (b 0) (b 1) (b 2) (b 3)) (four_spec F (b 4) (b 5) (b 6) (b 7)))
  congr 2
  --> ⊢ … = (↑(two (four (x (legs t c i 0)) (x (legs t c i 1)) (x (legs t c i 2)) (x (legs t c i 3))) (four (x (legs t c i 4)) (x (legs t c i 5)) (x (legs t c i 6)) (x (legs t c i 7)))) - ↑offset) * quantum
  · simp [mon, legs, k]
  --> ⊢ … = dec (x (legs t c i 0)) / ↑xs * (dec (x (legs t c i 1)) / ↑xs) * (dec (x (legs t c i 2)) / ↑xs) * (dec (x (legs t c i 3)) / ↑xs) * (dec (x (legs t c i 4)) / ↑xs * (dec (x (legs t c i 5)) / ↑xs) * (dec (x (legs t c i 6)) / ↑xs) * (dec (x (legs t c i 7)) / ↑xs))
  · rw [prod_range_succ, show legs t c i 8 = 0 by simp [legs], one]
    --> ⊢ (∏ x ∈ range 8, XI o v (rot g (legs t c i x))) * 1 = …
    simp only [prod_range_succ, prod_range_zero, XI, x]; ring

lemma Cub.Dom.add {C : Cub V} {A B X Y} (h : C.Dom A X) (h' : C.Dom B Y) : C.Dom (A + B) (X + Y) := by
  simpa using Cub.Dom.sum (C := C) (s := univ) (F := fun b : Bool => if b then A else B) (X := fun b => if b then X else Y) (by simp [h, h'])
/-- The products of level at least `b` that use only the first `i` of the lowest level's factors. -/
def Geo.part (G : Geo V) (i b : ℕ) : Fn V := graded ne elev (fun e => if i ≤ e ∧ e < nfront then 0 else G.xx e) (from' b)
def Geo.Part (G : Geo V) (t i j : ℕ) : Fn V := if t = 0 then G.part i (budget 0 + 1 - j * lowest) else
  ∑ c ∈ range (ncl 1), ∑ k ∈ range (klen 1 c), cval 1 c • G.Rt 1 c k * G.part i (budget 1 - cshell 1 c / 2 + 1 - j * lowest)
lemma Geo.part_succ (G : Geo V) {i} (hi : i < nfront) (b) : G.part (i + 1) b = G.part i b + G.xx i * G.part i (b - lowest) := by
  simp only [Geo.part, graded]
  --> ⊢ (∑ x ∈ (range ne).powerset, from' b (∑ e ∈ x, elev e) • ∏ x ∈ x, if i + 1 ≤ x ∧ x < nfront then 0 else G.xx x) = (∑ x ∈ (range ne).powerset, from' b (∑ e ∈ x, elev e) • ∏ x ∈ x, if i ≤ x ∧ x < nfront then 0 else G.xx x) + G.xx i * ∑ x ∈ (range ne).powerset, from' (b - lowest) (∑ e ∈ x, elev e) • ∏ x ∈ x, if i ≤ x ∧ x < nfront then 0 else G.xx x
  rw [← insert_erase (mem_range.2 (hi.trans_le (G.F.upto _ G.F.front.1).1))]
  --> ⊢ (∑ x ∈ (insert i ((range ne).erase i)).powerset, …) = (∑ x ∈ (insert i ((range ne).erase i)).powerset, …) + G.xx i * ∑ x ∈ (insert i ((range ne).erase i)).powerset, …
  simp only [sum_powerset_insert (notMem_erase _ _), ← sum_add_distrib, mul_sum]
  refine sum_congr rfl fun S hS => ?_
  --> S : Finset ℕ;  hS : S ∈ ((range ne).erase i).powerset  ⊢ (long)
  have n := (subset_erase.1 (mem_powerset.1 hS)).2
  --> n : i ∉ S  ⊢ (long)
  have : (∏ e ∈ S, if i + 1 ≤ e ∧ e < nfront then 0 else G.xx e) = ∏ e ∈ S, if i ≤ e ∧ e < nfront then 0 else G.xx e :=
    prod_congr rfl fun e he => if_congr (by have : e ≠ i := fun c => n (c ▸ he); omega) rfl rfl
  rw [prod_insert n, prod_insert n, sum_insert n, this, G.F.front.2 i hi, if_neg (by omega), if_pos ⟨le_rfl, hi⟩,
    show from' b (lowest + ∑ e ∈ S, elev e) = from' (b - lowest) (∑ e ∈ S, elev e) by simp [from', add_comm]]
  simp
lemma Geo.tail_le (G : Geo V) (C : Cub V) (e1 : C.site = G.site) (e2 : C.n = ns) (R T : ℕ → ℕ) (hR : ∀ w, R w < rows)
    (h0 : ∀ s < 2 * nl, C.P fun w => (∑ g ∈ range ng, shell (R w) 0 s g) / ng - C.η w ^ s * ((∑ g ∈ range ng, Sh (fun a => C.ξ (rot g a) w) 0 s) / ng))
    (h1 : ∀ s < 2 * nl, C.P fun w => shell (R w) 1 s (T w) - C.η w ^ s * Sh (fun a => C.ξ a w) 1 s)
    (h2 : ∀ e < ne, C.P fun w => front (R w) (T w) e - (-1) ^ cshell 0 (ecls e) * et e * (C.η w ^ cshell 0 (ecls e) * ∏ j ∈ range (elen e), C.ξ (esite e j) w)) (t : ℕ) :
    C.μ (G.Tail t) ≤ C.E fun w => Numerics.tail t (R w) (T w) := by
  have F := G.F
  --> F : Facts
  have dm {n p} (hp : ∀ i < n, p i < ns) : C.Dom (G.mon n p) (∏ i ∈ range n, C.ξ (p i)) :=
    Cub.Dom.prod fun i hi => e1 ▸ Cub.dom_site (e2 ▸ hp i (mem_range.1 hi))
  have sg {A X} (h : C.Dom A X) {c b : ℝ} {k : ℕ} (l : 0 ≤ (-1) ^ k * c ∧ (-1) ^ k * c ≤ b) : C.Dom (c • A) (b • (C.η ^ k * X)) :=
    (h.signed k l.1).mono (by rw [← sub_smul]; /-> A : Fn V;  X : ℕ → ℝ;  h : C.Dom A X;  c b : ℝ;  k : ℕ;  l : 0 ≤ (-1) ^ k * c ∧ (-1) ^ k * c ≤ b  ⊢ C.P ((b - (-1) ^ k * c) • (C.η ^ k * X)) -/ exact C.cone.smul (sub_nonneg.2 l.2) (C.cone.mul (C.cone.pow C.hη k) h.good.1))
  let x (e) := (sunit 0 (cshell 0 (ecls e)) * cw 0 (ecls e) * ecount e / ng) • (C.η ^ cshell 0 (ecls e) * ∏ j ∈ range (elen e), C.ξ (esite e j))
  have dx (e) (he : e < ne) : C.Dom (G.xx e) (x e) := sg (dm (F.entries e he).2.2.2.1) (F.esign e he)
  have low (e) (he : e < ne) : e < nfront ↔ elev e ≤ lowest := by
    have := (F.upto _ F.front.1).2 e he; rw [nfront]; /-> this : if e < upto lowest then elev e ≤ lowest else lowest < elev e  ⊢ e < upto lowest ↔ elev e ≤ lowest -/ split_ifs at this <;> omega
  have tl {b} (hb : b ≤ nl) : C.Dom (G.part 0 b) fun w => rest (R w) b := by
    have dy (e) (he : e < ne) : C.Dom (if 0 ≤ e ∧ e < nfront then 0 else G.xx e) (if elev e ≤ lowest then 0 else x e) := by
      simp only [low e he, zero_le, true_and]; split_ifs
      --> h✝ : elev e ≤ lowest  ⊢ C.Dom 0 0
      exacts [by simpa using (dx e he).smul le_rfl, dx e he]
    refine Cub.Dom.mono (X := graded ne elev (fun e => if elev e ≤ lowest then 0 else x e) (from' b))
      (Cub.Dom.sum fun S hS => (Cub.Dom.prod fun e he => dy e (mem_range.1 (mem_powerset.1 hS he))).smul (from'_nonneg _ _)) ?_
    --> ⊢ C.P ((fun w => rest (R w) b) - graded ne elev (fun e => if elev e ≤ lowest then 0 else x e) (from' b))
    refine C.cone.tail (dr := fun l w => drift (R w) l) (se := fun n w => series (R w) n) F.front.1.pos (fun e he => (dy e he).good.1)
      (fun e he => ⟨(F.entries e he).2.2.1, by have := (F.signs 0 two_pos _ (F.entries e he).1).1; unfold elev; omega⟩) (fun l hl => ?_)
      (by ext; simp [drift]) (by ext; rw [series]; simp) (fun n hn => by
        --> n : ℕ;  hn : n ≠ 0
        --> ⊢ (fun w => series (R w) n) = (↑n)⁻¹ • ∑ l ∈ range n, (fun w => drift (R w) (l + 1)) * fun w => series (R w) (n - 1 - l)
        have bl (f : ℕ → ℝ) (k m n : ℕ) (h1 : n ≤ k * m) (h2 : ∀ b < m, k * b ≤ n) :
            ∑ e ∈ range n, f e = ∑ b ∈ range m, ∑ e ∈ range (min k (n - k * b)), f (k * b + e) := by
          have := sum_blocks f (fun b => min (k * b) n) (fun b => min k (n - k * b)) m fun b _ => by rw [mul_add_one]; /-> hb : b✝ ≤ nl;  x✝ : b < m  ⊢ min (k * b + k) n = min (k * b) n + min k (n - k * b) -/ omega
          --> this : ∑ q ∈ range (min (k * m) n), f q = ∑ q ∈ range (min (k * 0) n), f q + ∑ p ∈ range m, ∑ j ∈ range (min k (n - k * p)), f (min (k * p) n + j)
          rw [min_eq_right h1, mul_zero, Nat.zero_min, sum_range_zero, zero_add] at this
          --> this : ∑ q ∈ range n, f q = ∑ p ∈ range m, ∑ j ∈ range (min k (n - k * p)), f (min (k * p) n + j)
          rw [this]; /-> ⊢ ∑ p ∈ range m, ∑ j ∈ range (min k (n - k * p)), f (min (k * p) n + j) = … -/ exact sum_cong fun b hb => by rw [min_eq_left (h2 b hb)]
        ext w; rw [series, if_neg hn, div_eq_inv_mul, Pi.smul_apply, Finset.sum_apply, bl _ 49 (n / 49 + 1) n (by omega) (by omega)]
        --> w : ℕ
        --> ⊢ (↑n)⁻¹ * ∑ a ∈ range (n / 49 + 1), ∑ b ∈ range ((min 49 (n - 49 * a) + 6) / 7), ∑ l ∈ range (min 7 (min 49 (n - 49 * a) - 7 * b)), drift (R w) (49 * a + (7 * b + l) + 1) * series (R w) (n - 1 - (49 * a + (7 * b + l))) = (↑n)⁻¹ • ∑ b ∈ range (n / 49 + 1), ∑ e ∈ range (min 49 (n - 49 * b)), ((fun w => drift (R w) (49 * b + e + 1)) * fun w => series (R w) (n - 1 - (49 * b + e))) w
        exact congrArg _ (sum_cong fun a _ => (bl (fun e => drift (R w) (49 * a + e + 1) * series (R w) (n - 1 - (49 * a + e))) 7 _ _ (by omega) (by omega)).symm)) (fun w => F.ratio _ (hR w)) hb
    --> l : ℕ;  hl : l < nl
    --> ⊢ C.P ((fun w => drift (R w) l) - ↑l • ∑ e ∈ range ne with elev e = l, if elev e ≤ lowest then 0 else x e)
    by_cases lo : l ≤ lowest
    --> lo : l ≤ lowest
    · rw [sum_eq_zero fun e he => if_pos ((mem_filter.1 he).2.trans_le lo)]
      --> ⊢ C.P ((fun w => drift (R w) l) - ↑l • 0)
      exact C.cone.of_eq C.cone.zero (by ext; /-> ⊢ ((fun w => drift (R w) l) - ↑l • 0) x✝ = 0 x✝ -/ simp [drift, lo])
    --> lo : ¬l ≤ lowest
    rw [sum_congr rfl (g := x) fun e he => if_neg (by rwa [(mem_filter.1 he).2])]
    --> ⊢ C.P ((fun w => drift (R w) l) - ↑l • {e ∈ range ne | elev e = l}.sum x)
    have sh (s w) : ∑ e ∈ range ne, (if cshell 0 (ecls e) = s then x e w else 0) = C.η w ^ s * ((∑ g ∈ range ng, Sh (fun a => C.ξ (rot g a) w) 0 s) / ng) := by
      have := congrFun (G.sum_entries C.ξ (CW 0 s)) w
      --> this : (∑ e ∈ range ne, (CW 0 s (ecls e) * ↑(ecount e) / ↑ng) • ∏ j ∈ range (elen e), C.ξ (esite e j)) w = (∑ c ∈ range (ncl 0), CW 0 s c • (↑ng)⁻¹ • ∑ g ∈ range ng, ∑ i ∈ range (klen 0 c), ∏ j ∈ range (klen 0 c), C.ξ (rot g (rs 0 c i j))) w
      simp only [Finset.sum_apply, Pi.smul_apply, Finset.prod_apply, smul_eq_mul] at this
      --> this : ∑ x ∈ range ne, CW 0 s (ecls x) * ↑(ecount x) / ↑ng * ∏ c ∈ range (elen x), C.ξ (esite x c) w = ∑ x ∈ range (ncl 0), CW 0 s x * ((↑ng)⁻¹ * ∑ x_1 ∈ range ng, ∑ x_2 ∈ range (klen 0 x), ∏ c ∈ range (klen 0 x), C.ξ (rot x_1 (rs 0 x x_2 c)) w)
      refine Eq.trans ?_ (congrArg _ (this.trans ?_))
      --> ⊢ … = C.η w ^ s * ∑ x ∈ range ne, CW 0 s (ecls x) * ↑(ecount x) / ↑ng * ∏ c ∈ range (elen x), C.ξ (esite x c) w
      · rw [mul_sum]; refine sum_cong fun e _ => ?_
        --> e : ℕ;  x✝ : e < ne
        --> ⊢ (if cshell 0 (ecls e) = s then x e w else 0) = C.η w ^ s * (CW 0 s (ecls e) * ↑(ecount e) / ↑ng * ∏ c ∈ range (elen e), C.ξ (esite e c) w)
        unfold CW; split_ifs with k <;> simp [x, k]; /-> k : cshell 0 (ecls e) = s  ⊢ sunit 0 s * ↑(cw 0 (ecls e)) * ↑(ecount e) / ↑ng * (C.η w ^ s * …) = C.η w ^ s * (sunit 0 s * ↑(cw 0 (ecls e)) * ↑(ecount e) / ↑ng * ∏ c ∈ range (elen e), C.ξ (esite e c) w) -/ ring
      --> ⊢ ∑ x ∈ range (ncl 0), CW 0 s x * ((↑ng)⁻¹ * ∑ x_1 ∈ range ng, ∑ x_2 ∈ range (klen 0 x), ∏ c ∈ range (klen 0 x), C.ξ (rot x_1 (rs 0 x x_2 c)) w) = … / ↑ng
      · simp only [Sh]; rw [sum_comm (s := range ng), sum_div]; /-> ⊢ … = ∑ i ∈ range (ncl 0), (∑ x ∈ range ng, CW 0 s i * ∑ x_1 ∈ range (klen 0 i), ∏ x_2 ∈ range (klen 0 i), C.ξ (rot x (rs 0 i x_1 x_2)) w) / ↑ng -/ exact sum_cong fun c _ => by rw [← mul_sum]; /-> c : ℕ;  x✝ : c < ncl 0  ⊢ CW 0 s c * ((↑ng)⁻¹ * ∑ x ∈ range ng, ∑ x_1 ∈ range (klen 0 c), ∏ c_1 ∈ range (klen 0 c), C.ξ (rot x (rs 0 c x_1 c_1)) w) = (CW 0 s c * ∑ i ∈ range ng, ∑ x ∈ range (klen 0 c), ∏ x_1 ∈ range (klen 0 c), C.ξ (rot i (rs 0 c x x_1)) w) / ↑ng -/ ring
    refine C.cone.of_eq (C.cone.smul l.cast_nonneg (C.cone.add (h0 (2 * l) (by omega)) (h0 (2 * l + 1) (by omega)))) ?_
    --> ⊢ (fun w => drift (R w) l) - … = ↑l • ((fun w => (∑ g ∈ range ng, shell (R w) 0 (2 * l) g) / ↑ng - C.η w ^ (2 * l) * ((∑ g ∈ range ng, Sh (fun a => C.ξ (rot g a) w) 0 (2 * l)) / ↑ng)) + fun w => (∑ g ∈ range ng, shell (R w) 0 (2 * l + 1) g) / ↑ng - C.η w ^ (2 * l + 1) * ((∑ g ∈ range ng, Sh (fun a => C.ξ (rot g a) w) 0 (2 * l + 1)) / ↑ng))
    ext w
    --> w : ℕ  ⊢ ((fun w => drift (R w) l) - …) w = (↑l • …) w
    have : ∑ e ∈ range ne with elev e = l, x e w = ∑ e ∈ range ne, ((if cshell 0 (ecls e) = 2 * l then x e w else 0) + if cshell 0 (ecls e) = 2 * l + 1 then x e w else 0) := by
      rw [sum_filter]; refine sum_cong fun e _ => ?_
      --> e : ℕ;  x✝ : e < ne  ⊢ (if elev e = l then x e w else 0) = … + …
      have : elev e = cshell 0 (ecls e) / 2 := rfl
      split_ifs <;> first | omega | simp
    simp only [Pi.sub_apply, Pi.smul_apply, Pi.add_apply, Finset.sum_apply, this, sum_add_distrib, sh, drift, if_neg lo, smul_eq_mul, sum_range_succ, sum_range_zero, add_zero]; ring
  have bud (t) (ht : t < 2) := (F.basic.2.2.2 t ht).1
  --> bud : ∀ t < 2, budget t < nl
  suffices base : ∀ j, C.Dom (G.Part t 0 j) fun w => shifted (R w) t (T w) j by
    --> base : ∀ (j : ℕ), C.Dom (G.Part t 0 j) fun w => shifted (R w) t (T w) j
    have all (i) (hi : i ≤ nfront) (j) : C.Dom (G.Part t i j) fun w => dressed t (R w) (T w) i j := by
      induction i generalizing j with
      --> hi : 0 ≤ nfront  ⊢ C.Dom (G.Part t 0 j) fun w => dressed t (R w) (T w) 0 j
      | zero => convert base j using 2; rw [dressed]; /-> ⊢ (if 0 = 0 then shifted (R x✝) t (T x✝) j else dressed t (R x✝) (T x✝) (0 - 1) j + front (R x✝) (T x✝) (0 - 1) * dressed t (R x✝) (T x✝) (0 - 1) (j + 1)) = shifted (R x✝) t (T x✝) j -/ rfl
      | succ i ih =>
        --> ih : i ≤ nfront → ∀ (j : ℕ), C.Dom (G.Part t i j) fun w => dressed t (R w) (T w) i j
        --> hi : i + 1 ≤ nfront  ⊢ C.Dom (G.Part t (i + 1) j) fun w => dressed t (R w) (T w) (i + 1) j
        have he : i < ne := hi.trans (F.upto _ F.front.1).1
        have f : C.Dom (G.xx i) fun w => front (R w) (T w) i :=
          ((dm (F.entries i he).2.2.2.1).signed _ (F.esign i he).1).mono (C.cone.of_eq (h2 i he) (by ext; /-> ⊢ ((fun w => front (R w) (T w) i) - ((-1) ^ cshell 0 (ecls i) * et i) • (C.η ^ cshell 0 (ecls i) * ∏ i_1 ∈ range (elen i), C.ξ (esite i i_1))) x✝ = front (R x✝) (T x✝) i - (-1) ^ cshell 0 (ecls i) * et i * (C.η x✝ ^ cshell 0 (ecls i) * ∏ j ∈ range (elen i), C.ξ (esite i j) x✝) -/ simp))
        convert (ih (by omega) j).add (f.mul (ih (by omega) (j + 1))) using 1
        --> ⊢ G.Part t (i + 1) j = G.Part t i j + G.xx i * G.Part t i (j + 1)
        · simp only [Geo.Part, G.part_succ hi, add_one_mul j, Nat.sub_add_eq]
          split_ifs; /-> h✝ : t = 0  ⊢ G.part i (budget 0 + 1 - j * lowest) + G.xx i * G.part i (budget 0 + 1 - j * lowest - lowest) = G.part i (budget 0 + 1 - j * lowest) + G.xx i * G.part i (budget 0 + 1 - j * lowest - lowest) -/ rfl
          --> h✝ : ¬t = 0  ⊢ (long)
          simp only [mul_add, sum_add_distrib, mul_sum, mul_left_comm (G.xx i)]
        --> ⊢ (fun w => dressed t (R w) (T w) (i + 1) j) = (fun w => dressed t (R w) (T w) i j) + (fun w => front (R w) (T w) i) * fun w => dressed t (R w) (T w) i (j + 1)
        · ext w; rw [dressed]; /-> w : ℕ  ⊢ (if i + 1 = 0 then shifted (R w) t (T w) j else dressed t (R w) (T w) (i + 1 - 1) j + front (R w) (T w) (i + 1 - 1) * dressed t (R w) (T w) (i + 1 - 1) (j + 1)) = (… + …) w -/ simp
    refine le_trans (le_of_eq (congrArg _ ?_)) (all _ le_rfl 0).le
    --> ⊢ G.Tail t = G.Part t nfront 0
    simp only [Geo.Tail, Geo.Part, Geo.part, Geo.tl, zero_mul, Nat.sub_zero, show ∀ e, ¬(nfront ≤ e ∧ e < nfront) by omega, if_false]
  intro j
  --> j : ℕ
  simp only [Geo.Part, shifted]; split_ifs
  --> h✝ : t = 0
  --> ⊢ C.Dom (G.part 0 (budget 0 + 1 - j * lowest)) fun w => rest (R w) (budget 0 + 1 - j * lowest)
  · exact tl (by have := bud 0 two_pos; /-> this : budget 0 < nl  ⊢ budget 0 + 1 - j * lowest ≤ nl -/ omega)
  --> h✝ : ¬t = 0
  --> ⊢ C.Dom (∑ c ∈ range (ncl 1), ∑ k ∈ range (klen 1 c), cval 1 c • G.Rt 1 c k * G.part 0 (budget 1 - cshell 1 c / 2 + 1 - j * lowest)) fun w => ∑ s ∈ range (2 * nl), shell (R w) 1 s (T w) * rest (R w) (budget 1 - s / 2 + 1 - j * lowest)
  have tl' (s) := tl (b := budget 1 - s / 2 + 1 - j * lowest) (by have := bud 1 one_lt_two; /-> s : ℕ;  this : budget 1 < nl  ⊢ budget 1 - s / 2 + 1 - j * lowest ≤ nl -/ omega)
  --> tl' : ∀ (s : ℕ), C.Dom (G.part 0 (budget 1 - s / 2 + 1 - j * lowest)) fun w => rest (R w) (budget 1 - s / 2 + 1 - j * lowest)
  refine (Cub.Dom.sum fun c hc => Cub.Dom.sum fun i hi => (sg (dm (G.rs_lt one_lt_two (mem_range.1 hc) (mem_range.1 hi)))
    (F.signs 1 one_lt_two c (mem_range.1 hc)).2).mul (tl' (cshell 1 c))).mono ?_
  --> ⊢ C.P ((fun w => …) - ∑ i ∈ range (ncl 1), ∑ i_1 ∈ range (klen 1 i), (sunit 1 (cshell 1 i) * ↑(cw 1 i)) • (C.η ^ cshell 1 i * ∏ i_2 ∈ range (klen 1 i), C.ξ (rs 1 i i_1 i_2)) * fun w => rest (R w) (budget 1 - cshell 1 i / 2 + 1 - j * lowest))
  refine C.cone.of_eq (C.cone.sum fun s hs => C.cone.mul (h1 s (mem_range.1 hs)) (tl' s).good.1) ?_
  --> ⊢ … = ∑ i ∈ range (2 * nl), (fun w => shell (R w) 1 i (T w) - C.η w ^ i * Sh (fun a => C.ξ a w) 1 i) * fun w => rest (R w) (budget 1 - i / 2 + 1 - j * lowest)
  ext w
  --> w : ℕ  ⊢ … w = (∑ i ∈ range (2 * nl), …) w
  simp only [Pi.sub_apply, Finset.sum_apply, Pi.mul_apply, sub_mul, sum_sub_distrib]; congr 1
  --> ⊢ ∑ x ∈ range (ncl 1), ∑ x_1 ∈ range (klen 1 x), ((sunit 1 (cshell 1 x) * ↑(cw 1 x)) • (C.η ^ cshell 1 x * ∏ i ∈ range (klen 1 x), C.ξ (rs 1 x x_1 i))) w * rest (R w) (budget 1 - cshell 1 x / 2 + 1 - j * lowest) = ∑ x ∈ range (2 * nl), C.η w ^ x * Sh (fun a => C.ξ a w) 1 x * rest (R w) (budget 1 - x / 2 + 1 - j * lowest)
  simp only [Sh, mul_sum, sum_mul]; rw [sum_comm (s := range (2 * nl))]; refine sum_cong fun c hc => ?_
  --> c : ℕ;  hc : c < ncl 1
  --> ⊢ ∑ x ∈ range (klen 1 c), ((sunit 1 (cshell 1 c) * ↑(cw 1 c)) • (C.η ^ cshell 1 c * ∏ i ∈ range (klen 1 c), C.ξ (rs 1 c x i))) w * rest (R w) (budget 1 - cshell 1 c / 2 + 1 - j * lowest) = ∑ x ∈ range (2 * nl), ∑ i ∈ range (klen 1 c), C.η w ^ x * (CW 1 x c * ∏ x ∈ range (klen 1 c), C.ξ (rs 1 c i x) w) * …
  rw [sum_eq_single_of_mem (s := range (2 * nl)) (cshell 1 c) (mem_range.2 (F.signs 1 one_lt_two c hc).1) fun s _ n => by simp [CW, n.symm]]
  --> ⊢ … = ∑ i ∈ range (klen 1 c), C.η w ^ cshell 1 c * (CW 1 (cshell 1 c) c * …) * rest (R w) (budget 1 - cshell 1 c / 2 + 1 - j * lowest)
  exact sum_cong fun i _ => by simp only [CW, if_true, Pi.smul_apply, Pi.mul_apply, Pi.pow_apply, Finset.prod_apply, smul_eq_mul]; /-> i : ℕ;  x✝ : i < klen 1 c  ⊢ sunit 1 (cshell 1 c) * ↑(cw 1 c) * (C.η w ^ cshell 1 c * ∏ c_1 ∈ range (klen 1 c), C.ξ (rs 1 c i c_1) w) * … = C.η w ^ cshell 1 c * (sunit 1 (cshell 1 c) * ↑(cw 1 c) * …) * … -/ ring
lemma Geo.tail_plain (G : Geo V) {μ : Fn V →ₗ[ℝ] ℝ} (hb : Bdd μ 1) (t : ℕ) : μ (G.Tail t) ≤ dropped t 2 := by
  let C : Cub V := ⟨fun X => 0 ≤ X 0, ⟨add_nonneg, mul_nonneg, id, isClosed_le continuous_const (continuous_apply 0)⟩, LinearMap.proj 0, μ, ns, G.site, 1, 1,
    fun _ => id, by simp, zero_le_one, fun b A _ => by
      --> b : ℕ;  A : Finset ℕ;  x✝ : ∀ a ∈ A, a < ns
      --> ⊢ (-1) ^ b * μ (∏ a ∈ A, Z (G.site a)) ≤ (LinearMap.proj 0) (1 ^ b * ∏ a ∈ A, 1 a)
      obtain ⟨B, e⟩ := prod_Z A G.site
      --> B : Finset V;  e : ∏ i ∈ A, Z (G.site i) = ZS B
      exact (le_abs_self _).trans (by simpa [e] using hb B)⟩
  exact G.tail_le C rfl rfl (fun _ => 0) (fun _ => 0) (by simp [rows]) (fun s hs => by simp [C, shell, size_eq G.F two_pos hs, Pi.one_def])
    (fun s hs => by simp [C, shell, size_eq G.F one_lt_two hs, Pi.one_def]) (fun e _ => by simp [C, front]) t

def ss (a w : ℕ) : ℝ := if a < ns then (-1) ^ sbit (w / 8) a else if a < ns + 2 then (-1) ^ (w / 2 ^ (a - ns + 1) % 2) else 1
def LL (a b : ℕ) : ℝ := if a < ns then ((if b < ns then blend a b else ghost a : ℕ) : ℝ) / xs else (if b = a then 1 else 0) + if b = 0 then theta else 0
def xif (a : ℕ) : ℕ → ℝ := ∑ b ∈ range (ns + 2), LL a b • ss b
lemma xif_eq (F : Facts) {w a} (hw : w < 8 * np) (ha : a < ns) : xif a w = XI (orbit (w / 8)) (w / 2 % 2 + w / 4 % 2) (rot (turn (w / 8)) a) := by
  obtain ⟨-, hg, e⟩ := F.orbit (w / 8) (by omega)
  --> hg : turn (w / 8) < ng;  e : ∀ a < ns, sbit (w / 8) a = obit (orbit (w / 8)) (rot (turn (w / 8)) a)
  obtain ⟨b1, b2⟩ := F.blendrot _ hg a ha
  --> b1 : ghost (rot (turn (w / 8)) a) = ghost a
  --> b2 : ∀ b < ns, blend (rot (turn (w / 8)) a) (rot (turn (w / 8)) b) = blend a b
  have k (x : ℕ) : (-1 : ℝ) ^ (x % 2) = 1 - 2 * (x % 2 : ℕ) := by rcases Nat.mod_two_eq_zero_or_one x with h | h <;> norm_num [h]
  rw [XI_eq, ← sum_perm (fun b hb => (F.rot _ hg b hb).1) fun i hi j hj h => ((F.rot _ hg i hi).2.1 j hj).resolve_left (not_not.2 h),
    xif, Finset.sum_apply, sum_range_add, add_div, sum_div]
  --> ⊢ ∑ x ∈ range ns, (LL a x • ss x) w + ∑ x ∈ range 2, (LL a (ns + x) • ss (ns + x)) w = ∑ i ∈ range ns, ↑(blend (rot (turn (w / 8)) a) (rot (turn (w / 8)) i)) * (-1) ^ obit (orbit (w / 8)) (rot (turn (w / 8)) i) / ↑xs + ↑(ghost (rot (turn (w / 8)) a)) * (2 - 2 * ↑(w / 2 % 2 + w / 4 % 2)) / ↑xs
  congr 1
  --> ⊢ ∑ x ∈ range ns, (LL a x • ss x) w = …
  · exact sum_cong fun b hb => by simp [LL, ss, ha, hb, b2 b hb, e b hb]; /-> b : ℕ;  hb : b < ns  ⊢ ↑(blend a b) / ↑xs * (-1) ^ obit (orbit (w / 8)) (rot (turn (w / 8)) b) = ↑(blend a b) * (-1) ^ obit (orbit (w / 8)) (rot (turn (w / 8)) b) / ↑xs -/ ring
  --> ⊢ ∑ x ∈ range 2, (LL a (ns + x) • ss (ns + x)) w = ↑(ghost (rot (turn (w / 8)) a)) * (2 - 2 * ↑(w / 2 % 2 + w / 4 % 2)) / ↑xs
  · simp [sum_range_succ, LL, ss, ha, b1, k]; /-> ⊢ ↑(ghost a) / ↑xs * (1 - 2 * ↑(w / 2 % 2)) + ↑(ghost a) / ↑xs * (1 - 2 * ↑(w / 4 % 2)) = ↑(ghost a) * (2 - 2 * (↑(w / 2 % 2) + ↑(w / 4 % 2))) / ↑xs -/ ring
lemma Geo.Mom.tail {G : Geo V} {μ} (M : G.Mom μ) (t : ℕ) {j : ℕ} (hj : j ≠ 2) : (-1) ^ j * μ (2 - t) (G.Tail t) ≤ dropped t j := by
  have F := G.F
  --> F : Facts
  obtain ⟨P, h, p1, p2, p3⟩ := exists_cone (nb + 3)
  --> P : (ℕ → ℝ) → Prop;  h : IsCone P;  p1 : ∀ (X : ℕ → ℝ), P X → 0 ≤ ∑ w ∈ range (2 ^ (nb + 3)), X w
  --> p2 : ∀ b < nb + 3, P fun w => (-1) ^ (w / 2 ^ b % 2)
  --> p3 : ∀ (X : ℕ → ℝ) (e : ℝ), (∀ w < 2 ^ (nb + 3), |X w - if w = 0 then 2 ^ (nb + 3) * e else 0| ≤ e) → P X
  have n8 : 2 ^ (nb + 3) = 8 * np := by rw [np]; /-> ⊢ 2 ^ (nb + 3) = 8 * 2 ^ nb -/ ring
  rw [show (2 : ℝ) ^ (nb + 3) = (8 * np : ℕ) by exact_mod_cast n8] at p3; rw [n8] at p1 p3
  --> p1 : ∀ (X : ℕ → ℝ), P X → 0 ≤ ∑ w ∈ range (8 * np), X w
  --> p3 : ∀ (X : ℕ → ℝ) (e : ℝ), (∀ w < 8 * np, |X w - if w = 0 then ↑(8 * np) * e else 0| ≤ e) → P X
  have N : (0 : ℝ) < (8 * np : ℕ) := by rw [← n8]; /-> ⊢ 0 < ↑(2 ^ (nb + 3)) -/ positivity
  have x0 : (0 : ℝ) < xs := Nat.cast_pos.2 F.code.1
  have g0 : (0 : ℝ) < ng := Nat.cast_pos.2 F.basic.2.1
  have θ0 : 0 < theta := div_pos (Nat.cast_pos.2 F.code.2.2.1) x0
  let η (w : ℕ) : ℝ := (-1) ^ (w % 2)
  have hη : P η := by simpa using p2 0 (by omega)
  have hs (a) : P (ss a) := by
    unfold ss; split_ifs
    --> h✝ : a < ns  ⊢ P fun w => (-1) ^ sbit (w / 8) a
    · refine h.of_eq (h.prod (s := range nb) fun b hb => h.pow (p2 (b + 3) (by simpa using hb)) (mask a b)) ?_
      --> ⊢ (fun w => (-1) ^ sbit (w / 8) a) = ∏ i ∈ range nb, (fun w => (-1) ^ (w / 2 ^ (i + 3) % 2)) ^ mask a i
      ext w; rw [sbit, ← neg_one_pow_eq_pow_mod_two, ← prod_pow_eq_pow_sum, Finset.prod_apply]
      --> w : ℕ
      --> ⊢ ∏ i ∈ range nb, (-1) ^ (mask a i * bit (w / 8) i) = ∏ c ∈ range nb, ((fun w => (-1) ^ (w / 2 ^ (c + 3) % 2)) ^ mask a c) w
      exact prod_cong fun b _ => by rw [pow_mul', Numerics.bit, Nat.div_div_eq_div_mul, show 8 * 2 ^ b = 2 ^ (b + 3) by ring]; /-> b : ℕ;  x✝ : b < nb  ⊢ ((-1) ^ (w / 2 ^ (b + 3) % 2)) ^ mask a b = ((fun w => (-1) ^ (w / 2 ^ (b + 3) % 2)) ^ mask a b) w -/ rfl
    --> h✝¹ : ¬a < ns;  h✝ : a < ns + 2  ⊢ P fun w => (-1) ^ (w / 2 ^ (a - ns + 1) % 2)
    exacts [p2 _ (by omega), h.one]
  have sq (a) : ss a * ss a = 1 := by ext w; simp only [Pi.mul_apply, ss]; /-> w : ℕ  ⊢ ((if a < ns then (-1) ^ sbit (w / 8) a else if a < ns + 2 then (-1) ^ (w / 2 ^ (a - ns + 1) % 2) else 1) * if a < ns then (-1) ^ sbit (w / 8) a else if a < ns + 2 then (-1) ^ (w / 2 ^ (a - ns + 1) % 2) else 1) = 1 w -/ split_ifs <;> simp [← mul_pow]
  have L0 (a b) : 0 ≤ LL a b := by unfold LL; /-> ⊢ 0 ≤ if a < ns then ↑(if b < ns then blend a b else ghost a) / ↑xs else (if b = a then 1 else 0) + if b = 0 then theta else 0 -/ positivity
  have dom (a) (ha : a < ns + 2) (B : Finset ℕ) (hB : ∀ b ∈ B, b < ns + 2) (n : a ∉ B) : P (xif a - ss a - ∑ b ∈ B, LL a b • ss b) := by
    have d : 1 ≤ LL a a := by
      by_cases c : a < ns
      --> c : a < ns
      · simpa [LL, c, le_div_iff₀ x0] using (F.blend a c).1
      --> c : ¬a < ns
      · simp [LL, c]; /-> ⊢ 0 ≤ if a = 0 then theta else 0 -/ positivity
    rw [xif, ← sum_sdiff (s₁ := insert a B) (insert_subset (mem_range.2 ha) fun b hb => mem_range.2 (hB b hb)), sum_insert n]
    --> ⊢ P (∑ x ∈ range (ns + 2) \ insert a B, LL a x • ss x + (LL a a • ss a + ∑ x ∈ B, LL a x • ss x) - ss a - ∑ b ∈ B, LL a b • ss b)
    exact h.of_eq (h.add (h.sum (s := range (ns + 2) \ insert a B) fun b _ => h.smul (L0 a b) (hs b)) (h.smul (sub_nonneg.2 d) (hs a))) (by module)
  have d1 (a) (ha : a < ns + 2) : P (xif a - ss a) := by simpa using dom a ha ∅
  have xP (a) (ha : a < ns + 2) : P (xif a) := h.mono (hs a) (d1 a ha)
  let av : (ℕ → ℝ) →ₗ[ℝ] ℝ := ((8 * np : ℕ) : ℝ)⁻¹ • ∑ w ∈ range (8 * np), LinearMap.proj w
  have ava (X) : av X = (∑ w ∈ range (8 * np), X w) / (8 * np : ℕ) := by simp [av, div_eq_inv_mul]
  have av0 {X} (hX : P X) : 0 ≤ av X := ava X ▸ div_nonneg (p1 X hX) N.le
  let gw := (theta ^ (2 - t))⁻¹ • ∏ a ∈ Ico ns (ns + (2 - t)), xif a
  have gP : P (η ^ j * gw) := h.mul (h.pow hη j) (h.smul (by positivity) (h.prod fun a ha => xP a (by rw [mem_Ico] at ha; /-> a : ℕ;  ha : ns ≤ a ∧ a < ns + (2 - t)  ⊢ a < ns + 2 -/ omega)))
  let C : Cub V := ⟨P, h, av ∘ₗ LinearMap.mulLeft ℝ (η ^ j * gw), (-1 : ℝ) ^ j • μ (2 - t), ns, G.site, xif, η, fun X hX => av0 (h.mul gP hX),
    fun a ha => ⟨xP a (by omega), h.of_eq (h.mul (d1 a (by omega)) (h.add (xP a (by omega)) (hs a))) (by linear_combination sq a)⟩, hη, fun b A hA => by
      --> b : ℕ;  A : Finset ℕ;  hA : ∀ a ∈ A, a < ns
      --> ⊢ (-1) ^ b * ((-1) ^ j • μ (2 - t)) (∏ a ∈ A, Z (G.site a)) ≤ (av ∘ₗ LinearMap.mulLeft ℝ (η ^ j * gw)) (η ^ b * ∏ a ∈ A, xif a)
      change (-1) ^ b * ((-1) ^ j * μ (2 - t) _) ≤ av (η ^ j * gw * _)
      --> ⊢ (-1) ^ b * ((-1) ^ j * (μ (2 - t)) (∏ a ∈ A, Z (G.site a))) ≤ av (η ^ j * gw * (η ^ b * ∏ a ∈ A, xif a))
      rw [← mul_assoc, ← pow_add]
      --> ⊢ (-1) ^ (b + j) * (μ (2 - t)) (∏ a ∈ A, Z (G.site a)) ≤ av (η ^ j * gw * (η ^ b * ∏ a ∈ A, xif a))
      rcases Nat.even_or_odd (b + j) with e | e; swap
      --> e : Odd (b + j)
      · rw [e.neg_one_pow]
        --> ⊢ -1 * (μ (2 - t)) (∏ a ∈ A, Z (G.site a)) ≤ av (η ^ j * gw * (η ^ b * ∏ a ∈ A, xif a))
        linarith [M.W.posp (2 - t) A G.site, av0 (h.mul gP (h.mul (h.pow hη b) (h.prod fun a ha => xP a (by have := hA a ha; /-> a : ℕ;  ha : a ∈ A;  this : a < ns  ⊢ a < ns + 2 -/ omega))))]
      --> e : Even (b + j)
      have hB (a) (ha : a ∈ A ∪ Ico ns (ns + (2 - t))) : a < ns + 2 := by have := hA a; simp at ha; /-> this : a ∈ A → a < ns;  ha : a ∈ A ∨ ns ≤ a ∧ a < ns + (2 - t) -/ grind
      have := av0 (h.cubature (n := ns + 2) hs sq L0 (M.W.mom_empty theta ns G.site) (fun a ha B hB => (M.W.step θ0.le ns G.site ha hB).trans
        (sum_le_sum fun i hi => mul_le_mul_of_nonneg_right (by
          --> a : ℕ;  ha : a < ns + 2;  B : Finset ℕ;  hB : ∀ j ∈ B, j < a;  i : ℕ;  hi : i ∈ B
          --> ⊢ (if i < ns then if a < ns then (μ 0) (Z (G.site a) * Z (G.site i)) else theta else 0) ≤ LL a i + LL i a
          have := hB i hi
          --> this : i < a
          split_ifs with c d
          --> c : i < ns;  d : a < ns  ⊢ (μ 0) (Z (G.site a) * Z (G.site i)) ≤ LL a i + LL i a
          · have k : ((corr a i : ℕ) : ℝ) * xs ≤ (blend a i + blend i a) * 16777216 := by exact_mod_cast ((F.blend a d).2 i c).resolve_left this.ne'
            simp only [LL, c, d, if_true, ← add_div, le_div_iff₀ x0]; /-> ⊢ (μ 0) (Z (G.site a) * Z (G.site i)) * ↑xs ≤ ↑(blend a i) + ↑(blend i a) -/ nlinarith [M.two a d i c]
          --> c : i < ns;  d : ¬a < ns  ⊢ theta ≤ LL a i + LL i a
          · by_cases z : i = 0
            --> z : i = 0
            · subst z; /-> hi : 0 ∈ B;  this : 0 < a;  c : 0 < ns  ⊢ theta ≤ LL a 0 + LL 0 a -/ simp [LL, c, d, ghost, this.ne]
            --> z : ¬i = 0
            · simp [LL, c, d, ghost, this.ne, z, theta]
          --> c : ¬i < ns  ⊢ 0 ≤ LL a i + LL i a
          · exact add_nonneg (L0 _ _) (L0 _ _)) (M.W.mom_pos θ0.le _ _ _))) _ hB xif fun a ha B sB => dom a (hB a ha) B fun b hb => hB b (sB hb))
      --> this : 0 ≤ av (∏ a ∈ A ∪ Ico ns (ns + (2 - t)), xif a - mom μ theta ns G.site (A ∪ Ico ns (ns + (2 - t))) • 1)
      rw [mom_union _ _ hA, map_sub, map_smul, show av 1 = 1 by rw [ava]; simpa using div_self N.ne', smul_eq_mul, mul_one, sub_nonneg,
        prod_union (disjoint_left.2 fun a ha => by simp [(hA a ha).not_ge]), ← le_inv_mul_iff₀ (by positivity), ← smul_eq_mul, ← map_smul] at this
      --> this : (μ (2 - t)) (∏ i ∈ A, Z (G.site i)) ≤ av ((theta ^ (2 - t))⁻¹ • ((∏ x ∈ A, xif x) * ∏ x ∈ Ico ns (ns + (2 - t)), xif x))
      have k : η ^ j * η ^ b = 1 := by ext w; simp only [η, Pi.mul_apply, Pi.pow_apply]; rw [← pow_add, add_comm, pow_right_comm, e.neg_one_pow]; /-> w : ℕ  ⊢ 1 ^ (w % 2) = 1 w -/ simp
      rw [e.neg_one_pow, one_mul, mul_mul_mul_comm, k, one_mul, mul_comm gw, mul_smul_comm]; /-> ⊢ (μ (2 - t)) (∏ a ∈ A, Z (G.site a)) ≤ av ((theta ^ (2 - t))⁻¹ • ((∏ a ∈ A, xif a) * ∏ a ∈ Ico ns (ns + (2 - t)), xif a)) -/ exact this⟩
  let R (w) := if w < 8 * np then row w else 0
  have near {w t s g} (hw : w < 8 * np) (ht : t < 2) (hs : s < 2 * nl) (hg : g < ng) :
      |shellL (R w) t s g - η w ^ s * Sh (fun a => XI (orbit (w / 8)) (w / 2 % 2 + w / 4 % 2) (rot g a)) t s -
        if w = 0 then (8 * np : ℕ) * (rounding * Numerics.size t s) else 0| ≤ rounding * Numerics.size t s := by
    refine le_trans (le_of_eq ?_) (approx_err F (v := w / 2 % 2 + w / 4 % 2) (F.orbit (w / 8) (by omega)).1 ht hs (by omega) hg)
    --> ⊢ … = |approx (orbit (w / 8)) t s (w / 2 % 2 + w / 4 % 2) g - Sh (fun a => XI (orbit (w / 8)) (w / 2 % 2 + w / 4 % 2) (rot g a)) t s|
    simp only [R, if_pos hw]
    --> ⊢ |shellL (row w) t s g - … - …| = …
    by_cases z : w = 0
    --> z : w = 0
    · simp [z, row, shellL, η]; congr 1; /-> ⊢ approx (orbit 0) t s 0 g + 8 * ↑np * (rounding * size t s) - Sh (fun a => XI (orbit 0) 0 (rot g a)) t s - 8 * ↑np * (rounding * size t s) = approx (orbit 0) t s 0 g - Sh (fun a => XI (orbit 0) 0 (rot g a)) t s -/ ring
    --> z : ¬w = 0
    have r : row w = 6 * (orbit (w / 8) + 1) + 2 * (w / 2 % 2 + w / 4 % 2) + w % 2 := if_neg z
    have k : (if row w * s % 2 = 0 then 1 else -1 : ℝ) = η w ^ s := by
      simp only [η]; rw [show w % 2 = row w % 2 by omega, ← neg_one_pow_eq_pow_mod_two, ← pow_mul, neg_one_pow_eq_ite]; /-> ⊢ (if row w * s % 2 = 0 then 1 else -1) = if Even (row w * s) then 1 else -1 -/ simp only [Nat.even_iff]
    rw [shellL, if_neg (by omega), if_neg (by omega), if_neg z, k, show row w / 6 - 1 = orbit (w / 8) by omega,
      show row w / 2 % 3 = w / 2 % 2 + w / 4 % 2 by omega, ← mul_sub]
    --> ⊢ |η w ^ s * (… - …) - 0| = |approx (orbit (w / 8)) t s (w / 2 % 2 + w / 4 % 2) g - Sh (fun a => XI (orbit (w / 8)) (w / 2 % 2 + w / 4 % 2) (rot g a)) t s|
    simp [η]
  have sub {t s} (ht : t < 2) (hs : s < 2 * nl) {X Y : ℕ → ℝ} (X' : ℕ → ℝ) (hY : P Y) (e : ∀ w < 8 * np, X w = thin (orbit (w / 8)) (keep t s) * X' w)
      (l : P fun w => X' w - C.η w ^ s * Y w) : P fun w => X w - C.η w ^ s * Y w := by
    let m (b) : ℕ → ℝ := if keep t s ≤ b then fun w => (-1) ^ (w / 2 ^ (b + 3) % 2) else 0
    have M : P (∏ b ∈ range nb, (1 + m b) - 1) := prod_induction _ (fun X => P (X - 1))
      (fun a b ha hb => h.of_eq (h.add (h.mul ha hb) (h.add ha hb)) (by ring)) (by simpa using h.zero) fun b hb => by
        --> b : ℕ;  hb : b ∈ range nb  ⊢ P (1 + m b - 1)
        simp only [add_sub_cancel_left, m]; split_ifs; /-> h✝ : keep t s ≤ b  ⊢ P fun w => (-1) ^ (w / 2 ^ (b + 3) % 2) -/ exacts [p2 _ (by simpa using hb), h.zero]
    have z := p3 (X - (∏ b ∈ range nb, (1 + m b)) * X') 0 fun w hw => by
      --> w : ℕ;  hw : w < 8 * np
      --> ⊢ |(X - (∏ b ∈ range nb, (1 + m b)) * X') w - if w = 0 then ↑(8 * np) * 0 else 0| ≤ 0
      rw [mul_zero, ite_self, sub_zero, abs_nonpos_iff, Pi.sub_apply, sub_eq_zero, e w hw, F.thin _ (by omega) t ht s hs,
        subcode, Nat.cast_prod, Pi.mul_apply, Finset.prod_apply]
      --> ⊢ (∏ i ∈ range nb, ↑(if keep t s ≤ i then 2 - 2 * bit (w / 8) i else 1)) * X' w = (∏ c ∈ range nb, (1 + m c) w) * X' w
      congr 1; refine prod_cong fun b _ => ?_
      --> b : ℕ;  x✝ : b < nb  ⊢ ↑(if keep t s ≤ b then 2 - 2 * bit (w / 8) b else 1) = (1 + m b) w
      rw [Numerics.bit, Nat.div_div_eq_div_mul, show 8 * 2 ^ b = 2 ^ (b + 3) by ring]
      --> ⊢ ↑(if keep t s ≤ b then 2 - 2 * (w / 2 ^ (b + 3) % 2) else 1) = (1 + m b) w
      by_cases c : keep t s ≤ b <;> rcases Nat.mod_two_eq_zero_or_one (w / 2 ^ (b + 3)) with k | k <;> norm_num [m, c, k]
    --> z : P (X - (∏ b ∈ range nb, (1 + m b)) * X')
    exact h.of_eq (h.add (h.add z l) (h.mul M (h.add l (h.mul (h.pow hη s) hY)))) (by
      --> ⊢ (fun w => X w - C.η w ^ s * Y w) = (X - (∏ b ∈ range nb, (1 + m b)) * X' + fun w => X' w - C.η w ^ s * Y w) + (∏ b ∈ range nb, (1 + m b) - 1) * ((fun w => X' w - C.η w ^ s * Y w) + η ^ s * Y)
      ext w; simp only [Pi.add_apply, Pi.sub_apply, Pi.mul_apply, Pi.pow_apply, Pi.one_apply, C]; /-> w : ℕ  ⊢ X w - η w ^ s * Y w = X w - (∏ b ∈ range nb, (1 + m b)) w * X' w + (X' w - η w ^ s * Y w) + ((∏ b ∈ range nb, (1 + m b)) w - 1) * (X' w - η w ^ s * Y w + η w ^ s * Y w) -/ ring)
  have ShP {t} (ht : t < 2) (s) (z : ℕ → ℕ) (hz : ∀ a < ns, z a < ns) : P fun w => Sh (fun a => C.ξ (z a) w) t s :=
    h.of_eq (h.sum fun c hc => h.smul (c := CW t s c) (by
      --> ht : t < 2;  s : ℕ;  z : ℕ → ℕ;  hz : ∀ a < ns, z a < ns;  c : ℕ;  hc : c ∈ range (ncl t)
      --> ⊢ 0 ≤ CW t s c
      have := (F.signs t ht c (mem_range.1 hc)).2
      --> this : 0 ≤ (-1) ^ cshell t c * cval t c ∧ (-1) ^ cshell t c * cval t c ≤ sunit t (cshell t c) * ↑(cw t c)
      unfold CW; split_ifs with k; exacts [k ▸ this.1.trans this.2, le_rfl]) (h.sum fun i hi => h.prod fun j hj =>
        xP _ ((hz _ (G.rs_lt ht (mem_range.1 hc) (mem_range.1 hi) j (mem_range.1 hj))).trans (by omega)))) (by ext; /-> ht : t < 2;  s : ℕ;  z : ℕ → ℕ;  hz : ∀ a < ns, z a < ns  ⊢ Sh (fun a => C.ξ (z a) x✝) t s = (∑ i ∈ range (ncl t), CW t s i • ∑ i_1 ∈ range (klen t i), ∏ i_2 ∈ range (klen t i), xif (z (rs t i i_1 i_2))) x✝ -/ simp [Sh, C])
  refine (G.tail_le C rfl rfl R (fun w => turn (w / 8)) (fun w => ?_)
    (fun s hs => sub two_pos hs (fun w => (∑ g ∈ range ng, shellL (R w) 0 s g) / ng)
      (h.of_eq (h.smul (inv_pos.2 g0).le (h.sum fun g hg => ShP two_pos s (rot g) fun a ha => (F.rot g (mem_range.1 hg) a ha).1)) (by ext; /-> s : ℕ;  hs : s < 2 * nl  ⊢ (∑ g ∈ range ng, Sh (fun a => C.ξ (rot g a) x✝) 0 s) / ↑ng = ((↑ng)⁻¹ • ∑ i ∈ range ng, fun w => Sh (fun a => C.ξ (rot i a) w) 0 s) x✝ -/ simp [div_eq_inv_mul]))
      (fun w hw => by simp only [R, if_pos hw, shell_eq, ← mul_sum, mul_div_assoc]) (p3 _ (rounding * Numerics.size 0 s) fun w hw => ?_))
    (fun s hs => sub one_lt_two hs (fun w => shellL (R w) 1 s (turn (w / 8))) (ShP one_lt_two s id fun _ => id)
      (fun w hw => by simp only [R, if_pos hw, shell_eq]) (p3 _ (rounding * Numerics.size 1 s) fun w hw => ?_)) (fun e he => p3 _ 0 fun w hw => ?_) t).trans (le_of_eq ?_)
  --> w : ℕ  ⊢ R w < rows
  · have := fun hw => (F.orbit (w / 8) hw).1
    --> this : w / 8 < np → orbit (w / 8) < no
    simp only [R, row, rows]; /-> ⊢ (if w < 8 * np then if w = 0 then 1 else 6 * (orbit (w / 8) + 1) + 2 * (w / 2 % 2 + w / 4 % 2) + w % 2 else 0) < 6 * (no + 1) -/ split_ifs <;> omega
  --> s : ℕ;  hs : s < 2 * nl;  w : ℕ;  hw : w < 8 * np
  --> ⊢ |(∑ g ∈ range ng, shellL (R w) 0 s g) / ↑ng - C.η w ^ s * ((∑ g ∈ range ng, Sh (fun a => C.ξ (rot g a) w) 0 s) / ↑ng) - if w = 0 then ↑(8 * np) * (rounding * size 0 s) else 0| ≤ rounding * size 0 s
  · have hg := (F.orbit (w / 8) (by omega)).2.1
    --> hg : turn (w / 8) < ng
    have K := F.comp _ hg
    --> K : ∀ j < ng, comp (turn (w / 8)) j < ng ∧ (∀ i < ng, comp (turn (w / 8)) j ≠ comp (turn (w / 8)) i ∨ j = i) ∧ (∀ k < dim, axis (comp (turn (w / 8)) j) k = axis j (axis (turn (w / 8)) k) ∧ mirror (comp (turn (w / 8)) j) k = (mirror (turn (w / 8)) k + mirror j (axis (turn (w / 8)) k)) % 2) ∧ ∀ a < ns, rot (comp (turn (w / 8)) j) a = rot (turn (w / 8)) (rot j a)
    have : ∑ g ∈ range ng, Sh (fun a => C.ξ (rot g a) w) 0 s = ∑ g ∈ range ng, Sh (fun a => XI (orbit (w / 8)) (w / 2 % 2 + w / 4 % 2) (rot g a)) 0 s := by
      conv_rhs => rw [← sum_perm (fun g hg => (K g hg).1) fun i hi j hj h => ((K i hi).2.1 j hj).resolve_left (not_not.2 h)]
      --> ⊢ … = ∑ j ∈ range ng, Sh (fun a => XI (orbit (w / 8)) (w / 2 % 2 + w / 4 % 2) (rot (comp (turn (w / 8)) j) a)) 0 s
      exact sum_cong fun g hg => Sh_congr G (fun a ha => by rw [(K g hg).2.2.2 a ha]; exact xif_eq F hw (F.rot g hg a ha).1) two_pos s
    have b := (abs_sum_le_sum_abs _ _).trans (sum_mono fun g hg => near hw two_pos hs hg)
    --> b : |∑ i ∈ range ng, (shellL (R w) 0 s i - η w ^ s * Sh (fun a => XI (orbit (w / 8)) (w / 2 % 2 + w / 4 % 2) (rot i a)) 0 s - if w = 0 then ↑(8 * np) * (rounding * size 0 s) else 0)| ≤ ∑ i ∈ range ng, rounding * size 0 s
    simp only [sum_sub_distrib, ← mul_sum _ _ (η w ^ s), sum_const, card_range, nsmul_eq_mul] at b
    --> b : |∑ x ∈ range ng, shellL (R w) 0 s x - η w ^ s * ∑ i ∈ range ng, … - ↑ng * …| ≤ ↑ng * (rounding * size 0 s)
    rw [this]; refine le_of_mul_le_mul_left (le_trans (le_of_eq ?_) b) g0
    --> ⊢ ↑ng * |… - C.η w ^ s * ((∑ g ∈ range ng, Sh (fun a => XI (orbit (w / 8)) (w / 2 % 2 + w / 4 % 2) (rot g a)) 0 s) / ↑ng) - …| = |∑ x ∈ range ng, shellL (R w) 0 s x - η w ^ s * ∑ i ∈ range ng, Sh (fun a => XI (orbit (w / 8)) (w / 2 % 2 + w / 4 % 2) (rot i a)) 0 s - ↑ng * if w = 0 then ↑(8 * np) * (rounding * size 0 s) else 0|
    nth_rewrite 1 [← abs_of_pos g0]; rw [← abs_mul]; congr 1; simp only [C]; /-> ⊢ ↑ng * (… - η w ^ s * … - …) = … -/ field_simp
  --> s : ℕ;  hs : s < 2 * nl;  w : ℕ;  hw : w < 8 * np
  --> ⊢ |shellL (R w) 1 s (turn (w / 8)) - C.η w ^ s * Sh (fun a => C.ξ a w) 1 s - if w = 0 then ↑(8 * np) * (rounding * size 1 s) else 0| ≤ rounding * size 1 s
  · rw [Sh_congr G (z := fun a => C.ξ a w) (fun a ha => xif_eq F hw ha) one_lt_two]
    --> ⊢ |shellL (R w) 1 s (turn (w / 8)) - C.η w ^ s * Sh (fun a => XI (orbit (w / 8)) (w / 2 % 2 + w / 4 % 2) (rot (turn (w / 8)) a)) 1 s - …| ≤ rounding * size 1 s
    exact near hw one_lt_two hs (F.orbit (w / 8) (by omega)).2.1
  --> e : ℕ;  he : e < ne;  w : ℕ;  hw : w < 8 * np
  --> ⊢ |front (R w) (turn (w / 8)) e - (-1) ^ cshell 0 (ecls e) * et e * (C.η w ^ cshell 0 (ecls e) * ∏ j ∈ range (elen e), C.ξ (esite e j) w) - if w = 0 then ↑(8 * np) * 0 else 0| ≤ 0
  · have x (o v a) : xireal o v a = XI o v a := by rw [xireal, ← neg_one_pow_eq_pow_mod_two]; /-> ⊢ (-1) ^ xi o v a * ↑(xi o v a / 2) / ↑xs = XI o v a -/ rfl
    rw [mul_zero, ite_self, sub_zero, abs_nonpos_iff, sub_eq_zero, front]; congr 1
    --> ⊢ (if R w = 0 then 1 else if R w = 1 then ∏ j ∈ range (elen e), xireal (orbit 0) 0 (rot (turn (w / 8)) (esite e j)) else ((-1) ^ (R w % 2)) ^ cshell 0 (ecls e) * ∏ j ∈ range (elen e), xireal (R w / 6 - 1) (R w / 2 % 3) (rot (turn (w / 8)) (esite e j))) = C.η w ^ cshell 0 (ecls e) * …
    simp only [R, if_pos hw, x, C]
    --> ⊢ (if row w = 0 then 1 else if row w = 1 then ∏ x ∈ range (elen e), XI (orbit 0) 0 (rot (turn (w / 8)) (esite e x)) else ((-1) ^ (row w % 2)) ^ cshell 0 (ecls e) * ∏ x ∈ range (elen e), XI (row w / 6 - 1) (row w / 2 % 3) (rot (turn (w / 8)) (esite e x))) = η w ^ cshell 0 (ecls e) * ∏ x ∈ range (elen e), xif (esite e x) w
    rw [prod_cong (f := fun j => xif (esite e j) w) fun j hj => xif_eq F hw ((F.entries e he).2.2.2.1 j hj)]
    --> ⊢ … = η w ^ cshell 0 (ecls e) * ∏ i ∈ range (elen e), XI (orbit (w / 8)) (w / 2 % 2 + w / 4 % 2) (rot (turn (w / 8)) (esite e i))
    by_cases z : w = 0
    --> z : w = 0
    · simp [z, row, η]
    --> z : ¬w = 0
    have r : row w = 6 * (orbit (w / 8) + 1) + 2 * (w / 2 % 2 + w / 4 % 2) + w % 2 := if_neg z
    rw [if_neg (by omega), if_neg (by omega), show row w / 6 - 1 = orbit (w / 8) by omega,
      show row w / 2 % 3 = w / 2 % 2 + w / 4 % 2 by omega, show row w % 2 = w % 2 by omega]
  --> ⊢ (C.E fun w => Numerics.tail t (R w) (turn (w / 8))) = dropped t j
  rw [dropped, if_neg hj]; refine (ava _).trans ?_
  --> ⊢ (∑ w ∈ range (8 * np), (LinearMap.mulLeft ℝ (η ^ j * gw)) (fun w => …) w) / ↑(8 * np) = (∑ w ∈ range (8 * np), (((-1) ^ (w % 2)) ^ j * ∏ i ∈ range (2 - t), ((-1) ^ (w / 2 ^ (i + 1) % 2) + theta) / theta) * Numerics.tail t (row w) (turn (w / 8))) / ↑(8 * np)
  congr 1; refine sum_cong fun w hw => ?_
  --> w : ℕ;  hw : w < 8 * np
  --> ⊢ (LinearMap.mulLeft ℝ (η ^ j * gw)) (fun w => Numerics.tail t (R w) (turn (w / 8))) w = (((-1) ^ (w % 2)) ^ j * ∏ i ∈ range (2 - t), ((-1) ^ (w / 2 ^ (i + 1) % 2) + theta) / theta) * Numerics.tail t (row w) (turn (w / 8))
  simp only [LinearMap.mulLeft_apply, Pi.mul_apply, R, if_pos hw]; congr 2
  --> ⊢ gw w = ∏ i ∈ range (2 - t), ((-1) ^ (w / 2 ^ (i + 1) % 2) + theta) / theta
  simp only [gw, Pi.smul_apply, Finset.prod_apply, smul_eq_mul, prod_Ico_eq_prod_range, Nat.add_sub_cancel_left, prod_div_distrib, prod_const, card_range]
  --> ⊢ (theta ^ (2 - t))⁻¹ * ∏ c ∈ range (2 - t), xif (ns + c) w = (∏ x ∈ range (2 - t), ((-1) ^ (w / 2 ^ (x + 1) % 2) + theta)) / theta ^ (2 - t)
  rw [div_eq_inv_mul]; congr 1; refine prod_cong fun i hi => ?_
  --> i : ℕ;  hi : i < 2 - t  ⊢ xif (ns + i) w = (-1) ^ (w / 2 ^ (i + 1) % 2) + theta
  have z : sbit (w / 8) 0 = 0 := by rw [sbit, sum_eq_zero fun b hb => by simp [F.code.2.2.2.1 b (mem_range.1 hb)]]; rfl
  simp [xif, LL, add_mul, sum_add_distrib, show i < 2 by omega]
  --> ⊢ ss (ns + i) w + theta * ss 0 w = (-1) ^ (w / 2 ^ (i + 1) % 2) + theta
  simp [ss, F.basic.1, z, show i < 2 by omega]
lemma Geo.family (G : Geo V) {ν : Fn V →ₗ[ℝ] ℝ} (hm : G.Λ.InvL ν) (hb : Bdd ν cap) {t j : ℕ} (ht : t < 2) (hj : j < 3)
    (hw : ∀ k ≤ 14, ∀ w0 w1 w2 (x : ℝ), x * ν (G.mon k (unpack w0 w1 w2)) ≤ if j = 2 then |x| * (min 1 k : ℕ) else
      max ((-1) ^ j * x) 0 * ((haf k (k + (2 - t)) w0 w1 w2 : ℝ) / 4294967296)) (hl : ν (G.Tail t) ≤ dropped t j) : ν (G.Res t) ≤ Numerics.residual t j := by
  have := G.collect (m := fun τ => if τ = t then ν else 0) (fun τ => by split_ifs; /-> τ : ℕ;  h✝ : τ = t  ⊢ G.Λ.InvL ν -/ exacts [hm, fun _ _ _ _ => rfl])
    (fun τ => by split_ifs; exacts [hb, fun _ => by simpa using hb.nonneg]) ht hj fun τ k hk w0 w1 w2 x => by
      --> τ k : ℕ;  hk : k ≤ 14;  w0 w1 w2 : ℕ;  x : ℝ
      --> ⊢ x * (if τ = t then ν else 0) (G.mon k (unpack w0 w1 w2)) ≤ if τ = t then if j = 2 then |x| * ↑(min 1 k) else max ((-1) ^ j * x) 0 * (↑(haf k (k + (2 - τ)) w0 w1 w2) / 4294967296) else 0
      by_cases c : τ = t
      --> c : τ = t
      · rw [if_pos c, if_pos c, c]; /-> ⊢ x * ν (G.mon k (unpack w0 w1 w2)) ≤ if j = 2 then |x| * ↑(min 1 k) else max ((-1) ^ j * x) 0 * (↑(haf k (k + (2 - t)) w0 w1 w2) / 4294967296) -/ exact hw k hk _ _ _ x
      --> c : ¬τ = t
      · simp [c]
  --> this : (if 0 = t then ν else 0) (G.Res 0 - c0 • G.Tail 0) + (if 1 = t then ν else 0) (G.Res 1 - c0 • G.Tail 1) ≤ scale t j * collected
  have b := mul_le_mul_of_nonneg_left hl c0_pos.le
  --> b : c0 * ν (G.Tail t) ≤ c0 * dropped t j
  rw [Numerics.residual]; /-> ⊢ ν (G.Res t) ≤ scale t j * collected + c0 * dropped t j -/ interval_cases t <;> simp at this <;> linarith
lemma Geo.small (G : Geo V) {t : ℕ} (ht : t < 2) : G.Λ.Small (G.Res t) (Numerics.residual t 2) := fun ν a b c =>
  G.family a (fun A => (b A).trans G.F.basic.2.2.1) ht (by norm_num) (fun k _ w0 w1 w2 x => by
    --> ⊢ x * ν (G.mon k (unpack w0 w1 w2)) ≤ if 2 = 2 then |x| * ↑(min 1 k) else max ((-1) ^ 2 * x) 0 * (↑(haf k (k + (2 - t)) w0 w1 w2) / 4294967296)
    rcases k with _ | k
    --> x✝ : 0 ≤ 14
    --> ⊢ x * ν (G.mon 0 (unpack w0 w1 w2)) ≤ if 2 = 2 then |x| * ↑(min 1 0) else max ((-1) ^ 2 * x) 0 * (↑(haf 0 (0 + (2 - t)) w0 w1 w2) / 4294967296)
    · simp [Geo.mon, c]
    --> x✝ : k + 1 ≤ 14
    --> ⊢ x * ν (G.mon (k + 1) (unpack w0 w1 w2)) ≤ if 2 = 2 then |x| * ↑(min 1 (k + 1)) else max ((-1) ^ 2 * x) 0 * (↑(haf (k + 1) (k + 1 + (2 - t)) w0 w1 w2) / 4294967296)
    have := b.le' (G.nrm_mon (k + 1) (unpack w0 w1 w2)).le
    --> this : |ν (G.mon (k + 1) (unpack w0 w1 w2))| ≤ 1 * 1
    exact (le_abs_self _).trans (by simpa using mul_le_mul_of_nonneg_left this (abs_nonneg x))) (G.tail_plain b t)
lemma Geo.Mom.weighted {G : Geo V} {μ} (M : G.Mom μ) {t j : ℕ} (ht : t < 2) (hj : j < 2) (a : G.Λ.InvL (μ (2 - t))) (b : Bdd (μ (2 - t)) cap) :
    (-1) ^ j * μ (2 - t) (G.Res t) ≤ Numerics.residual t j :=
  G.family (ν := (-1 : ℝ) ^ j • μ (2 - t)) (fun x g hg F => by simp [a x g hg]) (fun A => by simpa using b A) ht (by omega) (fun k hk w0 w1 w2 x => by
    --> ⊢ x * ((-1) ^ j • μ (2 - t)) (G.mon k (unpack w0 w1 w2)) ≤ if j = 2 then |x| * ↑(min 1 k) else max ((-1) ^ j * x) 0 * (↑(haf k (k + (2 - t)) w0 w1 w2) / 4294967296)
    rw [if_neg hj.ne, LinearMap.smul_apply, smul_eq_mul, mul_left_comm, ← mul_assoc]
    --> ⊢ (-1) ^ j * x * (μ (2 - t)) (G.mon k (unpack w0 w1 w2)) ≤ …
    exact mul_le_mul (le_max_left _ _) ((le_div_iff₀ (by norm_num)).2 (M.haf_le hk (Nat.sub_le _ _) _ _ _)) (M.W.posp _ _ _) (le_max_right _ _)) (M.tail t hj.ne)
end TF
end
/-! From eigenvectors to the definitions of the problem. -/
noncomputable section
namespace TF
open Finset
open scoped Matrix in
theorem spectrum {V : Type} [Fintype V] [DecidableEq V] (A : Matrix (V → Bool) (V → Bool) ℝ) (H : Fn V →ₗ[ℝ] Fn V) (hA : ∀ v, A *ᵥ v = H v)
    (hH : ∀ a b, Ex (H a * b) = Ex (a * H b)) {E g : ℝ} {ψ : Fn V} (one : Ex (ψ * ψ) = 1) (eig : H ψ = E • ψ) (g0 : 0 < g)
    (gap : ∀ v, Ex (ψ * v) = 0 → (E + g) * Ex (v * v) ≤ Ex (v * H v)) :
    GapAtLeast A g ∧ ∀ φ u, Ex (φ * φ) = 1 → Ex (ψ * φ) = 0 → GapAtLeast A u → E + u ≤ Ex (φ * H φ) := by
  obtain ⟨n, n0, hn⟩ : ∃ n : ℝ, 0 < n ∧ n * n = Fintype.card (V → Bool) := ⟨_, Real.sqrt_pos.2 card_conf_pos, Real.mul_self_sqrt card_conf_pos.le⟩
  have dot (a b : Fn V) : (n⁻¹ • a) ⬝ᵥ (n⁻¹ • b) = Ex (a * b) := by
    rw [smul_dotProduct, dotProduct_smul, Ex_apply, ← hn]; simp only [dotProduct, Pi.mul_apply, smul_eq_mul]; /-> ⊢ n⁻¹ * (n⁻¹ * ∑ i, a i * b i) = (∑ i, a i * b i) / (n * n) -/ ring
  have st (a : Fn V) : IsState (n⁻¹ • a) ↔ Ex (a * a) = 1 := by rw [← dot]; /-> ⊢ IsState (n⁻¹ • a) ↔ n⁻¹ • a ⬝ᵥ n⁻¹ • a = 1 -/ simp only [IsState, dotProduct, sq]
  have mn (a : Fn V) : mean A (n⁻¹ • a) = Ex (a * H a) := by rw [mean, hA, map_smul, dot]
  have sur (a : Fn V) : ∃ b : Fn V, a = n⁻¹ • b := ⟨n • a, (inv_smul_smul₀ n0.ne' a).symm⟩
  have low (a : Fn V) (ha : Ex (a * a) = 1) : E + g * Ex ((a - Ex (ψ * a) • ψ) * (a - Ex (ψ * a) • ψ)) ≤ Ex (a * H a) := by
    have := gap (a - Ex (ψ * a) • ψ) (by simp [mul_sub, one])
    --> this : (E + g) * Ex ((a - Ex (ψ * a) • ψ) * (a - Ex (ψ * a) • ψ)) ≤ Ex ((a - Ex (ψ * a) • ψ) * H (a - Ex (ψ * a) • ψ))
    simp only [map_sub, map_smul, eig, mul_sub, sub_mul, smul_mul_assoc, mul_smul_comm, ← hH ψ, mul_comm a ψ, one, ha, smul_eq_mul] at this ⊢
    --> this : (E + g) * 1 - (E + g) * (Ex (ψ * a) * Ex (ψ * a)) - ((E + g) * (Ex (ψ * a) * Ex (ψ * a)) - (E + g) * (Ex (ψ * a) * (Ex (ψ * a) * 1))) ≤ Ex (a * H a) - Ex (ψ * a) * (E * Ex (ψ * a)) - (Ex (ψ * a) * (E * Ex (ψ * a)) - Ex (ψ * a) * (E * (Ex (ψ * a) * 1)))
    --> ⊢ E + (g * 1 - g * (Ex (ψ * a) * Ex (ψ * a)) - (g * (Ex (ψ * a) * Ex (ψ * a)) - g * (Ex (ψ * a) * (Ex (ψ * a) * 1)))) ≤ Ex (a * H a)
    linarith
  have gs : IsGroundState A (n⁻¹ • ψ) := ⟨(st ψ).2 one, fun a ha => by
    --> a : (V → Bool) → ℝ;  ha : IsState a  ⊢ mean A (n⁻¹ • ψ) ≤ mean A a
    obtain ⟨a, rfl⟩ := sur a
    --> a : Fn V;  ha : IsState (n⁻¹ • a)  ⊢ mean A (n⁻¹ • ψ) ≤ mean A (n⁻¹ • a)
    rw [mn, mn, eig, mul_smul_comm, map_smul, one, smul_eq_mul, mul_one]
    --> ⊢ E ≤ Ex (a * H a)
    exact (le_add_of_nonneg_right (mul_nonneg g0.le (Ex_nonneg fun σ => mul_self_nonneg _))).trans (low a ((st a).1 ha))⟩
  have e0 : mean A (n⁻¹ • ψ) = E := by simp [mn, eig, one]
  refine ⟨fun a b ha hb o => ?_, fun φ u a b c => by simpa only [e0, mn φ] using c _ _ gs ((st φ).2 a) ((dot _ _).trans b)⟩
  --> a b : (V → Bool) → ℝ;  ha : IsGroundState A a;  hb : IsState b;  o : a ⬝ᵥ b = 0
  --> ⊢ mean A a + g ≤ mean A b
  obtain ⟨a, rfl⟩ := sur a; obtain ⟨b, rfl⟩ := sur b
  --> a : Fn V;  ha : IsGroundState A (n⁻¹ • a);  b : Fn V;  hb : IsState (n⁻¹ • b)
  --> o : n⁻¹ • a ⬝ᵥ n⁻¹ • b = 0  ⊢ mean A (n⁻¹ • a) + g ≤ mean A (n⁻¹ • b)
  have le := ha.2 _ gs.1
  --> le : mean A (n⁻¹ • a) ≤ mean A (n⁻¹ • ψ)
  have ha := (st a).1 ha.1
  --> ha : Ex (a * a) = 1
  rw [e0, mn] at le; rw [dot] at o; rw [mn, mn]
  --> o : Ex (a * b) = 0;  le : Ex (a * H a) ≤ E  ⊢ Ex (a * H a) + g ≤ Ex (b * H b)
  have e : a = Ex (ψ * a) • ψ := by
    by_contra c; /-> c : ¬a = Ex (ψ * a) • ψ  ⊢ False -/ linarith [low a ha, mul_pos g0 (Ex_sq_pos (sub_ne_zero.2 c))]
  have := gap b (by
    --> ⊢ Ex (ψ * b) = 0
    rw [e, smul_mul_assoc, map_smul, smul_eq_mul] at o ha
    --> o : Ex (ψ * a) * Ex (ψ * b) = 0;  ha : Ex (ψ * a) * Ex (ψ * Ex (ψ * a) • ψ) = 1
    exact (mul_eq_zero.1 o).resolve_left (left_ne_zero_of_mul_eq_one ha))
  --> this : (E + g) * Ex (b * b) ≤ Ex (b * H b)
  rw [(st b).1 hb] at this; /-> this : (E + g) * 1 ≤ Ex (b * H b) -/ linarith
open scoped Matrix in
lemma hamiltonian_eq (L : ℕ) [NeZero L] (v : Fn (Site L)) : hamiltonian L *ᵥ v = Hm (fun (x : Site L) (k : Fin dimension) => x + Pi.single k 1) field v := by
  have z (x) (v : Fn (Site L)) : pauliZ x *ᵥ v = Z x * v := by ext σ; rw [pauliZ, Matrix.mulVec_diagonal]; /-> σ : Site L → Bool  ⊢ (if σ x = true then 1 else -1) * v σ = (Z x * v) σ -/ rfl
  have f (x) : pauliX x *ᵥ v = fl x v := by ext σ; /-> σ : Site L → Bool  ⊢ (pauliX x *ᵥ v) σ = (fl x) v σ -/ simp [pauliX, Matrix.mulVec, dotProduct, fl_apply, flipAt]
  rw [Hm_apply]
  --> ⊢ hamiltonian L *ᵥ v = -((Pot fun x k => x + Pi.single k 1) * v) - field • ∑ x, (fl x) v
  simp only [hamiltonian, Matrix.neg_mulVec, Matrix.sum_mulVec, Matrix.add_mulVec, Matrix.smul_mulVec, ← Matrix.mulVec_mulVec, z, f,
    sum_add_distrib, Pot, sum_mul, mul_assoc, smul_sum]
  --> ⊢ -(∑ x, ∑ x_1, Z x * (Z (x + Pi.single x_1 1) * v) + ∑ x, field • (fl x) v) = -∑ x, ∑ x_1, Z x * (Z (x + Pi.single x_1 1) * v) - ∑ x, field • (fl x) v
  abel
end TF
end
/-! The periodic lattice, and the claim. -/
noncomputable section
namespace TF
open Finset Numerics
theorem Geo.result {V : Type} [Fintype V] [DecidableEq V] [AddCommGroup V] (G : Geo V) :
    ∃ (E : ℝ) (ψ φ : Fn V), Ex (ψ * ψ) = 1 ∧ Hm G.Λ.nb hx ψ = E • ψ ∧
      (∃ g, 0 < g ∧ lower ≤ g ∧ ∀ v, Ex (ψ * v) = 0 → (E + g) * Ex (v * v) ≤ Ex (v * Hm G.Λ.nb hx v)) ∧
      Ex (φ * φ) = 1 ∧ Ex (ψ * φ) = 0 ∧ (twosided ≠ 0 → Ex (φ * Hm G.Λ.nb hx φ) < E + upper) := by
  obtain ⟨h0, r1, r2, -⟩ := G.F.fin1
  --> h0 : 0 < hx;  r1 : rho < 1;  r2 : Real.exp (vnorm + eps) - 1 ≤ rho
  obtain ⟨a1, a2, a3, a4, a5⟩ := G.F.fin2
  --> a1 : anorm < 1;  a2 : anorm + epsf < 1;  a3 : wobble < omega;  a4 : omega + wobble < 3 * (1 - rho)
  --> a5 : 2 * (1 + rho) * (bnorm + epsf) ≤ (1 - rho) * (zeta * cap)
  obtain ⟨b1, b2, b3⟩ := G.F.fin3
  --> b1 : lower ≤ below;  b2 : lower ≤ 2 * hx * (2 * (1 - rho))
  --> b3 : twosided = 0 ∨ 1 < 3 * (1 - rho) ∧ above < upper
  obtain ⟨E, ψ, r, d, s, d1, d2, d3, d4⟩ := G.Λ.exists_gs h0 r1 (G.nrm_FF 0) r2 (by
    --> ⊢ G.Λ.Small (fexp (D (G.Λ.Sym (G.FF 0))) + hx⁻¹ • G.Λ.Vloc) ((1 - rho) * eps)
    rw [eps, mul_div_cancel₀ _ (sub_pos.2 r1).ne']; /-> ⊢ G.Λ.Small (fexp (D (G.Λ.Sym (G.FF 0))) + hx⁻¹ • G.Λ.Vloc) (Numerics.residual 0 2) -/ exact G.small two_pos)
  --> E : ℝ;  ψ r d : Fn V;  s : G.Λ.GS hx rho E ψ r;  d1 : nrm d ≤ eps;  d2 : (fl 0) d = -d
  --> d3 : fexp (D (G.Λ.Sym (G.FF 0))) = r * fexp d
  --> d4 : nrm (r - fexp (D (G.Λ.Sym (G.FF 0)))) ≤ (1 + rho) * eps
  obtain ⟨δ, φ, t⟩ := s.excited
  --> δ : ℝ;  φ : Fn V;  t : G.Λ.ES hx E δ ψ φ
  have key (top : δ < 3 * (1 - rho)) : below ≤ 2 * hx * δ ∧ 2 * hx * δ ≤ above := by
    obtain ⟨μ, W, inv, m1, m2, dl, z0, mF, est⟩ := Lat.perturb s t top d1 d2 d3 d4 G.FF_odd G.FF_near (bn := bnorm) (G.nrm_FF 1)
      (G.small one_lt_two) a1 a2 a3 a4 rfl rfl rfl a5
    --> μ : ℕ → Fn V →ₗ[ℝ] ℝ;  W : WickSys μ;  inv : ∀ (j : ℕ), G.Λ.InvL (μ j);  m1 : Bdd (μ 1) 1
    --> m2 : Bdd (μ 2) cap;  dl : μ 0 = ip (ψ * ψ);  z0 : 0 < (1 + anorm + epsf) / (omega - wobble)
    --> mF : (μ 1) (Z 0) = 1
    --> est : |(δ - omega) * (μ 1) (G.FF 1) - (μ 1) (fexp (D (G.Λ.Sym (G.FF 0))) * D (G.Λ.Sym (G.FF 1)) - omega • G.FF 1) + (1 + anorm + epsf) / (omega - wobble) * (μ 2) (fexp (D (G.Λ.Sym (G.FF 0))) + hx⁻¹ • G.Λ.Vloc) / 2| ≤ (1 + rho) * ((Real.exp eps - 1) * eps) * (bnorm + (1 + anorm + epsf) / (omega - wobble) * cap / 2) + (1 + rho) * eps * epsf
    have M : G.Mom μ := ⟨W, fun a ha b hb => G.two_point W (inv 0) (fun b hb => by
      --> a : ℕ;  ha : a < ns;  b✝ : ℕ;  hb✝ : b✝ < ns;  b : V;  hb : b ≠ 0
      --> ⊢ (μ 0) ((1 + D (G.Λ.Sym (G.FF 0))) * (Z 0 * Z b)) ≤ eps
      have a := mean_field h0 s.pos s.eig t.even hb (w := D (G.Λ.Sym (G.FF 0)) + -d) (by
        --> ⊢ (fl 0) ψ = fexp (D (G.Λ.Sym (G.FF 0)) + -d) * ψ
        rw [s.fl, fexp_add, d3, mul_assoc r, ← fexp_add]; /-> ⊢ r * ψ = r * fexp (d + -d) * ψ -/ simp)
      --> ha : a✝ < ns;  a : Ex (ψ * ψ * ((1 + (D (G.Λ.Sym (G.FF 0)) + -d)) * (Z 0 * Z b))) ≤ 0
      have n : nrm (d * (Z 0 * Z b)) ≤ eps * 1 := nrm_mul d1 (by rw [← ZS_single, ← ZS_single, ZS_mul, nrm_ZS])
      have c := Ex_nonneg (F := ψ * ψ * (eps • 1 - d * (Z 0 * Z b))) fun σ =>
        mul_nonneg (mul_self_nonneg _) (sub_nonneg.2 (abs_le.1 ((abs_le_nrm _ σ).trans n)).2)
      --> c : 0 ≤ Ex (ψ * ψ * (eps • 1 - d * (Z 0 * Z b)))
      rw [← add_assoc, add_mul _ (-d), mul_add (ψ * ψ), map_add, neg_mul, mul_neg, map_neg] at a
      --> a : Ex (ψ * ψ * ((1 + D (G.Λ.Sym (G.FF 0))) * (Z 0 * Z b))) + -Ex (ψ * ψ * (d * (Z 0 * Z b))) ≤ 0
      rw [mul_sub, map_sub, mul_smul_comm, map_smul, mul_one, s.one, smul_eq_mul] at c
      --> c : 0 ≤ eps * 1 - Ex (ψ * ψ * (d * (Z 0 * Z b)))
      rw [dl, ip_apply]; linarith) ha hb⟩
    have u (j) (hj : j < 2) := M.weighted two_pos hj (inv 2) m2
    --> u : ∀ j < 2, (-1) ^ j * (μ (2 - 0)) (G.Res 0) ≤ Numerics.residual 0 j
    have f (j) (hj : j < 2) := M.weighted one_lt_two hj (inv 1) fun A => (m1 A).trans G.F.basic.2.2.1
    --> f : ∀ j < 2, (-1) ^ j * (μ (2 - 1)) (G.Res 1) ≤ Numerics.residual 1 j
    change |(δ - Numerics.omega) * μ 1 (G.FF 1) - μ 1 (G.Res 1) + zeta * μ 2 (G.Res 0) / 2| ≤ second at est
    have o0 := G.F.overlap.1
    --> o0 : 0 < overlap
    have ov : overlap ≤ μ 1 (G.FF 1) := by
      obtain ⟨a, b, c, e, -⟩ := G.F.odd
      --> a : 0 < ncl 1;  b : klen 1 0 = 1;  c : csite 1 0 0 = 0;  e : cval 1 0 = 1
      rw [Geo.FF, ← Nat.sub_add_cancel a, sum_range_succ', show cval 1 0 • G.Cl 1 0 = Z 0 by simp [Geo.Cl, Geo.mon, b, c, e, G.zero],
        map_add, mF, overlap, sub_eq_neg_add, ← sum_neg_distrib, map_sum]
      --> ⊢ ∑ x ∈ range (ncl 1 - 1), -(|cval 1 (x + 1)| * (↑(haf (klen 1 (x + 1)) (klen 1 (x + 1) + 1) (cword (x + 1) 0) (cword (x + 1) 1) 0) / 4294967296)) + 1 ≤ ∑ x ∈ range (ncl 1 - Nat.succ 0), (μ 1) (cval 1 (x + 1) • G.Cl 1 (x + 1)) + 1
      refine add_le_add (sum_mono fun c hc => ?_) le_rfl
      --> c : ℕ;  hc : c < ncl 1 - 1
      --> ⊢ -(|cval 1 (c + 1)| * (↑(haf (klen 1 (c + 1)) (klen 1 (c + 1) + 1) (cword (c + 1) 0) (cword (c + 1) 1) 0) / 4294967296)) ≤ (μ 1) (cval 1 (c + 1) • G.Cl 1 (c + 1))
      have hc : c + 1 < ncl 1 := by omega
      rw [map_smul, Geo.Cl, G.mon_congr (G.F.overlap.2 _ hc), smul_eq_mul]
      --> ⊢ … ≤ cval 1 (c + 1) * (μ 1) (G.mon (klen 1 (c + 1)) (unpack (cword (c + 1) 0) (cword (c + 1) 1) 0))
      refine neg_le_of_abs_le ?_
      --> ⊢ |…| ≤ |cval 1 (c + 1)| * (↑(haf (klen 1 (c + 1)) (klen 1 (c + 1) + 1) (cword (c + 1) 0) (cword (c + 1) 1) 0) / 4294967296)
      rw [abs_mul]; refine mul_le_mul_of_nonneg_left ((abs_of_nonneg (W.posp _ _ _)).trans_le ?_) (abs_nonneg _)
      --> ⊢ (μ 1) (∏ i ∈ range (klen 1 (c + 1)), Z (G.site (unpack (cword (c + 1) 0) (cword (c + 1) 1) 0 i))) ≤ … / 4294967296
      exact (le_div_iff₀ (by norm_num)).2 (M.haf_le ((G.F.clusters 1 one_lt_two _ hc).1.trans (by norm_num)) one_le_two _ _ _)
    have k (x y : ℝ) (h : x * μ 1 (G.FF 1) ≤ y) : x ≤ max 0 y / overlap := by
      rw [le_div_iff₀ (by linarith)]
      --> ⊢ x * overlap ≤ max 0 y
      rcases le_total x 0 with c | c
      --> c : x ≤ 0
      exacts [le_max_of_le_left (by nlinarith), le_max_of_le_right (by nlinarith)]
    have u0 := mul_le_mul_of_nonneg_left (u 0 two_pos) (show 0 ≤ zeta from z0.le)
    --> u0 : zeta * ((-1) ^ 0 * (μ (2 - 0)) (G.Res 0)) ≤ zeta * Numerics.residual 0 0
    have u1 := mul_le_mul_of_nonneg_left (u 1 one_lt_two) (show 0 ≤ zeta from z0.le)
    --> u1 : zeta * ((-1) ^ 1 * (μ (2 - 0)) (G.Res 0)) ≤ zeta * Numerics.residual 0 1
    have f0 := f 0 two_pos
    --> f0 : (-1) ^ 0 * (μ (2 - 1)) (G.Res 1) ≤ Numerics.residual 1 0
    have f1 := f 1 one_lt_two
    --> f1 : (-1) ^ 1 * (μ (2 - 1)) (G.Res 1) ≤ Numerics.residual 1 1
    rw [abs_le] at est
    --> est : -second ≤ … ∧ (δ - omega) * (μ 1) (G.FF 1) - (μ 1) (G.Res 1) + zeta * (μ 2) (G.Res 0) / 2 ≤ second
    simp only [Nat.reduceSub, pow_zero, pow_one] at u0 u1 f0 f1
    --> u0 : zeta * (1 * (μ 2) (G.Res 0)) ≤ zeta * Numerics.residual 0 0
    --> u1 : zeta * (-1 * (μ 2) (G.Res 0)) ≤ zeta * Numerics.residual 0 1
    --> f0 : 1 * (μ 1) (G.Res 1) ≤ Numerics.residual 1 0;  f1 : -1 * (μ 1) (G.Res 1) ≤ Numerics.residual 1 1
    constructor <;> refine mul_le_mul_of_nonneg_left ?_ (by positivity)
    --> ⊢ omega - max 0 (Numerics.residual 1 1 + zeta * Numerics.residual 0 0 / 2 + second) / overlap ≤ δ
    · exact sub_le_comm.1 (k _ _ (by linarith))
    --> ⊢ δ ≤ omega + max 0 (Numerics.residual 1 0 + zeta * Numerics.residual 0 1 / 2 + second) / overlap
    · exact sub_le_iff_le_add'.1 (k _ _ (by linarith))
  have d0 := (t.rough s).1
  --> d0 : 1 - rho ≤ δ
  refine ⟨E, ψ, φ, s.one, s.eig, ⟨_, lt_min (by nlinarith) (by nlinarith), le_min ?_ b2, s.gap t (min_le_left _ _) (min_le_right _ _)⟩, t.one,
    by simpa [mul_comm] using t.orth (A := ∅) rfl, fun n => ?_⟩
  --> ⊢ lower ≤ 2 * hx * δ
  · rcases lt_or_ge δ (3 * (1 - rho)) with c | c
    --> c : δ < 3 * (1 - rho)
    exacts [b1.trans (key c).1, by nlinarith]
  --> n : twosided ≠ 0  ⊢ Ex (φ * (Hm G.Λ.nb hx) φ) < E + upper
  · obtain ⟨c, e⟩ := b3.resolve_left n
    --> c : 1 < 3 * (1 - rho);  e : above < upper
    rw [t.eig, mul_smul_comm, map_smul, t.one, smul_eq_mul]
    --> ⊢ (E + 2 * hx * δ) * 1 < E + upper
    linarith [(key ((t.rule (by linarith)).2.trans_lt c)).2]

theorem exists_geo (F : Facts) {d : ℕ} (hd : dim = d) (L : ℕ) [NeZero L] (hL : 512 ≤ L) :
    ∃ G : Geo (Fin d → ZMod L), Hm G.Λ.nb hx = Hm (fun (x : Fin d → ZMod L) (k : Fin d) => x + Pi.single k 1) hx := by
  subst hd
  let ax (g) (k : Fin dim) : Fin dim := if h : axis g k < dim then ⟨_, h⟩ else k
  have axv {g} (hg : g < ng) (k) : (ax g k : ℕ) = axis g k := by simp [ax, (F.axis g hg k k.2).1]
  have axb {g} (hg : g < ng) : (ax g).Bijective := Finite.injective_iff_bijective.1 fun a b e =>
    Fin.ext (((F.axis g hg a a.2).2.2 b b.2).resolve_left (not_not.2 (by rw [← axv hg, e, axv hg])))
  obtain ⟨π, hπ⟩ : ∃ π : ℕ → (Fin dim → ZMod L) →+ Fin dim → ZMod L, ∀ g x (k : Fin dim), π g x k = (-1) ^ mirror g k * x (ax g k) :=
    ⟨fun g => .mk' (fun x k => (-1) ^ mirror g k * x (ax g k)) fun x y => by ext; simp [mul_add], fun _ _ _ => rfl⟩
  have inj (g) (hg : g < ng) : Function.Injective (π g) := fun x y e => by
    --> g : ℕ;  hg : g < ng;  x y : Fin dim → ZMod L;  e : (π g) x = (π g) y  ⊢ x = y
    ext k; obtain ⟨k, rfl⟩ := (axb hg).2 k
    --> k : Fin dim  ⊢ x (ax g k) = y (ax g k)
    have := congrFun e k; rw [hπ, hπ] at this
    --> this : (-1) ^ mirror g ↑k * x (ax g k) = (-1) ^ mirror g ↑k * y (ax g k)
    exact (isUnit_neg_one.pow _).mul_left_cancel this
  let Λ : Lat (Fin dim → ZMod L) := ⟨dim, fun k => Pi.single k 1, ng, F.basic.2.1, π, inj, fun g hg => ⟨Numerics.comp g, fun j hj => (F.comp g hg j hj).1,
    fun i hi j hj h => ((F.comp g hg i hi).2.1 j hj).resolve_left (not_not.2 h), fun j hj x => by
      --> g : ℕ;  hg : g < ng;  j : ℕ;  hj : j < ng;  x : Fin dim → ZMod L
      --> ⊢ (π (comp g j)) x = (π g) ((π j) x)
      ext k; obtain ⟨a, -, b, -⟩ := F.comp g hg j hj
      --> k : Fin dim;  a : comp g j < ng
      --> b : ∀ k < dim, axis (comp g j) k = axis j (axis g k) ∧ mirror (comp g j) k = (mirror g k + mirror j (axis g k)) % 2
      --> ⊢ (π (comp g j)) x k = (π g) ((π j) x) k
      rw [hπ, hπ, hπ, (b k k.2).2, ← neg_one_pow_eq_pow_mod_two, pow_add, mul_assoc, axv hg,
        show ax (Numerics.comp g j) k = ax j (ax g k) from Fin.ext (by rw [axv a, axv hj, axv hg, (b k k.2).1])]⟩, fun g hg => by
      --> g : ℕ;  hg : g < ng
      --> ⊢ (mv ⇑(π g)) (Pot fun x k => x + Pi.single k 1) = Pot fun x k => x + Pi.single k 1
      simp only [Pot, map_sum, map_mul, mv_Z, map_add]; rw [sum_comm]; conv_rhs => rw [sum_comm]
      --> ⊢ ∑ y, ∑ x, Z ((π g) x) * Z ((π g) x + (π g) (Pi.single y 1)) = ∑ y, ∑ x, Z x * Z (x + Pi.single y 1)
      refine (Fintype.sum_bijective _ (axb hg) _ _ fun k => ?_).symm
      --> k : Fin dim
      --> ⊢ ∑ x, Z x * Z (x + Pi.single k 1) = ∑ x, Z ((π g) x) * Z ((π g) x + (π g) (Pi.single (ax g k) 1))
      have : π g (Pi.single (ax g k) 1) = Pi.single k ((-1) ^ mirror g k) := by
        ext j; /-> j : Fin dim  ⊢ (π g) (Pi.single (ax g k) 1) j = Pi.single k ((-1) ^ mirror g ↑k) j -/ by_cases c : j = k <;> simp [hπ, Pi.single_apply, (axb hg).1.eq_iff, c]
      rw [this]
      --> ⊢ ∑ x, Z x * Z (x + Pi.single k 1) = ∑ x, Z ((π g) x) * Z ((π g) x + Pi.single k ((-1) ^ mirror g ↑k))
      refine Eq.trans ?_ ((Finite.injective_iff_bijective.1 (inj g hg)).sum_comp fun x : Fin dim → ZMod L => Z x * Z (x + Pi.single k ((-1 : ZMod L) ^ mirror g k))).symm
      --> ⊢ ∑ x, Z x * Z (x + Pi.single k 1) = ∑ i, Z i * Z (i + Pi.single k ((-1) ^ mirror g ↑k))
      rcases neg_one_pow_eq_or (ZMod L) (mirror g k) with c | c <;> rw [c]
      --> c : (-1) ^ mirror g ↑k = -1  ⊢ ∑ x, Z x * Z (x + Pi.single k 1) = ∑ i, Z i * Z (i + Pi.single k (-1))
      exact Fintype.sum_equiv (Equiv.addRight (Pi.single k 1)) _ _ fun x => by simp [Pi.single_neg, mul_comm]⟩
  let site (a) (k : Fin dim) : ZMod L := digit (pos a) k - 64
  refine ⟨⟨F, Λ, site, rfl, ?_, by ext k; simp [site, F.origin k k.2], fun x k => digit x k - 128, fun a ha b hb => ?_, fun a ha b hb c hc e => ?_, fun g hg a ha => ?_⟩, rfl⟩
  --> ⊢ Λ.Vloc = ∑ k ∈ range dim, Z 0 * Z (site (unitsite k))
  · rw [sum_range]; refine sum_congr rfl fun (k : Fin dim) _ => ?_
    --> k : Fin dim;  x✝ : k ∈ univ  ⊢ Z 0 * Z (Λ.u k) = Z 0 * Z (site (unitsite ↑k))
    congr 2; ext j; simp only [Λ, site, (F.unit k k.2).2 j j.2, Pi.single_apply, Fin.val_inj]; /-> j : Fin dim  ⊢ (if j = k then 1 else 0) = ↑(if j = k then 65 else 64) - 64 -/ split_ifs <;> norm_num
  --> a : ℕ;  ha : a < ns;  b : ℕ;  hb : b < ns
  --> ⊢ (fun k => ↑(digit (pos a + pos b) ↑k) - 128) = site a + site b
  · ext k; simp [site, F.additive a ha b hb k k.2]; /-> k : Fin dim  ⊢ ↑(digit (pos a) ↑k) + ↑(digit (pos b) ↑k) - 128 = ↑(digit (pos a) ↑k) - 64 + (↑(digit (pos b) ↑k) - 64) -/ ring
  --> a : ℕ;  ha : a < ns;  b : ℕ;  hb : b < ns;  c : ℕ;  hc : c < ns;  e : site a + site b = site c
  --> ⊢ pos a + pos b = pos c + pos 0
  · rw [F.digits a ha, F.digits b hb, F.digits c hc, F.digits 0 F.basic.1, ← sum_add_distrib, ← sum_add_distrib]
    --> ⊢ ∑ x ∈ range dim, (digit (pos a) x * 256 ^ x + digit (pos b) x * 256 ^ x) = ∑ x ∈ range dim, (digit (pos c) x * 256 ^ x + digit (pos 0) x * 256 ^ x)
    refine sum_cong fun k hk => ?_
    --> k : ℕ;  hk : k < dim
    --> ⊢ digit (pos a) k * 256 ^ k + digit (pos b) k * 256 ^ k = digit (pos c) k * 256 ^ k + digit (pos 0) k * 256 ^ k
    have lt (x) : digit x k < 256 := Nat.mod_lt _ (by norm_num)
    rw [← add_mul, ← add_mul, F.origin k hk]; congr 1
    --> ⊢ digit (pos a) k + digit (pos b) k = digit (pos c) k + 64
    refine Nat.ModEq.eq_of_lt_of_lt ((ZMod.natCast_eq_natCast_iff _ _ L).1 ?_) (by linarith [lt (pos a), lt (pos b)]) (by linarith [lt (pos c)])
    --> ⊢ ↑(digit (pos a) k + digit (pos b) k) = ↑(digit (pos c) k + 64)
    have := congrFun e ⟨k, hk⟩
    --> this : (site a + site b) ⟨k, hk⟩ = site c ⟨k, hk⟩
    simp only [site, Pi.add_apply] at this; push_cast; /-> this : ↑(digit (pos a) k) - 64 + (↑(digit (pos b) k) - 64) = ↑(digit (pos c) k) - 64  ⊢ ↑(digit (pos a) k) + ↑(digit (pos b) k) = ↑(digit (pos c) k) + 64 -/ linear_combination this
  --> g : ℕ;  hg : g < ng;  a : ℕ;  ha : a < ns  ⊢ site (rot g a) = (Λ.π g) (site a)
  · ext k; have := (F.rot g hg a ha).2.2 k k.2
    --> k : Fin dim
    --> this : if mirror g ↑k = 0 then digit (pos (rot g a)) ↑k = digit (pos a) (axis g ↑k) else digit (pos (rot g a)) ↑k + digit (pos a) (axis g ↑k) = 128
    --> ⊢ site (rot g a) k = (Λ.π g) (site a) k
    have m := (F.axis g hg k k.2).2.1
    --> m : mirror g ↑k < 2
    simp only [Λ, hπ, site, axv hg]
    --> ⊢ ↑(digit (pos (rot g a)) ↑k) - 64 = (-1) ^ mirror g ↑k * (↑(digit (pos a) (axis g ↑k)) - 64)
    split_ifs at this with c
    --> c : mirror g ↑k = 0;  this : digit (pos (rot g a)) ↑k = digit (pos a) (axis g ↑k)
    · simp [c, this]
    --> c : ¬mirror g ↑k = 0;  this : digit (pos (rot g a)) ↑k + digit (pos a) (axis g ↑k) = 128
    · have := congrArg (Nat.cast : ℕ → ZMod L) this
      --> this : ↑(digit (pos (rot g a)) ↑k + digit (pos a) (axis g ↑k)) = ↑128
      rw [show mirror g k = 1 by omega]; push_cast at this; /-> this : ↑(digit (pos (rot g a)) ↑k) + ↑(digit (pos a) (axis g ↑k)) = 128  ⊢ ↑(digit (pos (rot g a)) ↑k) - 64 = (-1) ^ 1 * (↑(digit (pos a) (axis g ↑k)) - 64) -/ linear_combination this

open scoped Matrix in
theorem both (F : Facts) (hd : dim = dimension) (hf : hx = field) : Claim lower ∧ (twosided ≠ 0 → ¬Claim upper) := by
  have key (L : ℕ) [NeZero L] (hL : 512 ≤ L) : GapAtLeast (hamiltonian L) lower ∧ (twosided ≠ 0 → ¬GapAtLeast (hamiltonian L) upper) := by
    obtain ⟨G, e⟩ := exists_geo F hd L hL
    --> G : Geo (Fin dimension → ZMod L);  e : Hm G.Λ.nb hx = Hm (fun x k => x + Pi.single k 1) hx
    obtain ⟨E, ψ, φ, one, eig, ⟨g, g0, g1, gap⟩, a, b, c⟩ := G.result
    --> E : ℝ;  ψ φ : Fn (Fin dimension → ZMod L);  one : Ex (ψ * ψ) = 1;  eig : (Hm G.Λ.nb hx) ψ = E • ψ
    --> g : ℝ;  g0 : 0 < g;  g1 : lower ≤ g
    --> gap : ∀ (v : Fn (Fin dimension → ZMod L)), Ex (ψ * v) = 0 → (E + g) * Ex (v * v) ≤ Ex (v * (Hm G.Λ.nb hx) v)
    --> a : Ex (φ * φ) = 1;  b : Ex (ψ * φ) = 0;  c : twosided ≠ 0 → Ex (φ * (Hm G.Λ.nb hx) φ) < E + upper
    obtain ⟨x, y⟩ := spectrum (hamiltonian L) _ (fun v => by rw [e, hf, hamiltonian_eq]) (Hm_symm _ _) one eig g0 gap
    --> x : GapAtLeast (hamiltonian L) g
    --> y : ∀ (φ : Fn (Site L)) (u : ℝ), Ex (φ * φ) = 1 → Ex (ψ * φ) = 0 → GapAtLeast (hamiltonian L) u → E + u ≤ Ex (φ * (Hm G.Λ.nb hx) φ)
    exact ⟨fun p q h1 h2 h3 => by linarith [x p q h1 h2 h3], fun n u => (c n).not_ge (y φ _ a b u)⟩
  refine ⟨Filter.eventually_atTop.2 ⟨512, fun L hL _ => (key L hL).1⟩, fun n c => ?_⟩
  --> n : twosided ≠ 0;  c : Claim upper  ⊢ False
  obtain ⟨L, h, hL⟩ := (c.and (Filter.eventually_ge_atTop 512)).exists
  --> L : ℕ;  h : ∀ [inst : NeZero L], GapAtLeast (hamiltonian L) upper;  hL : 512 ≤ L
  have : NeZero L := ⟨by omega⟩
  exact (key L hL).2 n h
end TF
end

theorem main : Facts → Claim (7.5493816274) ∧ ¬Claim (7.5493830194) :=
  fun F => (TF.both F rfl (by norm_num [Numerics.hx, field])).imp id (· one_ne_zero)
```
